# Response to a local potential of Be₂H⁴⁺: bounds proved in Lean

## Problem

I want rigorous lower and upper bounds on the static response to a weak Gaussian potential of Be₂H⁴⁺ in a planar arrangement, in inverse hartree. It is 2 Σₙ ⟨n|V|0⟩² / (Eₙ − E₀), where V is the sum over the electrons of exp(−1.2 r²), and r is the distance in bohr from the nucleus at (-1.218, 2.828, 0). The sum runs over all the excited states and the continuum. The Hamiltonian is the nonrelativistic Coulomb one, with fixed point nuclei. The Lean file below gives their positions in bohr.

## Result

The exact value is between 0.02345 and 0.1844. The bounds differ by 87% of the upper one.

## The claim in Lean 4

```lean
import Mathlib

open MeasureTheory

abbrev Space := EuclideanSpace ℝ (Fin 3)

/-- `N` quantum particles: their masses, their potential energy, and a condition on their wave function. -/
structure Particles (N : ℕ) where
  mass : Fin N → ℝ
  potential : (Fin N → Space) → ℝ
  Allowed : ((Fin N → Space) → ℝ) → Prop

def Particles.IsState {N : ℕ} (S : Particles N) (ψ : (Fin N → Space) → ℝ) : Prop :=
  ContDiff ℝ (⊤ : ℕ∞) ψ ∧ HasCompactSupport ψ ∧ S.Allowed ψ ∧ ∫ x, ψ x ^ 2 = 1

noncomputable def kinetic {N : ℕ} (mass : Fin N → ℝ) (ψ : (Fin N → Space) → ℝ)
    (x : Fin N → Space) : ℝ :=
  ∑ i, ∑ k, fderiv ℝ ψ x (Pi.single i (EuclideanSpace.single k 1)) ^ 2 / (2 * mass i)

noncomputable def Particles.energy {N : ℕ} (S : Particles N) (ψ : (Fin N → Space) → ℝ) : ℝ :=
  ∫ x, (kinetic S.mass ψ x + S.potential x * ψ x ^ 2)

noncomputable def Particles.groundEnergy {N : ℕ} (S : Particles N) : ℝ :=
  sInf (S.energy '' {ψ | S.IsState ψ})

/-- The Pauli principle for electrons, of which the first `up` have spin up and the rest spin down. -/
def Pauli {N : ℕ} (up : ℕ) (ψ : (Fin N → Space) → ℝ) : Prop :=
  ∀ i j : Fin N, i ≠ j → (i.val < up ↔ j.val < up) → ∀ x, ψ (x ∘ Equiv.swap i j) = -ψ x

/-- The Coulomb energy of electrons at `x`, among nuclei given as (charge, position). -/
noncomputable def coulomb {N : ℕ} (nuclei : List (ℝ × Space)) (x : Fin N → Space) : ℝ :=
  ∑ i, ((∑ j ∈ Finset.Iio i, 1 / ‖x i - x j‖) - (nuclei.map fun n => n.1 / ‖x i - n.2‖).sum)

/-- The Coulomb repulsion of the nuclei, with each pair counted once. -/
noncomputable def nuclearRepulsion : List (ℝ × Space) → ℝ
  | [] => 0
  | n :: rest => (rest.map fun m => n.1 * m.1 / ‖n.2 - m.2‖).sum + nuclearRepulsion rest

/-- `N` electrons, `up` of them with spin up, among fixed nuclei. -/
noncomputable def molecule (N up : ℕ) (nuclei : List (ℝ × Space)) : Particles N where
  mass _ := 1
  potential x := coulomb nuclei x + nuclearRepulsion nuclei
  Allowed := Pauli up

/-- The same particles, with a further condition on their wave function. -/
def Particles.restrict {N : ℕ} (S : Particles N) (P : ((Fin N → Space) → ℝ) → Prop) : Particles N :=
  { S with Allowed := fun ψ => S.Allowed ψ ∧ P ψ }

/-- The same particles, with `V` added to their potential energy. -/
def Particles.perturb {N : ℕ} (S : Particles N) (V : (Fin N → Space) → ℝ) : Particles N :=
  { S with potential := fun x => S.potential x + V x }

/-- The energy levels, by the min-max principle. They are counted from 0, with multiplicity. -/
noncomputable def Particles.level {N : ℕ} (S : Particles N) (k : ℕ) : ℝ :=
  sInf {E | ∃ ψ : Fin (k + 1) → (Fin N → Space) → ℝ, ∀ c : Fin (k + 1) → ℝ, ∑ a, c a ^ 2 = 1 →
    S.IsState (∑ a, c a • ψ a) ∧ S.energy (∑ a, c a • ψ a) ≤ E}

noncomputable def mean {N : ℕ} (f ψ : (Fin N → Space) → ℝ) : ℝ :=
  ∫ x, f x * ψ x ^ 2

/-- The value of `A` in the ground state, or its least value if there are several: the lower limit of
`A ψ` as the energy of `ψ` tends to the lowest. -/
noncomputable def Particles.groundValue {N : ℕ} (S : Particles N) (A : ((Fin N → Space) → ℝ) → ℝ) : ℝ :=
  sSup {a | ∃ ε > 0, ∀ ψ, S.IsState ψ → S.energy ψ ≤ S.groundEnergy + ε → a ≤ A ψ}

/-- The squared overlap of `g` with the ground state. -/
noncomputable def Particles.groundWeight {N : ℕ} (S : Particles N) (g : (Fin N → Space) → ℝ) : ℝ :=
  S.groundValue fun ψ => (∫ x, g x * ψ x) ^ 2

/-- The sum of `⟨n|f|0⟩² / (Eₙ - E₀ + s)` over the excited states and the continuum, by its variational
principle, for a unique ground state and positive denominators. -/
noncomputable def Particles.sumOverStates {N : ℕ} (S : Particles N) (f : (Fin N → Space) → ℝ)
    (s : ℝ) : ℝ :=
  sSup ((fun φ => S.groundWeight (f * φ) / (S.energy φ - S.groundEnergy + s)) ''
    {φ | S.IsState φ ∧ S.groundWeight φ = 0})

noncomputable def nuclei : List (ℝ × Space) :=
  [(4, !₂[0.646, 0.628, 0]), (4, !₂[-0.341, -1.336, 0]), (1, !₂[-1.218, 2.828, 0])]

noncomputable def probe (x : Fin 5 → Space) : ℝ :=
  ∑ i, Real.exp (-1.2 * ‖x i - !₂[-1.218, 2.828, 0]‖ ^ 2)

noncomputable def quantity : ℝ :=
  2 * (molecule 5 3 nuclei).sumOverStates probe 0

def Claim (bound : ℝ) : Prop :=
  bound ≤ quantity
```

## Numerical facts

These assertions were checked in ball arithmetic. The proof assumes them, as the proposition `Facts` about exact real numbers, with their definitions in the namespace `Numerics`. A body of `...` stands for an array in the certificate.

```python
bits = 128
def pd(i0:Nat,i1:Nat)->Real: ...
def cd(i0:Nat,i1:Nat)->Real: ...
def cb(i0:Nat,i1:Nat)->Real: ...
def cl(i0:Nat,i1:Nat)->Real: ...
def cC(i0:Nat,i1:Nat,i2:Nat)->Real: ...
def cn(i0:Nat)->Nat: ...
def kap(i0:Nat)->Real: ...
def tau(i0:Nat)->Real: ...
def gr(i0:Nat,i1:Nat,i2:Nat)->Real: ...
def gn(i0:Nat,i1:Nat)->Nat: ...
def bb(i0:Nat,i1:Nat)->Real: ...
def tau1(i0:Nat)->Real: ...
def fc(i0:Nat,i1:Nat)->Real: ...
def nl(i0:Nat,i1:Nat)->Real: ...
def bl(i0:Nat,i1:Nat,i2:Nat)->Real: ...
def aa(i0:Nat)->Real: ...
def Ng(i0:Nat,i1:Nat,i2:Nat)->Real: ...
def Lam(i0:Nat,i1:Nat,i2:Nat)->Real: ...
def loc(i0:Nat,i1:Nat)->Nat: ...
def Lz(i0:Nat,i1:Nat)->Real: ...
def kk(i0:Nat)->Real: ...
def ee(i0:Nat,i1:Nat)->Real: ...
def eta(i0:Nat)->Real: ...
def Ww(i0:Nat,i1:Nat,i2:Nat)->Real: ...
def rho()->Real: ...
def ed(i0:Nat,i1:Nat,i2:Nat,i3:Nat)->Real: ...
def ec(i0:Nat,i1:Nat)->Real: ...
def bi(i0:Nat,i1:Nat)->Real: ...
def si(i0:Nat,i1:Nat)->Real: ...
def gd(i0:Nat,i1:Nat,i2:Nat)->Real: ...
def g0(i0:Nat,i1:Nat)->Real: ...
def p1(i0:Nat)->Nat: ...
def p2(i0:Nat)->Nat: ...
def ix(i0:Nat,i1:Nat)->Nat: ...
def Oc(i0:Nat,i1:Nat)->Real: ...
def dt(i0:Nat,i1:Nat)->Nat: ...
def co(i0:Nat,i1:Nat)->Real: ...
def feg(i0:Nat)->Real: ...
def fhi()->Real: ...
def flo()->Real: ...
def fC(i0:Nat,i1:Nat,i2:Nat,i3:Nat)->Real: ...
def fq(i0:Nat,i1:Nat,i2:Nat)->Real: ...
def fgv(i0:Nat,i1:Nat)->Real: ...
def fw(i0:Nat,i1:Nat,i2:Nat,i3:Nat,i4:Nat)->Real: ...
def fv(i0:Nat,i1:Nat)->Real: ...
def fvm(i0:Nat,i1:Nat)->Real: ...
def fm(i0:Nat,i1:Nat,i2:Nat)->Real: ...
def vol(p:Real)->Real:
    return pi/p*sqrt(pi/p)
def dd(gc:Real,ga:Real,gx:Real,gy:Real,gz:Real,hc:Real,ha:Real,hx:Real,hy:Real,hz:Real)->Real:
    return (gx-hx)**2+(gy-hy)**2+(gz-hz)**2
def mulc(gc:Real,ga:Real,gx:Real,gy:Real,gz:Real,hc:Real,ha:Real,hx:Real,hy:Real,hz:Real)->Real:
    return gc*hc*exp(-(ga*ha/(ga+ha))*dd(gc,ga,gx,gy,gz,hc,ha,hx,hy,hz))
def mid(a:Real,b:Real,x:Real,y:Real)->Real:
    return (a*x+b*y)/(a+b)
def ov(gc:Real,ga:Real,gx:Real,gy:Real,gz:Real,hc:Real,ha:Real,hx:Real,hy:Real,hz:Real)->Real:
    return mulc(gc,ga,gx,gy,gz,hc,ha,hx,hy,hz)*vol(ga+ha)
def kin(gc:Real,ga:Real,gx:Real,gy:Real,gz:Real,hc:Real,ha:Real,hx:Real,hy:Real,hz:Real)->Real:
    return ov(gc,ga,gx,gy,gz,hc,ha,hx,hy,hz)*(ga*ha/(ga+ha))*(3-2*(ga*ha/(ga+ha))*dd(gc,ga,gx,gy,gz,hc,ha,hx,hy,hz))
def bz(x:Real)->Real:
    return boys(0,x) if x<0.000000000000123 else sqrt(pi/x)*erf(sqrt(x))/2
def pot(m:Real,d:Real)->Real:
    return 2*sqrt(m/pi)*bz(m*d)
def rad(m:Real,d:Real)->Real:
    return ((2*(m*d)+1)*bz(m*d)+exp(-(m*d)))/sqrt(pi*m)
def cou(gc:Real,ga:Real,gx:Real,gy:Real,gz:Real,hc:Real,ha:Real,hx:Real,hy:Real,hz:Real)->Real:
    return gc*hc*vol(ga)*vol(ha)*pot(ga*ha/(ga+ha),dd(gc,ga,gx,gy,gz,hc,ha,hx,hy,hz))
def ri0(u:Real,c:Real,d:Real)->Real:
    return exp(-(u*c/(u+c))*d)*vol(u+c)*rad(u+c,(u/(u+c))**2*d)
def ri(gc:Real,ga:Real,gx:Real,gy:Real,gz:Real,hc:Real,ha:Real,hx:Real,hy:Real,hz:Real,c:Real)->Real:
    return gc*hc*vol(ga+ha)*ri0(ga*ha/(ga+ha),c,dd(gc,ga,gx,gy,gz,hc,ha,hx,hy,hz))
def dl(i:Nat,j:Nat)->Real:
    return 1.0 if i==j else 0.0
def Nuc(i:Nat)->Real:
    return 1.0
def Nua(i:Nat)->Real:
    return 0.6
def Nux(i:Nat)->Real:
    return 0.646 if i==0 else -0.341 if i==1 else -1.218
def Nuy(i:Nat)->Real:
    return 0.628 if i==0 else -1.336 if i==1 else 2.828
def Nuz(i:Nat)->Real:
    return 0.0
def Zn(i:Nat)->Real:
    return 4.0 if i<2 else 1.0
def nuc(gc:Real,ga:Real,gx:Real,gy:Real,gz:Real,n:Nat)->Real:
    return gc*vol(ga)*pot(ga,dd(gc,ga,gx,gy,gz,Nuc(n),Nua(n),Nux(n),Nuy(n),Nuz(n)))
def rnu(gc:Real,ga:Real,gx:Real,gy:Real,gz:Real,n:Nat)->Real:
    return gc*vol(ga)*rad(ga,dd(gc,ga,gx,gy,gz,Nuc(n),Nua(n),Nux(n),Nuy(n),Nuz(n)))
def prb(gc:Real,ga:Real,gx:Real,gy:Real,gz:Real,hc:Real,ha:Real,hx:Real,hy:Real,hz:Real)->Real:
    return ov(mulc(Nuc(2),Nua(2),Nux(2),Nuy(2),Nuz(2),gc,ga,gx,gy,gz),(Nua(2)+ga),mid(Nua(2),ga,Nux(2),gx),mid(Nua(2),ga,Nuy(2),gy),mid(Nua(2),ga,Nuz(2),gz),mulc(Nuc(2),Nua(2),Nux(2),Nuy(2),Nuz(2),hc,ha,hx,hy,hz),(Nua(2)+ha),mid(Nua(2),ha,Nux(2),hx),mid(Nua(2),ha,Nuy(2),hy),mid(Nua(2),ha,Nuz(2),hz))
@table(976)
def Pc(i:Nat)->Real:
    return pd(i,0)
@table(976)
def Pa(i:Nat)->Real:
    return exp(pd(i,1))
@table(976)
def Px(i:Nat)->Real:
    return pd(i,2)
@table(976)
def Py(i:Nat)->Real:
    return pd(i,3)
@table(976)
def Pz(i:Nat)->Real:
    return pd(i,4)
@table(850,850)
def Sm(i:Nat,j:Nat)->Real:
    return ov(Pc(i),Pa(i),Px(i),Py(i),Pz(i),Pc(j),Pa(j),Px(j),Py(j),Pz(j))
@table(850,850)
def Tm(i:Nat,j:Nat)->Real:
    return kin(Pc(i),Pa(i),Px(i),Py(i),Pz(i),Pc(j),Pa(j),Px(j),Py(j),Pz(j))
nr0=sum(sum(cd(i,0)*Sm(i,j)*cd(j,0) for j in range(26)) for i in range(26))
@table(26)
def C0(i:Nat)->Real:
    return cd(i,0)/sqrt(nr0)
o01=sum(sum(C0(i)*Sm(i,j)*cd(j,1) for j in range(26)) for i in range(26))
@table(26)
def U1(i:Nat)->Real:
    return cd(i,1)-o01*C0(i)
nr1=sum(sum(U1(i)*Sm(i,j)*U1(j) for j in range(26)) for i in range(26))
@table(2,26)
def Cc(a:Nat,i:Nat)->Real:
    return C0(i) if a==0 else U1(i)/sqrt(nr1)
assert 0<nr0 and 0<nr1
@table(2,2000)
def Omc(s:Nat,j:Nat)->Real:
    return 1.0
@table(2,2000)
def Oma(s:Nat,j:Nat)->Real:
    return exp(cb(s,j))
@table(2,2000)
def Omx(s:Nat,j:Nat)->Real:
    return cC(s,j,0)
@table(2,2000)
def Omy(s:Nat,j:Nat)->Real:
    return cC(s,j,1)
@table(2,2000)
def Omz(s:Nat,j:Nat)->Real:
    return cC(s,j,2)
def Rn(n:Nat,k:Nat)->Real:
    return Nux(n) if k==0 else Nuy(n) if k==1 else Nuz(n)
def Wf(s:Nat,a:Real,b:Real,c:Real)->Real:
    return 1.1*(4/sqrt(a+0.00000025)+4/sqrt(b+0.00000025)+1/sqrt(c+0.00000025))+2*exp(-1.2*c)-kap(s)
@table(2,3,270)
def hh(s:Nat,k:Nat,i:Nat)->Real:
    return max((gr(s,k,i+1)-gr(s,k,i))**2,(gr(s,k,i-1)-gr(s,k,i))**2)/4
@table(2,3,3,270)
def Dn(s:Nat,n:Nat,k:Nat,i:Nat)->Real:
    return (gr(s,k,i)-Rn(n,k))**2-hh(s,k,i)
def D3(s:Nat,n:Nat,a:Nat,b:Nat,c:Nat)->Real:
    return Dn(s,n,0,a)+Dn(s,n,1,b)+Dn(s,n,2,c)
def qq(s:Nat,k:Nat,i:Nat,j:Nat)->Real:
    return Oma(s,j)*(gr(s,k,i)-cC(s,j,k))**2
@table(2,3,270,2000)
def lo(s:Nat,k:Nat,i:Nat,j:Nat)->Real:
    return 65536*exp(cl(s,j)/3)*exp(-qq(s,k,i,j)-max((qq(s,k,i+1,j)-qq(s,k,i,j))**2,(qq(s,k,i-1,j)-qq(s,k,i,j))**2)/8)
@table(2,3,270,2000)
def hi(s:Nat,k:Nat,i:Nat,j:Nat)->Real:
    return 1048576*exp((cl(s,j)-cb(s,j))/3)*exp(-qq(s,k,i,j)+Oma(s,j)*hh(s,k,i))
def fl(x:Real,k:Nat,a:Nat)->Nat:
    return a if k==0 else fl(x,k-1,a+2**(k-1) if a+2**(k-1)<x else a)
@table(2,3,270,2000)
def loN(s:Nat,k:Nat,i:Nat,j:Nat)->Nat:
    return fl(lo(s,k,i,j)-0.000123,24,0)
@table(2,3,270,2000)
def hiN(s:Nat,k:Nat,i:Nat,j:Nat)->Nat:
    return fl(hi(s,k,i,j)+0.000123,30,0)+1
assert all(all(all(all(loN(s,k,i,j)<=lo(s,k,i,j) and hi(s,k,i,j)<=hiN(s,k,i,j) for j in range(cn(s))) for i in range(gn(s,k)+1)) for k in range(3)) for s in range(2))
assert all(all(all(all(0<Dn(s,n,k,i)+0.00000008 for i in range(gn(s,k)+1)) for k in range(3)) for n in range(3)) for s in range(2))
assert all(all(0<gn(s,k) and all(gr(s,k,0)<=Rn(n,k) and Rn(n,k)<=gr(s,k,gn(s,k)) for n in range(3)) and all(gr(s,k,0)<=cC(s,j,k) and cC(s,j,k)<=gr(s,k,gn(s,k)) for j in range(cn(s))) for k in range(3)) for s in range(2))
def face(s:Nat,k:Nat,i:Nat)->Real:
    return Wf(s,(gr(s,k,i)-Rn(0,k))**2,(gr(s,k,i)-Rn(1,k))**2,(gr(s,k,i)-Rn(2,k))**2)
assert all(all(face(s,k,0)<=0 and face(s,k,gn(s,k))<=0 for k in range(3)) for s in range(2))
def spT(w:Nat,s:Nat,k:Nat,i:Nat,j:Nat)->Nat:
    return loN(s,k,i,j) if w==0 else hiN(s,k,i,j)
def spm(s:Nat,k:Nat,j:Nat,n:Nat)->Nat:
    return hiN(s,k,0,j) if n==0 else max(spm(s,k,j,n-1),hiN(s,k,n,j))
@table(2,2000)
def spM(s:Nat,j:Nat)->Nat:
    return max(spm(s,0,j,gn(s,0)),max(spm(s,1,j,gn(s,1)),spm(s,2,j,gn(s,2))))
@table(2,2000)
def spR(s:Nat,j:Nat)->Nat:
    return 10000000000000//spM(s,j)**2
@table(2,2,3,270,40)
def spK(w:Nat,s:Nat,k:Nat,i:Nat,B:Nat)->Nat:
    return sum((2**t if (0 if w==0 else spR(s,50*B+t))<spT(w,s,k,i,50*B+t) else 0) for t in range(50))
def spB(w:Nat,s:Nat,k:Nat,i:Nat,j:Nat)->Nat:
    return spK(w,s,k,i,j//50)//2**(j%50)%2
@table(2,3,270,2000)
def spQ(s:Nat,k:Nat,i:Nat,j:Nat)->Nat:
    return spB(1,s,k,i,j)
@table(2,270,270)
def spE(s:Nat,a:Nat,b:Nat)->Nat:
    return 0 if gn(s,0)<a or gn(s,1)<b else sum(hiN(s,0,a,j)*hiN(s,1,b,j)*(spR(s,j) if spQ(s,0,a,j)+spQ(s,1,b,j)==2 else spM(s,j)) for j in range(cn(s)))
def spG(w:Nat,s:Nat,a:Nat,b:Nat,c:Nat,j:Nat,n:Nat,x:Nat,y:Nat,z:Nat,r:Nat)->Nat:
    return r if n==0 else r if x==0 or y==0 or z==0 else spG(w,s,a,b,c,j+1,n-1,x//2,y//2,z//2,r+spT(w,s,0,a,j)*spT(w,s,1,b,j)*spT(w,s,2,c,j) if x%2+y%2+z%2==3 else r)
def spS(w:Nat,s:Nat,a:Nat,b:Nat,c:Nat)->Nat:
    return sum(spG(w,s,a,b,c,50*B,50,spK(w,s,0,a,B),spK(w,s,1,b,B),spK(w,s,2,c,B),0) for B in range(cn(s)//50))
assert all(50*(cn(s)//50)==cn(s) and all(all(all(hiN(s,k,i,j)<=spM(s,j) and (spQ(s,k,i,j)==1 or hiN(s,k,i,j)<=spR(s,j)) for j in range(cn(s))) for i in range(gn(s,k)+1)) for k in range(3)) for s in range(2))
assert all(all(all(all(Wf(s,D3(s,0,a,b,c),D3(s,1,a,b,c),D3(s,2,a,b,c))*281474976710656<=spS(0,s,a,b,c) for c in range(gn(s,2)+1)) for b in range(gn(s,1)+1)) for a in range(gn(s,0)+1)) for s in range(2))
assert all(all(all(all(spS(1,s,a,b,c)+spE(s,a,b)<=tau(s)*1152921504606846976 for c in range(gn(s,2)+1)) for b in range(gn(s,1)+1)) for a in range(gn(s,0)+1)) for s in range(2))
def BB(n:Nat,i:Nat,j:Nat)->Real:
    return bb(n,max(i,j)*(max(i,j)+1)//2+min(i,j))
@table(850,850)
def Gm(i:Nat,j:Nat)->Real:
    return cou(Pc(i),Pa(i),Px(i),Py(i),Pz(i),Pc(j),Pa(j),Px(j),Py(j),Pz(j))/(2*pi)
@table(850,850)
def Ti_1m(k:Nat,l:Nat)->Real:
    return Tm(k,l)+3*Sm(k,l)+2.25*Gm(k,l)
@table(850,850)
def Ti_1s(k:Nat,l:Nat)->Real:
    return Ti_1m(k,l)+Ti_1m(l,k)
@table(850,850)
def Ti_1a(j:Nat,k:Nat)->Real:
    return BB(0,k,j)
@table(850,850)
def Ti_1b(j:Nat,k:Nat)->Real:
    return sum(Ti_1s(k,l)*Ti_1a(j,l) for l in range(850))
@table(850,850)
def Ti(i:Nat,j:Nat)->Real:
    return 2*BB(0,i,j)-(0.0 if i<j else (0.5 if i==j else 1.0)*sum(Ti_1a(i,k)*Ti_1b(j,k) for k in range(850)))
@table(850,2000)
def Sw0(k:Nat,j:Nat)->Real:
    return ov(Pc(k),Pa(k),Px(k),Py(k),Pz(k),Omc(0,j),Oma(0,j),Omx(0,j),Omy(0,j),Omz(0,j))+1.5*(cou(Pc(k),Pa(k),Px(k),Py(k),Pz(k),Omc(0,j),Oma(0,j),Omx(0,j),Omy(0,j),Omz(0,j))/(2*pi))
@table(850,1200)
def Sw1(k:Nat,j:Nat)->Real:
    return ov(Pc(k),Pa(k),Px(k),Py(k),Pz(k),Omc(1,j),Oma(1,j),Omx(1,j),Omy(1,j),Omz(1,j))+1.5*(cou(Pc(k),Pa(k),Px(k),Py(k),Pz(k),Omc(1,j),Oma(1,j),Omx(1,j),Omy(1,j),Omz(1,j))/(2*pi))
@table(850,850)
def St0_1m(k:Nat,l:Nat)->Real:
    return Ti(k,l)
@table(850,850)
def St0_1s(k:Nat,l:Nat)->Real:
    return St0_1m(k,l)+St0_1m(l,k)
@table(2000,850)
def St0_1a(j:Nat,k:Nat)->Real:
    return Sw0(k,j)
@table(2000,850)
def St0_1b(j:Nat,k:Nat)->Real:
    return sum(St0_1s(k,l)*St0_1a(j,l) for l in range(850))
@table(2000,2000)
def St0(i:Nat,j:Nat)->Real:
    return dl(i,j)*(tau1(0)*vol(Oma(0,i))/exp(cl(0,i)))-cou(Omc(0,i),Oma(0,i),Omx(0,i),Omy(0,i),Omz(0,i),Omc(0,j),Oma(0,j),Omx(0,j),Omy(0,j),Omz(0,j))/(2*pi)+(0.0 if i<j else (0.5 if i==j else 1.0)*sum(St0_1a(i,k)*St0_1b(j,k) for k in range(850)))
@table(850,850)
def St1_1m(k:Nat,l:Nat)->Real:
    return Ti(k,l)
@table(850,850)
def St1_1s(k:Nat,l:Nat)->Real:
    return St1_1m(k,l)+St1_1m(l,k)
@table(1200,850)
def St1_1a(j:Nat,k:Nat)->Real:
    return Sw1(k,j)
@table(1200,850)
def St1_1b(j:Nat,k:Nat)->Real:
    return sum(St1_1s(k,l)*St1_1a(j,l) for l in range(850))
@table(1200,1200)
def St1(i:Nat,j:Nat)->Real:
    return dl(i,j)*(tau1(1)*vol(Oma(1,i))/exp(cl(1,i)))-cou(Omc(1,i),Oma(1,i),Omx(1,i),Omy(1,i),Omz(1,i),Omc(1,j),Oma(1,j),Omx(1,j),Omy(1,j),Omz(1,j))/(2*pi)+(0.0 if i<j else (0.5 if i==j else 1.0)*sum(St1_1a(i,k)*St1_1b(j,k) for k in range(850)))
assert cn(0)==2000 and 0<tau1(0) and psd(2000,lambda i,j:St0(i,j))
assert cn(1)==1200 and 0<tau1(1) and psd(1200,lambda i,j:St1(i,j))
@table(850,850)
def GrW(j:Nat,k:Nat)->Real:
    return Sm(k,j)+1.5*Gm(k,j)
@table(850,850)
def GrM(k:Nat,l:Nat)->Real:
    return Tm(k,l)+3*Sm(k,l)+2.25*Gm(k,l)
@table(850,850)
def GrB(k:Nat,l:Nat)->Real:
    return BB(0,k,l)
@table(850,850)
def GrX(j:Nat,k:Nat)->Real:
    return sum(GrB(k,l)*GrW(j,l) for l in range(850))
@table(850,850)
def GrY(j:Nat,k:Nat)->Real:
    return sum(GrM(k,l)*GrX(j,l) for l in range(850))-2*GrW(j,k)
@table(850,850)
def Gr(i:Nat,j:Nat)->Real:
    return Gm(i,j)+sum(GrX(i,k)*GrY(j,k) for k in range(850))
@table(850,850)
def Gi_1m(k:Nat,l:Nat)->Real:
    return Gr(k,l)
@table(850,850)
def Gi_1s(k:Nat,l:Nat)->Real:
    return Gi_1m(k,l)+Gi_1m(l,k)
@table(850,850)
def Gi_1a(j:Nat,k:Nat)->Real:
    return BB(1,k,j)
@table(850,850)
def Gi_1b(j:Nat,k:Nat)->Real:
    return sum(Gi_1s(k,l)*Gi_1a(j,l) for l in range(850))
@table(850,850)
def Gi(i:Nat,j:Nat)->Real:
    return 2*BB(1,i,j)-(0.0 if i<j else (0.5 if i==j else 1.0)*sum(Gi_1a(i,k)*Gi_1b(j,k) for k in range(850)))
@table(3,850,850)
def Rm(n:Nat,i:Nat,j:Nat)->Real:
    return rnu(mulc(Pc(i),Pa(i),Px(i),Py(i),Pz(i),Pc(j),Pa(j),Px(j),Py(j),Pz(j)),(Pa(i)+Pa(j)),mid(Pa(i),Pa(j),Px(i),Px(j)),mid(Pa(i),Pa(j),Py(i),Py(j)),mid(Pa(i),Pa(j),Pz(i),Pz(j)),n)
@table(3,850,850)
def Rin_1m(n:Nat,k:Nat,l:Nat)->Real:
    return Rm(n,k,l)
@table(3,850,850)
def Rin_1s(n:Nat,k:Nat,l:Nat)->Real:
    return Rin_1m(n,k,l)+Rin_1m(n,l,k)
@table(3,850,850)
def Rin_1a(n:Nat,j:Nat,k:Nat)->Real:
    return BB(n+2,k,j)
@table(3,850,850)
def Rin_1b(n:Nat,j:Nat,k:Nat)->Real:
    return sum(Rin_1s(n,k,l)*Rin_1a(n,j,l) for l in range(850))
@table(3,850,850)
def Rin(n:Nat,i:Nat,j:Nat)->Real:
    return 2*BB(n+2,i,j)-(0.0 if i<j else (0.5 if i==j else 1.0)*sum(Rin_1a(n,i,k)*Rin_1b(n,j,k) for k in range(850)))
@table(850,850)
def Ri(i:Nat,j:Nat)->Real:
    return sum(Zn(n)*Rin(n,i,j) for n in range(3))
def Vm(i:Nat,j:Nat)->Real:
    return sum(Zn(n)*nuc(mulc(Pc(i),Pa(i),Px(i),Py(i),Pz(i),Pc(j),Pa(j),Px(j),Py(j),Pz(j)),(Pa(i)+Pa(j)),mid(Pa(i),Pa(j),Px(i),Px(j)),mid(Pa(i),Pa(j),Py(i),Py(j)),mid(Pa(i),Pa(j),Pz(i),Pz(j)),n) for n in range(3))
@table(850,850)
def Hxx_1m(k:Nat,l:Nat)->Real:
    return Ri(k,l)
@table(850,850)
def Hxx_1s(k:Nat,l:Nat)->Real:
    return Hxx_1m(k,l)+Hxx_1m(l,k)
@table(850,850)
def Hxx_1a(j:Nat,k:Nat)->Real:
    return Sm(k,j)
@table(850,850)
def Hxx_1b(j:Nat,k:Nat)->Real:
    return sum(Hxx_1s(k,l)*Hxx_1a(j,l) for l in range(850))
@table(850,850)
def Hxx(i:Nat,j:Nat)->Real:
    return 7*(0.0 if i<j else (0.5 if i==j else 1.0)*sum(Hxx_1a(i,k)*Hxx_1b(j,k) for k in range(850)))-8*Vm(i,j)-2*prb(Pc(i),Pa(i),Px(i),Py(i),Pz(i),Pc(j),Pa(j),Px(j),Py(j),Pz(j))
@table(850,850)
def Rs(i:Nat,j:Nat)->Real:
    return Ri(i,j)+Ri(j,i)
@table(850,850)
def Hdx(i:Nat,j:Nat)->Real:
    return sum(Rs(i,l)*Sm(l,j) for l in range(850))
@table(15,850)
def Fc(k:Nat,i:Nat)->Real:
    return 0.0 if k<8 and Pa(i)<0.65 else fc(k,i)
def dva(i:Nat)->Real:
    return max(Pa(i)-0.6,0.05)
@table(850)
def Duc(i:Nat)->Real:
    return 1.0
@table(850)
def Dua(i:Nat)->Real:
    return dva(i)
@table(850)
def Dux(i:Nat)->Real:
    return (Pa(i)*Px(i)-0.6*Nux(2))/dva(i)
@table(850)
def Duy(i:Nat)->Real:
    return (Pa(i)*Py(i)-0.6*Nuy(2))/dva(i)
@table(850)
def Duz(i:Nat)->Real:
    return (Pa(i)*Pz(i)-0.6*Nuz(2))/dva(i)
@table(8,850)
def Fv(k:Nat,i:Nat)->Real:
    return Fc(k,i)*(Pc(i)/mulc(Nuc(2),Nua(2),Nux(2),Nuy(2),Nuz(2),Duc(i),Dua(i),Dux(i),Duy(i),Duz(i)))
@table(850,850)
def Sv(i:Nat,j:Nat)->Real:
    return ov(Duc(i),Dua(i),Dux(i),Duy(i),Duz(i),Duc(j),Dua(j),Dux(j),Duy(j),Duz(j))
@table(8,8)
def Gv(k:Nat,l:Nat)->Real:
    return sum(sum(Fv(k,i)*Sv(i,j)*Fv(l,j) for j in range(850)) for i in range(850))
assert psd(8,lambda i,j:dl(i,j)-Gv(i,j))
@table(15,850)
def FS(k:Nat,j:Nat)->Real:
    return sum(Fc(k,l)*Sm(l,j) for l in range(850))
@table(15,15)
def GF(k:Nat,l:Nat)->Real:
    return sum(FS(k,j)*Fc(l,j) for j in range(850))
@table(15,15)
def Nl_1m(k:Nat,l:Nat)->Real:
    return GF(k,l)
@table(15,15)
def Nl_1s(k:Nat,l:Nat)->Real:
    return Nl_1m(k,l)+Nl_1m(l,k)
@table(15,15)
def Nl_1a(j:Nat,k:Nat)->Real:
    return nl(k,j)
@table(15,15)
def Nl_1b(j:Nat,k:Nat)->Real:
    return sum(Nl_1s(k,l)*Nl_1a(j,l) for l in range(15))
@table(15,15)
def Nl(i:Nat,j:Nat)->Real:
    return 2*nl(i,j)-(0.0 if i<j else (0.5 if i==j else 1.0)*sum(Nl_1a(i,k)*Nl_1b(j,k) for k in range(15)))
def I0(k:Nat,j:Nat)->Real:
    return dl(k,j)
def I1(k:Nat,j:Nat)->Real:
    return dl(90+k,j)
@table(5,90,180)
def Wr(g:Nat,k:Nat,j:Nat)->Real:
    return sum(bl(g%2,k,l)*(I0(l,j)+I1(l,j)/aa(g)) for l in range(90))
@table(5,90,90)
def Sma_1m(g:Nat,k:Nat,l:Nat)->Real:
    return Tm(loc(g,k),loc(g,l))
@table(5,90,90)
def Sma_1s(g:Nat,k:Nat,l:Nat)->Real:
    return Sma_1m(g,k,l)+Sma_1m(g,l,k)
@table(5,180,90)
def Sma_1a(g:Nat,j:Nat,k:Nat)->Real:
    return Wr(g,k,j)
@table(5,180,90)
def Sma_1b(g:Nat,j:Nat,k:Nat)->Real:
    return sum(Sma_1s(g,k,l)*Sma_1a(g,j,l) for l in range(90))
@table(5,90,90)
def Sma_2m(g:Nat,k:Nat,l:Nat)->Real:
    return Ng(g,k,l)
@table(5,90,90)
def Sma_2s(g:Nat,k:Nat,l:Nat)->Real:
    return Sma_2m(g,k,l)+Sma_2m(g,l,k)
@table(5,180,90)
def Sma_2a(g:Nat,j:Nat,k:Nat)->Real:
    return I1(k,j)
@table(5,180,90)
def Sma_2b(g:Nat,j:Nat,k:Nat)->Real:
    return sum(Sma_2s(g,k,l)*Sma_2a(g,j,l) for l in range(90))
@table(5,90,90)
def Sma_3m(g:Nat,k:Nat,l:Nat)->Real:
    return Lam(g,k,l)
@table(5,90,90)
def Sma_3s(g:Nat,k:Nat,l:Nat)->Real:
    return Sma_3m(g,k,l)+Sma_3m(g,l,k)
@table(5,180,90)
def Sma_3a(g:Nat,j:Nat,k:Nat)->Real:
    return I0(k,j)
@table(5,180,90)
def Sma_3b(g:Nat,j:Nat,k:Nat)->Real:
    return sum(Sma_3s(g,k,l)*Sma_3a(g,j,l) for l in range(90))
@table(5,180,180)
def Sma(g:Nat,i:Nat,j:Nat)->Real:
    return 2*sum(Wr(g,k,i)*(I1(k,j)+aa(g)*I0(k,j)) for k in range(90))-aa(g)*(0.0 if i<j else (0.5 if i==j else 1.0)*sum(Sma_1a(g,i,k)*Sma_1b(g,j,k) for k in range(90)))+(0.0 if i<j else (0.5 if i==j else 1.0)*sum(Sma_2a(g,i,k)*Sma_2b(g,j,k) for k in range(90)))+(0.0 if i<j else (0.5 if i==j else 1.0)*sum(Sma_3a(g,i,k)*Sma_3b(g,j,k) for k in range(90)))
assert all(0<aa(g) and all(loc(g,k)<850 for k in range(90)) and psd(180,lambda i,j:Sma(g,i,j)) for g in range(5))
def rS(k:Nat,j:Nat)->Real:
    return Sm(k,j) if j<850 else 0.0
def rT(k:Nat,j:Nat)->Real:
    return (Tm(k,j) if j<850 else 0.0)-1.5*dl(850+k,j)
@table(850,1700)
def rX(k:Nat,j:Nat)->Real:
    return rS(k,j)+dl(850+k,j)
@table(2,1700)
def rC(a:Nat,j:Nat)->Real:
    return sum(Cc(a,l)*rX(l,j) for l in range(26))
@table(2,1700)
def rTC(a:Nat,j:Nat)->Real:
    return sum(Cc(a,l)*rT(l,j) for l in range(26))
@table(15,1700)
def rZ(k:Nat,j:Nat)->Real:
    return sum(Fc(k,l)*rX(l,j) for l in range(850))
@table(8,1700)
def rZt(k:Nat,j:Nat)->Real:
    return sum(Fc(k,l)*rS(l,j) for l in range(850))
@table(850,2)
def TC(k:Nat,a:Nat)->Real:
    return sum(Cc(a,l)*Tm(k,l) for l in range(26))
@table(2,2)
def TCC(a:Nat,b:Nat)->Real:
    return sum(Cc(a,l)*TC(l,b) for l in range(26))
@table(5,90,1700)
def rL(g:Nat,k:Nat,j:Nat)->Real:
    return rT(loc(g,k),j)-sum(TC(loc(g,k),a)*rC(a,j) for a in range(2))
@table(8,8)
def Hv_1m(k:Nat,l:Nat)->Real:
    return dl(k,l)
@table(8,8)
def Hv_1s(k:Nat,l:Nat)->Real:
    return Hv_1m(k,l)+Hv_1m(l,k)
@table(1700,8)
def Hv_1a(j:Nat,k:Nat)->Real:
    return rZt(k,j)
@table(1700,8)
def Hv_1b(j:Nat,k:Nat)->Real:
    return sum(Hv_1s(k,l)*Hv_1a(j,l) for l in range(8))
@table(8,8)
def Hv_2m(k:Nat,l:Nat)->Real:
    return dl(k,l)
@table(8,8)
def Hv_2s(k:Nat,l:Nat)->Real:
    return Hv_2m(k,l)+Hv_2m(l,k)
@table(1700,8)
def Hv_2a(j:Nat,k:Nat)->Real:
    return rZ(k,j)
@table(1700,8)
def Hv_2b(j:Nat,k:Nat)->Real:
    return sum(Hv_2s(k,l)*Hv_2a(j,l) for l in range(8))
@table(1700,1700)
def Hv(i:Nat,j:Nat)->Real:
    return 2*(0.0 if i<j else (0.5 if i==j else 1.0)*sum(Hv_1a(i,k)*Hv_1b(j,k) for k in range(8)))-(0.0 if i<j else (0.5 if i==j else 1.0)*sum(Hv_2a(i,k)*Hv_2b(j,k) for k in range(8)))
@table(2,2)
def Hc_1m(k:Nat,l:Nat)->Real:
    return TCC(k,l)
@table(2,2)
def Hc_1s(k:Nat,l:Nat)->Real:
    return Hc_1m(k,l)+Hc_1m(l,k)
@table(1700,2)
def Hc_1a(j:Nat,k:Nat)->Real:
    return rC(k,j)
@table(1700,2)
def Hc_1b(j:Nat,k:Nat)->Real:
    return sum(Hc_1s(k,l)*Hc_1a(j,l) for l in range(2))
@table(1700,1700)
def Hc(i:Nat,j:Nat)->Real:
    return 2*sum(rC(k,i)*rTC(k,j) for k in range(2))-(0.0 if i<j else (0.5 if i==j else 1.0)*sum(Hc_1a(i,k)*Hc_1b(j,k) for k in range(2)))
@table(15,15)
def HL_1m(k:Nat,l:Nat)->Real:
    return Lz(k,l)
@table(15,15)
def HL_1s(k:Nat,l:Nat)->Real:
    return HL_1m(k,l)+HL_1m(l,k)
@table(1700,15)
def HL_1a(j:Nat,k:Nat)->Real:
    return rZ(k,j)
@table(1700,15)
def HL_1b(j:Nat,k:Nat)->Real:
    return sum(HL_1s(k,l)*HL_1a(j,l) for l in range(15))
@table(1700,1700)
def HL(i:Nat,j:Nat)->Real:
    return (0.0 if i<j else (0.5 if i==j else 1.0)*sum(HL_1a(i,k)*HL_1b(j,k) for k in range(15)))
def gs(t:Nat)->Nat:
    return 0 if t==5 or t==9 else 1 if t==7 or t==10 else 2 if t==2 else 3 if t==6 else 4
def cs(t:Nat)->Nat:
    return 0 if t==8 else 1
def mult(t:Nat,w:Nat)->Nat:
    return (1 if t==8 else 0) if w<4 else (1 if t==5 else 0) if w==4 else (1 if t==7 else 0) if w==5 else (1 if t==3 or t==4 or t==9 else 2 if t==6 or t==7 or t==10 else 0) if w==6 else (1 if t==1 or t==4 or t==10 else 2 if t==2 or t==5 or t==9 else 0)
@table(11)
def ke(t:Nat)->Real:
    return kk(t)-sum(mult(t,w)*eta(w//2) for w in range(8))
@table(11)
def ad(t:Nat)->Real:
    return 1-80.0/77*(tau(cs(t))+tau1(cs(t))+0.0198)-aa(gs(t))
@table(11,130,130)
def Wt(t:Nat,k:Nat,l:Nat)->Real:
    return sum(mult(t,w)*Ww(w,k,l) for w in range(8))
def Big(t:Nat,i:Nat,j:Nat)->Real:
    return (Hxx(i,j)+(1-aa(gs(t)))*Tm(i,j)+ke(t)*Sm(i,j) if j<850 else 0.0) if i<850 else (2*(ke(t)-1.5*(1-aa(gs(t))))*dl(i-850,j)-Hdx(i-850,j) if j<850 else ad(t)*Gi(i-850,j-850)+1.0/7*Ri(i-850,j-850))
@table(5,90,90)
def HLam_1m(g:Nat,k:Nat,l:Nat)->Real:
    return Lam(g,k,l)
@table(5,90,90)
def HLam_1s(g:Nat,k:Nat,l:Nat)->Real:
    return HLam_1m(g,k,l)+HLam_1m(g,l,k)
@table(5,1700,90)
def HLam_1a(g:Nat,j:Nat,k:Nat)->Real:
    return rL(g,k,j)
@table(5,1700,90)
def HLam_1b(g:Nat,j:Nat,k:Nat)->Real:
    return sum(HLam_1s(g,k,l)*HLam_1a(g,j,l) for l in range(90))
@table(5,1700,1700)
def HLam(g:Nat,i:Nat,j:Nat)->Real:
    return (0.0 if i<j else (0.5 if i==j else 1.0)*sum(HLam_1a(g,i,k)*HLam_1b(g,j,k) for k in range(90)))
@table(11,130,130)
def Sec_1m(t:Nat,k:Nat,l:Nat)->Real:
    return Wt(t,k,l)
@table(11,130,130)
def Sec_1s(t:Nat,k:Nat,l:Nat)->Real:
    return Sec_1m(t,k,l)+Sec_1m(t,l,k)
@table(11,1700,130)
def Sec_1a(t:Nat,j:Nat,k:Nat)->Real:
    return rX(k,j)
@table(11,1700,130)
def Sec_1b(t:Nat,j:Nat,k:Nat)->Real:
    return sum(Sec_1s(t,k,l)*Sec_1a(t,j,l) for l in range(130))
@table(11,2,2)
def Sec_2m(t:Nat,k:Nat,l:Nat)->Real:
    return dl(k,l)*ee(t,k)
@table(11,2,2)
def Sec_2s(t:Nat,k:Nat,l:Nat)->Real:
    return Sec_2m(t,k,l)+Sec_2m(t,l,k)
@table(11,1700,2)
def Sec_2a(t:Nat,j:Nat,k:Nat)->Real:
    return rC(k,j)
@table(11,1700,2)
def Sec_2b(t:Nat,j:Nat,k:Nat)->Real:
    return sum(Sec_2s(t,k,l)*Sec_2a(t,j,l) for l in range(2))
@table(11,1700,1700)
def Sec(t:Nat,i:Nat,j:Nat)->Real:
    return Big(t,i,j)+Hv(i,j)+aa(gs(t))*Hc(i,j)-dl(t,8)*HL(i,j)+(0.0 if i<j else (0.5 if i==j else 1.0)*sum(Sec_1a(t,i,k)*Sec_1b(t,j,k) for k in range(130)))-(0.0 if i<j else (0.5 if i==j else 1.0)*sum(Sec_2a(t,i,k)*Sec_2b(t,j,k) for k in range(2)))-HLam(gs(t),i,j)
assert all(0<=ad(t) and 80.0/77*kap(cs(t))<=ke(t) and psd(1700,lambda i,j:Sec(t,i,j)) for t in range(11))
assert kk(9)==kk(5) and kk(10)==kk(7)
assert all(all(rho()<=a*(ee(3*a+b-3,0)-kk(3*a+b-3))+b*(ee(3*a+b-1,1)-kk(3*a+b-1))-(5.0-a-b)*kk(3*a+b) for b in range(3)) for a in range(3))
@table(4,2,56)
def eex(g:Nat,d:Nat,t:Nat)->Real:
    return exp(ed(g,d,t,1))
def EEc(g:Nat,d:Nat,t:Nat)->Real:
    return ed(g,d%2,t,0)
def EEa(g:Nat,d:Nat,t:Nat)->Real:
    return eex(g,d%2,t)
def EEx(g:Nat,d:Nat,t:Nat)->Real:
    return ed(g,d%2,t,2)
def EEy(g:Nat,d:Nat,t:Nat)->Real:
    return ed(g,d%2,t,3)
def EEz(g:Nat,d:Nat,t:Nat)->Real:
    return ed(g,d%2,t,4)
@table(4,56)
def Ec(g:Nat,t:Nat)->Real:
    return exp(ec(g,t))
@table(130,130)
def PPc(i:Nat,j:Nat)->Real:
    return mulc(Pc(i),Pa(i),Px(i),Py(i),Pz(i),Pc(j),Pa(j),Px(j),Py(j),Pz(j))
@table(130,130)
def PPa(i:Nat,j:Nat)->Real:
    return (Pa(i)+Pa(j))
@table(130,130)
def PPx(i:Nat,j:Nat)->Real:
    return mid(Pa(i),Pa(j),Px(i),Px(j))
@table(130,130)
def PPy(i:Nat,j:Nat)->Real:
    return mid(Pa(i),Pa(j),Py(i),Py(j))
@table(130,130)
def PPz(i:Nat,j:Nat)->Real:
    return mid(Pa(i),Pa(j),Pz(i),Pz(j))
@table(2,130,130,26,26)
def RP(d:Nat,i:Nat,j:Nat,k:Nat,l:Nat)->Real:
    return ri(PPc(i,j),PPa(i,j),PPx(i,j),PPy(i,j),PPz(i,j),PPc(k,l),PPa(k,l),PPx(k,l),PPy(k,l),PPz(k,l),0.0) if d==0 else ri(PPc(i,l),PPa(i,l),PPx(i,l),PPy(i,l),PPz(i,l),PPc(k,j),PPa(k,j),PPx(k,j),PPy(k,j),PPz(k,j),0.0)
@table(2,2,2,130,130)
def RB0(d:Nat,a:Nat,b:Nat,i:Nat,j:Nat)->Real:
    return sum(Cc(a,k)*sum(Cc(b,l)*RP(d,i,j,k,l) for l in range(26)) for k in range(26))
def RB(i:Nat,j:Nat)->Real:
    return RB0((i//260+j//260)%2,i//130%2,j//130%2,i%130,j%130)
@table(520,520)
def Ki_1m(k:Nat,l:Nat)->Real:
    return RB(k,l)
@table(520,520)
def Ki_1s(k:Nat,l:Nat)->Real:
    return Ki_1m(k,l)+Ki_1m(l,k)
@table(520,520)
def Ki_1a(j:Nat,k:Nat)->Real:
    return bi(k,j)
@table(520,520)
def Ki_1b(j:Nat,k:Nat)->Real:
    return sum(Ki_1s(k,l)*Ki_1a(j,l) for l in range(520))
@table(520,520)
def Ki(i:Nat,j:Nat)->Real:
    return 2*bi(i,j)-(0.0 if i<j else (0.5 if i==j else 1.0)*sum(Ki_1a(i,k)*Ki_1b(j,k) for k in range(520)))
@table(130,130)
def Si_1m(k:Nat,l:Nat)->Real:
    return Sm(k,l)
@table(130,130)
def Si_1s(k:Nat,l:Nat)->Real:
    return Si_1m(k,l)+Si_1m(l,k)
@table(130,130)
def Si_1a(j:Nat,k:Nat)->Real:
    return si(k,j)
@table(130,130)
def Si_1b(j:Nat,k:Nat)->Real:
    return sum(Si_1s(k,l)*Si_1a(j,l) for l in range(130))
@table(130,130)
def Si(i:Nat,j:Nat)->Real:
    return 2*si(i,j)-(0.0 if i<j else (0.5 if i==j else 1.0)*sum(Si_1a(i,k)*Si_1b(j,k) for k in range(130)))
@table(4,2,56,130,26)
def RL0(g:Nat,d:Nat,t:Nat,i:Nat,k:Nat)->Real:
    return ri(mulc(Pc(i),Pa(i),Px(i),Py(i),Pz(i),EEc(g,d,t),EEa(g,d,t),EEx(g,d,t),EEy(g,d,t),EEz(g,d,t)),(Pa(i)+EEa(g,d,t)),mid(Pa(i),EEa(g,d,t),Px(i),EEx(g,d,t)),mid(Pa(i),EEa(g,d,t),Py(i),EEy(g,d,t)),mid(Pa(i),EEa(g,d,t),Pz(i),EEz(g,d,t)),mulc(Pc(k),Pa(k),Px(k),Py(k),Pz(k),EEc(g,d+1,t),EEa(g,d+1,t),EEx(g,d+1,t),EEy(g,d+1,t),EEz(g,d+1,t)),(Pa(k)+EEa(g,d+1,t)),mid(Pa(k),EEa(g,d+1,t),Px(k),EEx(g,d+1,t)),mid(Pa(k),EEa(g,d+1,t),Py(k),EEy(g,d+1,t)),mid(Pa(k),EEa(g,d+1,t),Pz(k),EEz(g,d+1,t)),Ec(g,t))
@table(4,520,112)
def RL(g:Nat,i:Nat,u:Nat)->Real:
    return sum(Cc(i//130%2,k)*RL0(g,(i//260+u//56)%2,u%56,i%130,k) for k in range(26))
@table(4,112,112)
def RG(g:Nat,u:Nat,v:Nat)->Real:
    return ri(mulc(EEc(g,u//56,u%56),EEa(g,u//56,u%56),EEx(g,u//56,u%56),EEy(g,u//56,u%56),EEz(g,u//56,u%56),EEc(g,v//56,v%56),EEa(g,v//56,v%56),EEx(g,v//56,v%56),EEy(g,v//56,v%56),EEz(g,v//56,v%56)),(EEa(g,u//56,u%56)+EEa(g,v//56,v%56)),mid(EEa(g,u//56,u%56),EEa(g,v//56,v%56),EEx(g,u//56,u%56),EEx(g,v//56,v%56)),mid(EEa(g,u//56,u%56),EEa(g,v//56,v%56),EEy(g,u//56,u%56),EEy(g,v//56,v%56)),mid(EEa(g,u//56,u%56),EEa(g,v//56,v%56),EEz(g,u//56,u%56),EEz(g,v//56,v%56)),mulc(EEc(g,u//56+1,u%56),EEa(g,u//56+1,u%56),EEx(g,u//56+1,u%56),EEy(g,u//56+1,u%56),EEz(g,u//56+1,u%56),EEc(g,v//56+1,v%56),EEa(g,v//56+1,v%56),EEx(g,v//56+1,v%56),EEy(g,v//56+1,v%56),EEz(g,v//56+1,v%56)),(EEa(g,u//56+1,u%56)+EEa(g,v//56+1,v%56)),mid(EEa(g,u//56+1,u%56),EEa(g,v//56+1,v%56),EEx(g,u//56+1,u%56),EEx(g,v//56+1,v%56)),mid(EEa(g,u//56+1,u%56),EEa(g,v//56+1,v%56),EEy(g,u//56+1,u%56),EEy(g,v//56+1,v%56)),mid(EEa(g,u//56+1,u%56),EEa(g,v//56+1,v%56),EEz(g,u//56+1,u%56),EEz(g,v//56+1,v%56)),Ec(g,u%56)+Ec(g,v%56))
@table(4,2,56,26)
def Hgc(g:Nat,d:Nat,t:Nat,k:Nat)->Real:
    return mulc((mulc(EEc(g,d+1,t),EEa(g,d+1,t),EEx(g,d+1,t),EEy(g,d+1,t),EEz(g,d+1,t),Pc(k),Pa(k),Px(k),Py(k),Pz(k))*vol((EEa(g,d+1,t)+Pa(k))+Ec(g,t))),((EEa(g,d+1,t)+Pa(k))*Ec(g,t)/((EEa(g,d+1,t)+Pa(k))+Ec(g,t))),mid(EEa(g,d+1,t),Pa(k),EEx(g,d+1,t),Px(k)),mid(EEa(g,d+1,t),Pa(k),EEy(g,d+1,t),Py(k)),mid(EEa(g,d+1,t),Pa(k),EEz(g,d+1,t),Pz(k)),EEc(g,d,t),EEa(g,d,t),EEx(g,d,t),EEy(g,d,t),EEz(g,d,t))
@table(4,2,56,26)
def Hga(g:Nat,d:Nat,t:Nat,k:Nat)->Real:
    return (((EEa(g,d+1,t)+Pa(k))*Ec(g,t)/((EEa(g,d+1,t)+Pa(k))+Ec(g,t)))+EEa(g,d,t))
@table(4,2,56,26)
def Hgx(g:Nat,d:Nat,t:Nat,k:Nat)->Real:
    return mid(((EEa(g,d+1,t)+Pa(k))*Ec(g,t)/((EEa(g,d+1,t)+Pa(k))+Ec(g,t))),EEa(g,d,t),mid(EEa(g,d+1,t),Pa(k),EEx(g,d+1,t),Px(k)),EEx(g,d,t))
@table(4,2,56,26)
def Hgy(g:Nat,d:Nat,t:Nat,k:Nat)->Real:
    return mid(((EEa(g,d+1,t)+Pa(k))*Ec(g,t)/((EEa(g,d+1,t)+Pa(k))+Ec(g,t))),EEa(g,d,t),mid(EEa(g,d+1,t),Pa(k),EEy(g,d+1,t),Py(k)),EEy(g,d,t))
@table(4,2,56,26)
def Hgz(g:Nat,d:Nat,t:Nat,k:Nat)->Real:
    return mid(((EEa(g,d+1,t)+Pa(k))*Ec(g,t)/((EEa(g,d+1,t)+Pa(k))+Ec(g,t))),EEa(g,d,t),mid(EEa(g,d+1,t),Pa(k),EEz(g,d+1,t),Pz(k)),EEz(g,d,t))
@table(4,56,90)
def Lgc(g:Nat,t:Nat,k:Nat)->Real:
    return mulc((mulc(EEc(g,0,t),EEa(g,0,t),EEx(g,0,t),EEy(g,0,t),EEz(g,0,t),Pc(loc(g,k)),Pa(loc(g,k)),Px(loc(g,k)),Py(loc(g,k)),Pz(loc(g,k)))*vol((EEa(g,0,t)+Pa(loc(g,k)))+Ec(g,t))),((EEa(g,0,t)+Pa(loc(g,k)))*Ec(g,t)/((EEa(g,0,t)+Pa(loc(g,k)))+Ec(g,t))),mid(EEa(g,0,t),Pa(loc(g,k)),EEx(g,0,t),Px(loc(g,k))),mid(EEa(g,0,t),Pa(loc(g,k)),EEy(g,0,t),Py(loc(g,k))),mid(EEa(g,0,t),Pa(loc(g,k)),EEz(g,0,t),Pz(loc(g,k))),EEc(g,1,t),EEa(g,1,t),EEx(g,1,t),EEy(g,1,t),EEz(g,1,t))
@table(4,56,90)
def Lga(g:Nat,t:Nat,k:Nat)->Real:
    return (((EEa(g,0,t)+Pa(loc(g,k)))*Ec(g,t)/((EEa(g,0,t)+Pa(loc(g,k)))+Ec(g,t)))+EEa(g,1,t))
@table(4,56,90)
def Lgx(g:Nat,t:Nat,k:Nat)->Real:
    return mid(((EEa(g,0,t)+Pa(loc(g,k)))*Ec(g,t)/((EEa(g,0,t)+Pa(loc(g,k)))+Ec(g,t))),EEa(g,1,t),mid(EEa(g,0,t),Pa(loc(g,k)),EEx(g,0,t),Px(loc(g,k))),EEx(g,1,t))
@table(4,56,90)
def Lgy(g:Nat,t:Nat,k:Nat)->Real:
    return mid(((EEa(g,0,t)+Pa(loc(g,k)))*Ec(g,t)/((EEa(g,0,t)+Pa(loc(g,k)))+Ec(g,t))),EEa(g,1,t),mid(EEa(g,0,t),Pa(loc(g,k)),EEy(g,0,t),Py(loc(g,k))),EEy(g,1,t))
@table(4,56,90)
def Lgz(g:Nat,t:Nat,k:Nat)->Real:
    return mid(((EEa(g,0,t)+Pa(loc(g,k)))*Ec(g,t)/((EEa(g,0,t)+Pa(loc(g,k)))+Ec(g,t))),EEa(g,1,t),mid(EEa(g,0,t),Pa(loc(g,k)),EEz(g,0,t),Pz(loc(g,k))),EEz(g,1,t))
@table(4,2,2,56,850)
def HP(g:Nat,a:Nat,d:Nat,t:Nat,i:Nat)->Real:
    return sum(Cc(a,k)*ov(Pc(i),Pa(i),Px(i),Py(i),Pz(i),Hgc(g,d,t,k),Hga(g,d,t,k),Hgx(g,d,t,k),Hgy(g,d,t,k),Hgz(g,d,t,k)) for k in range(26))
@table(4,2,56,2,56,26,26)
def HH0(g:Nat,d:Nat,t:Nat,e:Nat,u:Nat,k:Nat,l:Nat)->Real:
    return ov(Hgc(g,d,t,k),Hga(g,d,t,k),Hgx(g,d,t,k),Hgy(g,d,t,k),Hgz(g,d,t,k),Hgc(g,e,u,l),Hga(g,e,u,l),Hgx(g,e,u,l),Hgy(g,e,u,l),Hgz(g,e,u,l))
@table(4,2,2,56,2,56)
def HH(g:Nat,a:Nat,d:Nat,t:Nat,e:Nat,u:Nat)->Real:
    return sum(sum(Cc(a,k)*HH0(g,d,t,e,u,k,l)*Cc(a,l) for l in range(26)) for k in range(26))
@table(4,2,2,56,2)
def HC(g:Nat,a:Nat,d:Nat,t:Nat,b:Nat)->Real:
    return sum(Cc(b,i)*HP(g,a,d,t,i) for i in range(26))
def gy0(wc:Real,wa:Real,wx:Real,wy:Real,wz:Real,m:Real,k:Real,x:Real,y:Real,z:Real)->Real:
    return wc*vol(wa)*pot(m*wa/(wa+m*k**2),(k*wx+x)**2+(k*wy+y)**2+(k*wz+z)**2)
def gy1(gc:Real,ga:Real,gx:Real,gy:Real,gz:Real,hc:Real,ha:Real,hx:Real,hy:Real,hz:Real,c:Real,pc:Real,pa:Real,px:Real,py:Real,pz:Real,qc:Real,qa:Real,qx:Real,qy:Real,qz:Real,d:Real)->Real:
    return gy0(mulc(mulc((gc*vol(ga+c)),(ga*c/(ga+c)),gx,gy,gz,hc,ha,hx,hy,hz),((ga*c/(ga+c))+ha),mid((ga*c/(ga+c)),ha,gx,hx),mid((ga*c/(ga+c)),ha,gy,hy),mid((ga*c/(ga+c)),ha,gz,hz),mulc((pc*vol(pa+d)),(pa*d/(pa+d)),px,py,pz,qc,qa,qx,qy,qz),((pa*d/(pa+d))+qa),mid((pa*d/(pa+d)),qa,px,qx),mid((pa*d/(pa+d)),qa,py,qy),mid((pa*d/(pa+d)),qa,pz,qz)),(((ga*c/(ga+c))+ha)+((pa*d/(pa+d))+qa)),mid(((ga*c/(ga+c))+ha),((pa*d/(pa+d))+qa),mid((ga*c/(ga+c)),ha,gx,hx),mid((pa*d/(pa+d)),qa,px,qx)),mid(((ga*c/(ga+c))+ha),((pa*d/(pa+d))+qa),mid((ga*c/(ga+c)),ha,gy,hy),mid((pa*d/(pa+d)),qa,py,qy)),mid(((ga*c/(ga+c))+ha),((pa*d/(pa+d))+qa),mid((ga*c/(ga+c)),ha,gz,hz),mid((pa*d/(pa+d)),qa,pz,qz)),(ga+c)*(pa+d)/((ga+c)+(pa+d)),c/(ga+c)-d/(pa+d),ga*gx/(ga+c)-pa*px/(pa+d),ga*gy/(ga+c)-pa*py/(pa+d),ga*gz/(ga+c)-pa*pz/(pa+d))
@table(4,56,56,26,26)
def GH0(g:Nat,t:Nat,u:Nat,k:Nat,l:Nat)->Real:
    return cou(Hgc(g,0,t,k),Hga(g,0,t,k),Hgx(g,0,t,k),Hgy(g,0,t,k),Hgz(g,0,t,k),Hgc(g,0,u,l),Hga(g,0,u,l),Hgx(g,0,u,l),Hgy(g,0,u,l),Hgz(g,0,u,l))/(2*pi) if u<=t else 0.0
def GamI(g:Nat,t:Nat,u:Nat)->Real:
    return gy1(EEc(g,0,t),EEa(g,0,t),EEx(g,0,t),EEy(g,0,t),EEz(g,0,t),EEc(g,1,t),EEa(g,1,t),EEx(g,1,t),EEy(g,1,t),EEz(g,1,t),Ec(g,t),EEc(g,0,u),EEa(g,0,u),EEx(g,0,u),EEy(g,0,u),EEz(g,0,u),EEc(g,1,u),EEa(g,1,u),EEx(g,1,u),EEy(g,1,u),EEz(g,1,u),Ec(g,u))/(2*pi)/aa(g)+sum(sum(Ng(g,k,l)*ov(Lgc(g,t,k),Lga(g,t,k),Lgx(g,t,k),Lgy(g,t,k),Lgz(g,t,k),Lgc(g,u,l),Lga(g,u,l),Lgx(g,u,l),Lgy(g,u,l),Lgz(g,u,l)) for l in range(90)) for k in range(90))
def GamC(g:Nat,a:Nat,t:Nat,u:Nat)->Real:
    return sum(sum(Cc(a,k)*GH0(g,t,u,k,l)*Cc(a,l) for l in range(26)) for k in range(26))/aa(g)+sum(sum(HP(g,a,0,t,loc(g,k))*Ng(g,k,l)*HP(g,a,0,u,loc(g,l)) for l in range(90)) for k in range(90))
@table(4,56,56)
def Gam0(g:Nat,t:Nat,u:Nat)->Real:
    return GamI(g,t,u)-sum(GamC(g,a,t,u) for a in range(2)) if u<=t else 0.0
def GamM(g:Nat,t:Nat,u:Nat)->Real:
    return Gam0(g,t,u) if u<=t else Gam0(g,u,t)
assert all(all(all(Ng(g,k,l)==Ng(g,l,k) for l in range(90)) for k in range(90)) for g in range(5))
def sg(s:Nat)->Nat:
    return s%2 if s<4 else 2+s%2
def act(s:Nat,q:Nat)->Real:
    return 1.0 if s==6 or (q%2==s%2 and (2<=s or 2<=q)) else 0.0
@table(4,2,520)
def xC(q:Nat,b:Nat,j:Nat)->Real:
    return sum(Cc(b,l)*dl(130*q+l,j) for l in range(26))
@table(7,112,520)
def gm(s:Nat,u:Nat,j:Nat)->Real:
    return gd(s,u,j) if s<4 else g0(s%2,u%56)*xC(s%2,s%2,j) if s<6 else 0.0
@table(7,520,520)
def rB(s:Nat,k:Nat,j:Nat)->Real:
    return dl(k,j)-sum(RL(sg(s),k,u)*gm(s,u,j) for u in range(112))
@table(7,4,130,520)
def rH(s:Nat,q:Nat,k:Nat,j:Nat)->Real:
    return eta(s//2)*dl(130*q+k,j)+sum(HP(sg(s),q%2,(q//2+u//56)%2,u%56,k)*gm(s,u,j) for u in range(112))
@table(7,4,2,520)
def rQ(s:Nat,q:Nat,b:Nat,j:Nat)->Real:
    return sum(HC(sg(s),q%2,1,t,b)*gm(s,56*(1-q//2)+t,j) for t in range(56))
@table(7,4,130,130)
def Slot_1m(s:Nat,q:Nat,k:Nat,l:Nat)->Real:
    return Si(k,l)
@table(7,4,130,130)
def Slot_1s(s:Nat,q:Nat,k:Nat,l:Nat)->Real:
    return Slot_1m(s,q,k,l)+Slot_1m(s,q,l,k)
@table(7,4,520,130)
def Slot_1a(s:Nat,q:Nat,j:Nat,k:Nat)->Real:
    return rH(s,q,k,j)
@table(7,4,520,130)
def Slot_1b(s:Nat,q:Nat,j:Nat,k:Nat)->Real:
    return sum(Slot_1s(s,q,k,l)*Slot_1a(s,q,j,l) for l in range(130))
@table(7,4,112,112)
def Slot_2m(s:Nat,q:Nat,k:Nat,l:Nat)->Real:
    return HH(sg(s),q%2,(q//2+k//56)%2,k%56,(q//2+l//56)%2,l%56)
@table(7,4,112,112)
def Slot_2s(s:Nat,q:Nat,k:Nat,l:Nat)->Real:
    return Slot_2m(s,q,k,l)+Slot_2m(s,q,l,k)
@table(7,4,520,112)
def Slot_2a(s:Nat,q:Nat,j:Nat,k:Nat)->Real:
    return gm(s,k,j)
@table(7,4,520,112)
def Slot_2b(s:Nat,q:Nat,j:Nat,k:Nat)->Real:
    return sum(Slot_2s(s,q,k,l)*Slot_2a(s,q,j,l) for l in range(112))
@table(7,4,130,130)
def Slot_3m(s:Nat,q:Nat,k:Nat,l:Nat)->Real:
    return Ww(s//2*2+q%2,k,l)
@table(7,4,130,130)
def Slot_3s(s:Nat,q:Nat,k:Nat,l:Nat)->Real:
    return Slot_3m(s,q,k,l)+Slot_3m(s,q,l,k)
@table(7,4,520,130)
def Slot_3a(s:Nat,q:Nat,j:Nat,k:Nat)->Real:
    return dl(130*q+k,j)
@table(7,4,520,130)
def Slot_3b(s:Nat,q:Nat,j:Nat,k:Nat)->Real:
    return sum(Slot_3s(s,q,k,l)*Slot_3a(s,q,j,l) for l in range(130))
@table(7,4,520,520)
def Slot(s:Nat,q:Nat,i:Nat,j:Nat)->Real:
    return ((0.0 if i<j else (0.5 if i==j else 1.0)*sum(Slot_1a(s,q,i,k)*Slot_1b(s,q,j,k) for k in range(130)))-(0.0 if i<j else (0.5 if i==j else 1.0)*sum(Slot_2a(s,q,i,k)*Slot_2b(s,q,j,k) for k in range(112))))/eta(s//2)-2*sum(rQ(s,q,k,i)*xC(q,k,j) for k in range(2))-(0.0 if i<j else (0.5 if i==j else 1.0)*sum(Slot_3a(s,q,i,k)*Slot_3b(s,q,j,k) for k in range(130)))
@table(7,2,56,56)
def GamQ_1m(s:Nat,e:Nat,k:Nat,l:Nat)->Real:
    return GamM(sg(s),k,l)
@table(7,2,56,56)
def GamQ_1s(s:Nat,e:Nat,k:Nat,l:Nat)->Real:
    return GamQ_1m(s,e,k,l)+GamQ_1m(s,e,l,k)
@table(7,2,520,56)
def GamQ_1a(s:Nat,e:Nat,j:Nat,k:Nat)->Real:
    return gm(s,56*e+k,j)
@table(7,2,520,56)
def GamQ_1b(s:Nat,e:Nat,j:Nat,k:Nat)->Real:
    return sum(GamQ_1s(s,e,k,l)*GamQ_1a(s,e,j,l) for l in range(56))
@table(7,2,520,520)
def GamQ(s:Nat,e:Nat,i:Nat,j:Nat)->Real:
    return (0.0 if i<j else (0.5 if i==j else 1.0)*sum(GamQ_1a(s,e,i,k)*GamQ_1b(s,e,j,k) for k in range(56)))
@table(260,520)
def rA(k:Nat,j:Nat)->Real:
    return dl(k,j)+dl(260+k,j)
@table(520,520)
def Pen(i:Nat,j:Nat)->Real:
    return sum(rA(k,i)*rA(k,j) for k in range(260))
def pnl(s:Nat)->Real:
    return 10000000.0 if s//2==1 else 0.0
@table(7,520,520)
def Sys_1m(s:Nat,k:Nat,l:Nat)->Real:
    return Ki(k,l)
@table(7,520,520)
def Sys_1s(s:Nat,k:Nat,l:Nat)->Real:
    return Sys_1m(s,k,l)+Sys_1m(s,l,k)
@table(7,520,520)
def Sys_1a(s:Nat,j:Nat,k:Nat)->Real:
    return rB(s,k,j)
@table(7,520,520)
def Sys_1b(s:Nat,j:Nat,k:Nat)->Real:
    return sum(Sys_1s(s,k,l)*Sys_1a(s,j,l) for l in range(520))
@table(7,112,112)
def Sys_2m(s:Nat,k:Nat,l:Nat)->Real:
    return RG(sg(s),k,l)
@table(7,112,112)
def Sys_2s(s:Nat,k:Nat,l:Nat)->Real:
    return Sys_2m(s,k,l)+Sys_2m(s,l,k)
@table(7,520,112)
def Sys_2a(s:Nat,j:Nat,k:Nat)->Real:
    return gm(s,k,j)
@table(7,520,112)
def Sys_2b(s:Nat,j:Nat,k:Nat)->Real:
    return sum(Sys_2s(s,k,l)*Sys_2a(s,j,l) for l in range(112))
@table(7,520,520)
def Sys(s:Nat,i:Nat,j:Nat)->Real:
    return (0.0 if i<j else (0.5 if i==j else 1.0)*sum(Sys_1a(s,i,k)*Sys_1b(s,j,k) for k in range(520)))-(0.0 if i<j else (0.5 if i==j else 1.0)*sum(Sys_2a(s,i,k)*Sys_2b(s,j,k) for k in range(112)))+sum(act(s,q)*Slot(s,q,i,j) for q in range(4))-sum(GamQ(s,e,i,j) for e in range(2))+pnl(s)*Pen(i,j)
assert all(0<eta(s//2) and psd(520,lambda i,j:act(s,i//130)*Sys(s,i,j)*act(s,j//130)+dl(i,j)*(1-act(s,i//130))) for s in range(7))
@table(3,126,126)
def one0(w:Nat,i:Nat,j:Nat)->Real:
    return ov(Pc(850+i),Pa(850+i),Px(850+i),Py(850+i),Pz(850+i),Pc(850+j),Pa(850+j),Px(850+j),Py(850+j),Pz(850+j)) if w==0 else prb(Pc(850+i),Pa(850+i),Px(850+i),Py(850+i),Pz(850+i),Pc(850+j),Pa(850+j),Px(850+j),Py(850+j),Pz(850+j)) if w==1 else kin(Pc(850+i),Pa(850+i),Px(850+i),Py(850+i),Pz(850+i),Pc(850+j),Pa(850+j),Px(850+j),Py(850+j),Pz(850+j))-sum(Zn(n)*nuc(mulc(Pc(850+i),Pa(850+i),Px(850+i),Py(850+i),Pz(850+i),Pc(850+j),Pa(850+j),Px(850+j),Py(850+j),Pz(850+j)),(Pa(850+i)+Pa(850+j)),mid(Pa(850+i),Pa(850+j),Px(850+i),Px(850+j)),mid(Pa(850+i),Pa(850+j),Py(850+i),Py(850+j)),mid(Pa(850+i),Pa(850+j),Pz(850+i),Pz(850+j)),n) for n in range(3))
@table(3,37,126)
def one1(w:Nat,q:Nat,i:Nat)->Real:
    return sum(Oc(q,j)*one0(w,i,j) for j in range(126))
@table(3,37,37)
def one(w:Nat,p:Nat,q:Nat)->Real:
    return sum(Oc(p,i)*one1(w,q,i) for i in range(126))
assert all(all((p1(ix(i,j))==i and p2(ix(i,j))==j) or (p1(ix(i,j))==j and p2(ix(i,j))==i) for j in range(126)) for i in range(126))
@table(8001)
def UPc(u:Nat)->Real:
    return mulc(Pc(850+p1(u)),Pa(850+p1(u)),Px(850+p1(u)),Py(850+p1(u)),Pz(850+p1(u)),Pc(850+p2(u)),Pa(850+p2(u)),Px(850+p2(u)),Py(850+p2(u)),Pz(850+p2(u)))
@table(8001)
def UPa(u:Nat)->Real:
    return (Pa(850+p1(u))+Pa(850+p2(u)))
@table(8001)
def UPx(u:Nat)->Real:
    return mid(Pa(850+p1(u)),Pa(850+p2(u)),Px(850+p1(u)),Px(850+p2(u)))
@table(8001)
def UPy(u:Nat)->Real:
    return mid(Pa(850+p1(u)),Pa(850+p2(u)),Py(850+p1(u)),Py(850+p2(u)))
@table(8001)
def UPz(u:Nat)->Real:
    return mid(Pa(850+p1(u)),Pa(850+p2(u)),Pz(850+p1(u)),Pz(850+p2(u)))
@table(8001)
def UPv(u:Nat)->Real:
    return vol(UPa(u))
def potE(m:Real,d:Real)->Real:
    return pot(m,d) if d<0.000000000000123 else erf(sqrt(m*d))/sqrt(d)
@table(8001)
def UPw(u:Nat)->Real:
    return UPc(u)*UPv(u)
def erf0(u:Nat,v:Nat)->Real:
    return UPw(u)*UPw(v)*potE(UPa(u)*UPa(v)/(UPa(u)+UPa(v)),dd(UPc(u),UPa(u),UPx(u),UPy(u),UPz(u),UPc(v),UPa(v),UPx(v),UPy(v),UPz(v)))
@table(8001,8001)
def er0(u:Nat,v:Nat)->Real:
    return 0.0 if u<v else erf0(u,v)/2 if u==v else erf0(u,v)
@table(8001,126)
def erN(u:Nat,k:Nat)->Real:
    return 0.0 if sum(u+1-ix(k,l) for l in range(126))==0 else 1.0
@table(8001,126,37)
def er1(u:Nat,k:Nat,s:Nat)->Real:
    return 0.0 if erN(u,k)==0 else sum(Oc(s,l)*er0(u,ix(k,l)) for l in range(126))
@table(8001,37,37)
def er2(u:Nat,r:Nat,s:Nat)->Real:
    return sum(Oc(r,k)*er1(u,k,s) for k in range(126))
@table(126,37,37,37)
def er3(i:Nat,r:Nat,s:Nat,q:Nat)->Real:
    return sum(Oc(q,j)*er2(ix(i,j),r,s) for j in range(126))
@table(37,37,37,37)
def er5(r:Nat,s:Nat,q:Nat,p:Nat)->Real:
    return sum(Oc(p,i)*er3(i,r,s,q) for i in range(126))
@table(37,37,37,37)
def er4(r:Nat,s:Nat,q:Nat,p:Nat)->Real:
    return er5(r,s,q,p)+er5(p,q,s,r)
def el1(s0:Real,s1:Real,s2:Real,s3:Real,s4:Real,h0:Real,h1:Real,h2:Real,h3:Real,h4:Real)->Real:
    return ((h0*s1+s0*h1)*s2+s0*s1*h2)*s3*s4+s0*s1*s2*(h3*s4+s3*h4)
def el2(s0:Real,s1:Real,s2:Real,s3:Real,s4:Real,a0:Nat,a1:Nat,a2:Nat,a3:Nat,a4:Nat,b0:Nat,b1:Nat,b2:Nat,b3:Nat,b4:Nat)->Real:
    return (er4(a0,b0,b1,a1)*s2+er4(a0,b0,b2,a2)*s1+er4(a1,b1,b2,a2)*s0)*s3*s4+((er4(a0,b0,b3,a3)*s1+er4(a1,b1,b3,a3)*s0)*s2+er4(a2,b2,b3,a3)*s0*s1)*s4+((er4(a0,b0,b4,a4)*s1+er4(a1,b1,b4,a4)*s0)*s2+er4(a2,b2,b4,a4)*s0*s1)*s3+er4(a3,b3,b4,a4)*s0*s1*s2
def el(w:Nat,a0:Nat,a1:Nat,a2:Nat,a3:Nat,a4:Nat,b0:Nat,b1:Nat,b2:Nat,b3:Nat,b4:Nat)->Real:
    return one(0,a0,b0)*one(0,a1,b1)*one(0,a2,b2)*one(0,a3,b3)*one(0,a4,b4) if w==0 else el1(one(0,a0,b0),one(0,a1,b1),one(0,a2,b2),one(0,a3,b3),one(0,a4,b4),one(w,a0,b0),one(w,a1,b1),one(w,a2,b2),one(w,a3,b3),one(w,a4,b4))+(0.0 if w==1 else el2(one(0,a0,b0),one(0,a1,b1),one(0,a2,b2),one(0,a3,b3),one(0,a4,b4),a0,a1,a2,a3,a4,b0,b1,b2,b3,b4))
def elD(w:Nat,d:Nat,b0:Nat,b1:Nat,b2:Nat,b3:Nat,b4:Nat)->Real:
    return el(w,dt(d,0),dt(d,1),dt(d,2),dt(d,3),dt(d,4),b0,b1,b2,b3,b4)-el(w,dt(d,0),dt(d,1),dt(d,2),dt(d,3),dt(d,4),b0,b1,b2,b4,b3)
def elA(w:Nat,d:Nat,b0:Nat,b1:Nat,b2:Nat,b3:Nat,b4:Nat)->Real:
    return elD(w,d,b0,b1,b2,b3,b4)-elD(w,d,b1,b0,b2,b3,b4)-elD(w,d,b0,b2,b1,b3,b4)-elD(w,d,b2,b1,b0,b3,b4)+elD(w,d,b1,b2,b0,b3,b4)+elD(w,d,b2,b0,b1,b3,b4)
@table(3,2600,2600)
def DM(w:Nat,d:Nat,e:Nat)->Real:
    return elA(w,d,dt(e,0),dt(e,1),dt(e,2),dt(e,3),dt(e,4)) if e<=d else 0.0
@table(3,3,2600)
def DM1(w:Nat,b:Nat,d:Nat)->Real:
    return sum(co(b,e)*DM(w,max(d,e),min(d,e)) for e in range(2600))
@table(3,3,3)
def UM(w:Nat,a:Nat,b:Nat)->Real:
    return sum(co(a,d)*DM1(w,b,d) for d in range(2600))
@table(850,37)
def po(i:Nat,p:Nat)->Real:
    return sum(Oc(p,j)*ov(Pc(i),Pa(i),Px(i),Py(i),Pz(i),Pc(850+j),Pa(850+j),Px(850+j),Py(850+j),Pz(850+j)) for j in range(126))
@table(15,37)
def fo(k:Nat,p:Nat)->Real:
    return sum(Fc(k,i)*po(i,p) for i in range(850))
@table(2,37)
def cvo(a:Nat,p:Nat)->Real:
    return sum(Cc(a,i)*po(i,p) for i in range(26))
def zd2(p:Nat,q:Nat)->Real:
    return cvo(0,p)*cvo(1,q)-cvo(0,q)*cvo(1,p)
def zd(k:Nat,d:Nat)->Real:
    return (fo(k,dt(d,0))*zd2(dt(d,1),dt(d,2))-fo(k,dt(d,1))*zd2(dt(d,0),dt(d,2))+fo(k,dt(d,2))*zd2(dt(d,0),dt(d,1)))*zd2(dt(d,3),dt(d,4))
@table(15,3)
def ZT(k:Nat,a:Nat)->Real:
    return sum(co(a,d)*zd(k,d) for d in range(2600))
@table(4,15,15)
def fM(i:Nat,k:Nat,l:Nat)->Real:
    return 12*(Lz(k,l) if i==0 else dl(k,l)*(1.0 if k<8 else 0.0) if i==1 else Nl(k,l) if i==2 else 0.0)
def fb(b:Nat,i:Nat,w:Nat)->Real:
    return dl(i,0)*(feg(b+1)-rho())+dl(i,2) if w==0 else dl(i,1)-dl(i,0) if w==1 else dl(i,0)+dl(i,3)
@table(60,3,3,3)
def fT(b:Nat,w:Nat,a:Nat,c:Nat)->Real:
    return 12*UM(w,a,c)-dl(w,2)*feg(b)*(12*UM(0,a,c))
@table(60,4,15,24)
def fZ(b:Nat,i:Nat,k:Nat,p:Nat)->Real:
    return dl(k,p)+sum(ZT(k,a)*fC(b,i,a,p) for a in range(3))
@table(60,4,24,24)
def fR(b:Nat,i:Nat,p:Nat,q:Nat)->Real:
    return sum(fZ(b,i,k,p)*sum(fM(i,k,l)*fZ(b,i,l,q) for l in range(15)) for k in range(15))-sum(fb(b,i,w)*(2*sum(fC(b,i,a,p)*dl(15+3*w+a,q) for a in range(3))+sum(fC(b,i,k,p)*sum(fT(b,w,k,l)*fC(b,i,l,q) for l in range(3)) for k in range(3))) for w in range(3))
def fP(p:Nat,q:Nat)->Real:
    return 1000000*sum(dl(15+3*2+a,p)*dl(15+3*2+a,q) for a in range(3))
def fU(b:Nat,c:Nat,p:Nat,q:Nat)->Real:
    return sum(sum(fw(b,c,i,r,p//24)*fR(b,i,p%24,q%24)*fw(b,c,i,r,q//24) for r in range(2)) for i in range(4))+fP(p,q)+1000000*(dl(39,p)*dl(39,q))
def fk(b:Nat,c:Nat,w:Nat,s:Nat,t:Nat)->Real:
    return sum(sum(fb(b,i,w)*fw(b,c,i,r,s)*fw(b,c,i,r,t) for r in range(2)) for i in range(4))
assert all(all(psd(48,lambda p,q:fU(b,c,p,q)) and fk(b,c,1,0,1)<0 and fk(b,c,1,1,1)<0 and fk(b,c,0,1,1)<0 and 0<fk(b,c,2,1,1) and all(2*(fk(b,c,0,0,0)+fk(b,c,1,0,0)*fgv(b,c//2+s))*fk(b,c,2,1,1)<fhi()*fk(b,c,1,0,1)**2 for s in range(2)) for c in range(40)) for b in range(60))
assert 0<fhi() and all(fgv(b,0)<0 and 5<fgv(b,20) and all(fk(b,2*u,0,0,1)+fk(b,2*u,1,0,1)*fgv(b,u)<0 and 0<fk(b,2*u+1,0,0,1)+fk(b,2*u+1,1,0,1)*fgv(b,u+1) for u in range(20)) for b in range(60))
@table(60,30,3,24)
def fD(b:Nat,u:Nat,a:Nat,p:Nat)->Real:
    return sum(fq(b,a,c)*(dl(18+c,p)-fvm(b,u)*dl(15+c,p)) for c in range(3))
def fL(b:Nat,u:Nat,v:Real,p:Nat,q:Nat)->Real:
    return 2*sum(fD(b,u,a,p)*dl(15+3*1+a,q) for a in range(3))-2*v*sum(fD(b,u,a,p)*dl(15+3*0+a,q) for a in range(3))-sum(fD(b,u,k,p)*sum(fT(b,2,k,l)*fD(b,u,l,q) for l in range(3)) for k in range(3))+sum(fm(b,u,i)**2*fR(b,i,p,q) for i in range(3))+fP(p,q)
assert all(fv(b,0)<0 and 5<fv(b,30) and all(all(psd(24,lambda p,q:fL(b,u,fv(b,u+s),p,q)) and flo()<=-2*sum(fm(b,u,i)**2*(fb(b,i,0)+fb(b,i,1)*fv(b,u+s)) for i in range(3)) for s in range(2)) for u in range(30)) for b in range(60))
assert 0<UM(0,0,0) and UM(2,0,0)<feg(60)*UM(0,0,0) and feg(0)<rho() and psd(15,lambda k,l:fM(0,k,l)+fM(1,k,l)+(rho()-feg(0))*fM(2,k,l))
assert 0.02345<=flo() and fhi()<0.1844
```

## Proof

Comments that start with `-->` or `/->` are Lean's own output: what is new in the first goal and its hypotheses before the next tactic, apart from very long entries. In them, … is a subterm that hasn't changed since that goal or hypothesis was last shown.

```lean
-- An
set_option maxRecDepth 10000 set_option maxHeartbeats 800000 noncomputable section namespace Q open MeasureTheory Real Finset Filter Topology
def HI {α} [MeasureSpace α] (f : α → ℝ) (v : ℝ) : Prop := Integrable f ∧ ∫ x, f x = v
section
variable {α : Type*} [MeasureSpace α] {f g : α → ℝ} {u v : ℝ}
lemma HI.add (h : HI f u) (k : HI g v) : HI (fun x => f x + g x) (u+v) := ⟨h.1.add k.1, by rw [integral_add h.1 k.1, h.2, k.2]⟩
lemma HI.sub (h : HI f u) (k : HI g v) : HI (fun x => f x - g x) (u-v) := ⟨h.1.sub k.1, by rw [integral_sub h.1 k.1, h.2, k.2]⟩
lemma HI.mul (h : HI f u) (c : ℝ) : HI (fun x => c * f x) (c*u) := ⟨h.1.const_mul c, by rw [integral_const_mul, h.2]⟩
lemma HI.cg (h : HI f u) (a : ∀ x, f x = g x) (b : u = v) : HI g v := by rwa [← funext a, ← b]
lemma HI.zero : HI (fun _ : α => 0) 0 := by simp [HI]
lemma HI.of (h : Integrable f) : HI f (∫ x, f x) := ⟨h, rfl⟩
lemma HI.sum {ι} (s : Finset ι) {f : ι → α → ℝ} {u : ι → ℝ} (h : ∀ i, HI (f i) (u i)) : HI (fun x => ∑ i ∈ s, f i x) (∑ i ∈ s, u i) := …  -- left out, as it's much like another proof
lemma HI.le (h : HI f u) (k : HI g v) (a : ∀ x, f x ≤ g x) : u ≤ v := by rw [← h.2, ← k.2]; exact integral_mono h.1 k.1 a
lemma HI.eq (h : HI f u) (k : HI g v) (a : ∀ x, f x = g x) : u = v := by rw [← h.2, ← k.2, funext a]
lemma HI.nn (k : HI g v) (a : ∀ x, 0 ≤ g x) : 0 ≤ v := HI.zero.le k a
lemma bmul (h : Integrable f) (m : Measurable g) (C : ℝ) (b : ∀ x, |g x| ≤ C) : Integrable fun x => g x * f x :=
  h.bdd_mul m.aestronglyMeasurable (ae_of_all _ b)
end
section
variable {E : Type*} [NormedAddCommGroup E] [NormedSpace ℝ E] {f g : E → ℝ}
def Dv (v : E) (f : E → ℝ) (x : E) : ℝ := fderiv ℝ f x v
lemma Dv_add (hf : Differentiable ℝ f) (hg : Differentiable ℝ g) (v) : Dv v (f+g) = Dv v f + Dv v g := by
  ext x; simp [Dv, fderiv_add (hf x) (hg x)]
lemma Dv_smul (hf : Differentiable ℝ f) (c : ℝ) (v) : Dv v (c • f) = c • Dv v f := by
  ext x; simp [Dv, fderiv_const_smul (hf x)]
@[simp] lemma Dv_zero (v : E) : Dv v 0 = 0 := by ext x; simp [Dv]
lemma Dv_line (hf : Differentiable ℝ f) {v x d} (h : HasDerivAt (fun t : ℝ => f (x + t • v)) d 0) : Dv v f x = d :=
  ((hf x).hasFDerivAt.hasLineDerivAt v).unique h
lemma line_Dv (hf : Differentiable ℝ f) (v x) : HasDerivAt (fun t : ℝ => f (x + t • v)) (Dv v f x) 0 :=
  ((hf x).hasFDerivAt.hasLineDerivAt v)
variable [FiniteDimensional ℝ E] [MeasureSpace E] [BorelSpace E] [Measure.IsAddHaarMeasure (volume : Measure E)]
variable (E) in
def H1 : Submodule ℝ (E → ℝ) where
  carrier := {f | Differentiable ℝ f ∧ MemLp f 2 volume ∧ ∀ v, MemLp (Dv v f) 2 volume}
  add_mem' a b := ⟨a.1.add b.1, a.2.1.add b.2.1, fun v => by rw [Dv_add a.1 b.1]; /-> ⊢ MemLp (Dv v a✝ + Dv v b✝) 2 volume -/ exact (a.2.2 v).add (b.2.2 v)⟩
  zero_mem' := ⟨differentiable_const _, by simp, by simp⟩
  smul_mem' c f a := ⟨a.1.const_smul c, a.2.1.const_smul c, fun v => by rw [Dv_smul a.1]; /-> ⊢ MemLp (c • Dv v f) 2 volume -/ exact (a.2.2 v).const_smul c⟩
lemma hardy0 (hf : f ∈ H1 E) (v : E) (F : E → ℝ) (dF : Differentiable ℝ F) (C C' : ℝ) (b : ∀ x, |F x| ≤ C) (b' : ∀ x, |Dv v F x| ≤ C') :
    ∃ u, HI (fun x => (2*Dv v F x - F x^2) * (f x * f x)) u ∧ u ≤ 4 * ∫ x, Dv v f x * Dv v f x := by
  have i0 : Integrable fun x => f x * f x := hf.2.1.integrable_mul hf.2.1
  have i1 : Integrable fun x => 2*(f x * Dv v f x) := (hf.2.1.integrable_mul (hf.2.2 v)).const_mul 2
  have i2 : Integrable fun x => Dv v f x * Dv v f x := (hf.2.2 v).integrable_mul (hf.2.2 v)
  have m := dF.continuous.measurable
  --> m : Measurable F
  have j0 := bmul i0 m C b
  --> j0 : Integrable (fun x => F x * (f x * f x)) volume
  have j1 := bmul i1 m C b
  --> j1 : Integrable (fun x => F x * (2 * (f x * Dv v f x))) volume
  have j2 := bmul (g := Dv v F) i0 (measurable_fderiv_apply_const ℝ F v) C' b'
  --> j2 : Integrable (fun x => Dv v F x * (f x * f x)) volume
  have e (x) : fderiv ℝ (fun x => f x * f x) x v = 2*(f x * Dv v f x) := by
    rw [fderiv_fun_mul (hf.1 x) (hf.1 x)]; simp [Dv]; /-> ⊢ f x * (fderiv ℝ f x) v + f x * (fderiv ℝ f x) v = 2 * (f x * (fderiv ℝ f x) v) -/ ring
  have := integral_mul_fderiv_eq_neg_fderiv_mul_of_integrable (μ := volume) (f := F) (g := fun x => f x * f x) (v := v) j2 (by simpa only [e] using j1) j0 (fun x _ => dF x) (fun x _ => (hf.1.mul hf.1) x)
  --> this : ∫ (x : E), F x * (fderiv ℝ (fun x => f x * f x) x) v = -∫ (x : E), (fderiv ℝ F x) v * (f x * f x)
  simp only [e] at this
  --> this : ∫ (x : E), F x * (2 * (f x * Dv v f x)) = -∫ (x : E), (fderiv ℝ F x) v * (f x * f x)
  have k := ((HI.of j2).mul 2).sub (HI.of (bmul j0 m C b))
  --> k : HI (fun x => 2 * (Dv v F x * (f x * f x)) - F x * (F x * (f x * f x))) ((2 * ∫ (x : E), Dv v F x * (f x * f x)) - ∫ (x : E), F x * (F x * (f x * f x)))
  refine ⟨_, k.cg (fun x => by ring) rfl, ?_⟩
  --> ⊢ (2 * ∫ (x : E), Dv v F x * (f x * f x)) - ∫ (x : E), F x * (F x * (f x * f x)) ≤ 4 * ∫ (x : E), Dv v f x * Dv v f x
  have l := ((((HI.of i2).mul 4).add ((HI.of j1).mul 2)).add (HI.of (bmul j0 m C b))).nn fun x => by nlinarith [sq_nonneg (2*Dv v f x + F x * f x)]
  --> l : 0 ≤ ((4 * ∫ (x : E), Dv v f x * Dv v f x) + 2 * ∫ (x : E), F x * (2 * (f x * Dv v f x))) + ∫ (x : E), F x * (F x * (f x * f x))
  simp only [Dv] at *; linarith
lemma hardy1 (hf : f ∈ H1 E) (u : Fin 3 → E → ℝ) (e : Fin 3 → E) (du : ∀ k, Differentiable ℝ (u k))
    (hu : ∀ j k x (t : ℝ), u j (x + t • e k) = u j x + t * if j = k then 1 else 0) {ε : ℝ} (he : 0 < ε) :
    ∃ w, HI (fun x => ((∑ k, u k x^2) + ε)⁻¹ * (f x * f x)) w ∧ w ≤ 4 * ∑ k, ∫ x, Dv (e k) f x * Dv (e k) f x := by
  let q x := (∑ k, u k x^2) + ε
  have q0 x : 0 < q x := by positivity
  have q1 k x : u k x^2 + ε ≤ q x := by have := single_le_sum (f := fun k => u k x^2) (fun k _ => sq_nonneg _) (mem_univ k); simp only [q]; /-> this : u k x ^ 2 ≤ ∑ x_1, u x_1 x ^ 2  ⊢ u k x ^ 2 + ε ≤ ∑ k, u k x ^ 2 + ε -/ linarith
  have q2 x : (q x)⁻¹ ≤ ε⁻¹ := inv_anti₀ he (by nlinarith [q1 0 x])
  have dq : Differentiable ℝ q := by fun_prop
  have dF k : Differentiable ℝ fun x => u k x / q x := by simp only [div_eq_mul_inv]; /-> ⊢ Differentiable ℝ fun x => u k x * (q x)⁻¹ -/ exact (du k).mul (dq.inv fun x => (q0 x).ne')
  have d k x : Dv (e k) (fun x => u k x / q x) x = (q x - 2*u k x^2)/q x^2 := by
    apply Dv_line (dF k); simp only [q]; conv in (_ / _) => rw [hu]; enter [2,1,2,j]; rw [hu]
    --> ⊢ HasDerivAt (fun t => (u k x + t * if k = k then 1 else 0) / (∑ j, (u j x + t * if j = k then 1 else 0) ^ 2 + ε)) ((∑ k, u k x ^ 2 + ε - 2 * u k x ^ 2) / (∑ k, u k x ^ 2 + ε) ^ 2) 0
    have a j := ((hasDerivAt_id' (0:ℝ)).mul_const (if j = k then (1:ℝ) else 0)).const_add (u j x)
    --> a : ∀ (j : Fin 3), HasDerivAt (fun x_1 => u j x + x_1 * if j = k then 1 else 0) (1 * if j = k then 1 else 0) 0
    refine ((a k).fun_div ((HasDerivAt.fun_sum (u := univ) fun j _ => (a j).fun_pow 2).add_const ε) (by positivity)).congr_deriv ?_
    --> ⊢ ((1 * if k = k then 1 else 0) * (∑ i, (u i x + 0 * if i = k then 1 else 0) ^ 2 + ε) - (u k x + 0 * if k = k then 1 else 0) * ∑ i, ↑2 * (u i x + 0 * if i = k then 1 else 0) ^ (2 - 1) * (1 * if i = k then 1 else 0)) / (∑ i, (u i x + 0 * if i = k then 1 else 0) ^ 2 + ε) ^ 2 = … / (∑ k, u k x ^ 2 + ε) ^ 2
    simp; /-> ⊢ (∑ x_1, u x_1 x ^ 2 + ε - u k x * (2 * u k x)) / (∑ x_1, u x_1 x ^ 2 + ε) ^ 2 = … -/ ring
  have := fun k => hardy0 hf (e k) _ (dF k) (1+ε⁻¹) ε⁻¹ (fun x => by
    --> k : Fin 3;  x : E  ⊢ |u k x / q x| ≤ 1 + ε⁻¹
    have := q0 x
    --> this : 0 < q x
    rw [abs_div, abs_of_pos this]
    --> ⊢ |u k x| / q x ≤ 1 + ε⁻¹
    refine le_trans (b := 1+(q x)⁻¹) ?_ (by linarith [q2 x])
    --> ⊢ |u k x| / q x ≤ 1 + (q x)⁻¹
    field_simp; nlinarith [q1 k x, sq_abs (u k x), sq_nonneg (|u k x|-1)]) (fun x => by
    --> k : Fin 3;  x : E  ⊢ |Dv (e k) (fun x => u k x / q x) x| ≤ ε⁻¹
    have := q0 x
    --> this : 0 < q x
    refine le_trans ?_ (q2 x)
    --> ⊢ |Dv (e k) (fun x => u k x / q x) x| ≤ (q x)⁻¹
    rw [d, abs_div, abs_of_pos (pow_pos this 2)]; field_simp
    --> ⊢ |q x - 2 * u k x ^ 2| ≤ q x
    rw [abs_le]; /-> ⊢ -q x ≤ q x - 2 * u k x ^ 2 ∧ q x - 2 * u k x ^ 2 ≤ q x -/ constructor <;> nlinarith [q1 k x])
  --> this : ∀ (k : Fin 3), ∃ u_1, HI (fun x => (2 * Dv (e k) (fun x => u k x / q x) x - (u k x / q x) ^ 2) * (f x * f x)) u_1 ∧ u_1 ≤ 4 * ∫ (x : E), Dv (e k) f x * Dv (e k) f x
  choose w h1 h2 using this
  --> w : Fin 3 → ℝ
  --> h1 : ∀ (k : Fin 3), HI (fun x => (2 * Dv (e k) (fun x => u k x / q x) x - (u k x / q x) ^ 2) * (f x * f x)) (w k)
  --> h2 : ∀ (k : Fin 3), w k ≤ 4 * ∫ (x : E), Dv (e k) f x * Dv (e k) f x
  have i := HI.of (bmul (g := fun x => (q x)⁻¹) (hf.2.1.integrable_mul hf.2.1) dq.continuous.measurable.inv ε⁻¹ fun x => by rw [abs_of_pos (inv_pos.2 (q0 x))]; /-> x : E  ⊢ (q x)⁻¹ ≤ ε⁻¹ -/ exact q2 x)
  --> i : HI (fun x => (q x)⁻¹ * (f * f) x) (∫ (x : E), (q x)⁻¹ * (f * f) x)
  refine ⟨_, i, (i.le (HI.sum univ h1) fun x => ?_).trans (by rw [mul_sum]; /-> ⊢ ∑ i, w i ≤ ∑ i, 4 * ∫ (x : E), Dv (e i) f x * Dv (e i) f x -/ exact sum_le_sum fun k _ => h2 k)⟩
  --> x : E
  --> ⊢ (q x)⁻¹ * (f * f) x ≤ ∑ i, (2 * Dv (e i) (fun x => u i x / q x) x - (u i x / q x) ^ 2) * (f x * f x)
  rw [← sum_mul]; refine mul_le_mul_of_nonneg_right ?_ (mul_self_nonneg _)
  --> ⊢ (q x)⁻¹ ≤ ∑ i, (2 * Dv (e i) (fun x => u i x / q x) x - (u i x / q x) ^ 2)
  have := q0 x
  --> this : 0 < q x
  simp only [d, Fin.sum_univ_three]; field_simp; simp only [q, Fin.sum_univ_three]; /-> ⊢ u 0 x ^ 2 + u 1 x ^ 2 + u 2 x ^ 2 + ε ≤ 2 * (u 0 x ^ 2 + u 1 x ^ 2 + u 2 x ^ 2 + ε - 2 * u 0 x ^ 2) - u 0 x ^ 2 + (2 * (u 0 x ^ 2 + u 1 x ^ 2 + u 2 x ^ 2 + ε - 2 * u 1 x ^ 2) - u 1 x ^ 2) + (2 * (u 0 x ^ 2 + u 1 x ^ 2 + u 2 x ^ 2 + ε - 2 * u 2 x ^ 2) - u 2 x ^ 2) -/ linarith
lemma hardy (hf : f ∈ H1 E) (u : Fin 3 → E → ℝ) (e : Fin 3 → E) (du : ∀ k, Differentiable ℝ (u k))
    (hu : ∀ j k x (t : ℝ), u j (x + t • e k) = u j x + t * if j = k then 1 else 0) :
    ∃ w, HI (fun x => (∑ k, u k x^2)⁻¹ * (f x * f x)) w ∧ w ≤ 4 * ∑ k, ∫ x, Dv (e k) f x * Dv (e k) f x := by
  choose w h1 h2 using fun n : ℕ => hardy1 hf u e du hu (ε := 1/(n+1)) (by positivity)
  --> w : ℕ → ℝ;  h1 : ∀ (n : ℕ), HI (fun x => (∑ k, u k x ^ 2 + 1 / (↑n + 1))⁻¹ * (f x * f x)) (w n)
  --> h2 : ∀ (n : ℕ), w n ≤ 4 * ∑ k, ∫ (x : E), Dv (e k) f x * Dv (e k) f x
  generalize 4 * ∑ k, ∫ x, Dv (e k) f x * Dv (e k) f x = B at *
  --> B : ℝ;  h2 : ∀ (n : ℕ), w n ≤ B  ⊢ ∃ w, HI (fun x => (∑ k, u k x ^ 2)⁻¹ * (f x * f x)) w ∧ w ≤ B
  simp only [← sq] at *
  --> h1 : ∀ (n : ℕ), HI (fun x => (∑ k, u k x ^ 2 + 1 / (↑n + 1))⁻¹ * f x ^ 2) (w n)
  --> ⊢ ∃ w, HI (fun x => (∑ k, u k x ^ 2)⁻¹ * f x ^ 2) w ∧ w ≤ B
  have mu k := (du k).continuous.measurable
  --> mu : ∀ (k : Fin 3), Measurable (u k)
  have mf := hf.1.continuous.measurable
  --> mf : Measurable f
  have B0 : 0 ≤ B := ((h1 0).nn fun x => by positivity).trans (h2 0)
  have : ∫⁻ x, ENNReal.ofReal ((∑ k, u k x^2)⁻¹ * f x^2) ≤ ENNReal.ofReal B := by
    refine le_trans (lintegral_mono fun x => ?_) ((lintegral_liminf_le (u := atTop) (f := fun (n:ℕ) x => ENNReal.ofReal (((∑ k, u k x^2) + 1/(n+1))⁻¹ * f x^2)) (fun n => by fun_prop)).trans ?_)
    --> x : E  ⊢ … ≤ liminf (fun i => ENNReal.ofReal ((∑ k, u k x ^ 2 + 1 / (↑i + 1))⁻¹ * f x ^ 2)) atTop
    · by_cases z : ∑ k, u k x^2 = 0
      --> z : ∑ k, u k x ^ 2 = 0
      · simp [z]
      --> z : ¬∑ k, u k x ^ 2 = 0
      rw [(ENNReal.tendsto_ofReal (((tendsto_one_div_add_atTop_nhds_zero_nat.const_add (∑ k, u k x^2)).inv₀ (by simpa using z)).mul_const (f x^2))).liminf_eq]; /-> ⊢ ENNReal.ofReal ((∑ k, u k x ^ 2)⁻¹ * f x ^ 2) ≤ ENNReal.ofReal ((∑ k, u k x ^ 2 + 0)⁻¹ * f x ^ 2) -/ simp
    --> ⊢ liminf (fun i => ∫⁻ (a : E), ENNReal.ofReal ((∑ k, u k a ^ 2 + 1 / (↑i + 1))⁻¹ * f a ^ 2)) atTop ≤ ENNReal.ofReal B
    · refine liminf_le_of_frequently_le' (Frequently.of_forall fun n => ?_)
      --> n : ℕ  ⊢ ∫⁻ (a : E), ENNReal.ofReal ((∑ k, u k a ^ 2 + 1 / (↑n + 1))⁻¹ * f a ^ 2) ≤ ENNReal.ofReal B
      rw [← ofReal_integral_eq_lintegral_ofReal (h1 n).1 (ae_of_all _ fun x => by positivity), (h1 n).2]
      --> ⊢ ENNReal.ofReal (w n) ≤ ENNReal.ofReal B
      exact ENNReal.ofReal_le_ofReal (h2 n)
  have nn : 0 ≤ᵐ[volume] fun x => (∑ k, u k x^2)⁻¹ * f x^2 := ae_of_all _ fun x => by positivity
  have i : Integrable fun x => (∑ k, u k x^2)⁻¹ * f x^2 := ⟨Measurable.aestronglyMeasurable (by fun_prop), (hasFiniteIntegral_iff_ofReal nn).2 (this.trans_lt (by simp))⟩
  refine ⟨_, HI.of i, ?_⟩
  --> ⊢ ∫ (x : E), (∑ k, u k x ^ 2)⁻¹ * f x ^ 2 ≤ B
  rwa [← ofReal_integral_eq_lintegral_ofReal i nn, ENNReal.ofReal_le_ofReal_iff B0] at this
end

end Q end
-- Ga
set_option maxRecDepth 10000 set_option maxHeartbeats 800000 noncomputable section namespace Q open MeasureTheory Real Finset Filter Topology
structure Ga where
  (c a x y z : ℝ)
  pos : 0 < a
def vol (p : ℝ) := π/p*√(π/p)
def dd (g h : Ga) := (g.x-h.x)^2+(g.y-h.y)^2+(g.z-h.z)^2
def mid (a b x y : ℝ) := (a*x+b*y)/(a+b)
def Ga.mul (g h : Ga) : Ga := ⟨g.c*h.c*exp (-(g.a*h.a/(g.a+h.a))*dd g h), g.a+h.a, mid g.a h.a g.x h.x, mid g.a h.a g.y h.y, mid g.a h.a g.z h.z, add_pos g.pos h.pos⟩
def ov (g h : Ga) := (g.mul h).c*vol (g.a+h.a)
def kin (g h : Ga) := ov g h*(g.a*h.a/(g.a+h.a))*(3-2*(g.a*h.a/(g.a+h.a))*dd g h)
lemma bz_eq (x : ℝ) : Numerics.bz x = Numerics.boys 0 x := by
  unfold Numerics.bz; split_ifs with h; /-> h : x < 123e-15  ⊢ Numerics.boys 0 x = Numerics.boys 0 x -/ rfl
  --> h : ¬x < 123e-15  ⊢ √(π / x) * Numerics.erf √x / 2 = Numerics.boys 0 x
  have hd : 0 < x := lt_of_lt_of_le (by norm_num) (not_lt.1 h)
  unfold Numerics.erf Numerics.boys
  have := intervalIntegral.mul_integral_comp_mul_left (a := 0) (b := 1) (c := √x) (f := fun t => Real.exp (-t^2))
  --> this : √x * ∫ (x_1 : ℝ) in 0..1, rexp (-(√x * x_1) ^ 2) = ∫ (x : ℝ) in √x * 0..√x * 1, rexp (-x ^ 2)
  simp only [mul_zero, mul_one, mul_pow, sq_sqrt hd.le] at this
  --> this : √x * ∫ (x_1 : ℝ) in 0..1, rexp (-(x * x_1 ^ 2)) = ∫ (x : ℝ) in 0..√x, rexp (-x ^ 2)
  rw [← this, sqrt_div pi_pos.le]
  --> ⊢ √π / √x * (2 / √π * (√x * ∫ (x_1 : ℝ) in 0..1, rexp (-(x * x_1 ^ 2)))) / 2 = …
  simp only [mul_zero, pow_zero, one_mul, neg_mul]
  --> ⊢ … = ∫ (t : ℝ) in 0..1, rexp (-(x * t ^ 2))
  generalize (∫ t in (0:ℝ)..1, Real.exp (-(x*t^2))) = A
  --> A : ℝ  ⊢ √π / √x * (2 / √π * (√x * A)) / 2 = A
  have := sqrt_pos.2 hd
  --> this : 0 < √x
  have := sqrt_pos.2 pi_pos
  --> this : 0 < √π
  field_simp
lemma potE_eq (m d : ℝ) : Numerics.potE m d = Numerics.pot m d := by
  unfold Numerics.potE; split_ifs with h; /-> h : d < 123e-15  ⊢ Numerics.pot m d = Numerics.pot m d -/ rfl
  --> h : ¬d < 123e-15  ⊢ Numerics.erf √(m * d) / √d = Numerics.pot m d
  have hd : 0 < d := lt_of_lt_of_le (by norm_num) (not_lt.1 h)
  rw [Numerics.pot, bz_eq]; unfold Numerics.erf Numerics.boys
  rcases le_total m 0 with l | l
  --> l : m ≤ 0
  · rw [sqrt_eq_zero_of_nonpos (mul_nonpos_of_nonpos_of_nonneg l hd.le), sqrt_eq_zero_of_nonpos (div_nonpos_of_nonpos_of_nonneg l pi_pos.le)]; simp
  --> l : 0 ≤ m
  have := intervalIntegral.mul_integral_comp_mul_left (a := 0) (b := 1) (c := √(m*d)) (f := fun t => Real.exp (-t^2))
  --> this : √(m * d) * ∫ (x : ℝ) in 0..1, rexp (-(√(m * d) * x) ^ 2) = ∫ (x : ℝ) in √(m * d) * 0..√(m * d) * 1, rexp (-x ^ 2)
  simp only [mul_zero, mul_one, mul_pow, sq_sqrt (mul_nonneg l hd.le)] at this
  --> this : √(m * d) * ∫ (x : ℝ) in 0..1, rexp (-(m * d * x ^ 2)) = ∫ (x : ℝ) in 0..√(m * d), rexp (-x ^ 2)
  rw [← this, sqrt_mul l, sqrt_div l]
  --> ⊢ 2 / √π * (√m * √d * ∫ (x : ℝ) in 0..1, rexp (-(m * d * x ^ 2))) / √d = 2 * (√m / √π) * …
  simp only [mul_zero, pow_zero, one_mul, neg_mul]
  --> ⊢ … = 2 * (√m / √π) * ∫ (t : ℝ) in 0..1, rexp (-(m * d * t ^ 2))
  generalize (∫ x in (0:ℝ)..1, Real.exp (-(m*d*x^2))) = A
  --> A : ℝ  ⊢ 2 / √π * (√m * √d * A) / √d = 2 * (√m / √π) * A
  have := sqrt_pos.2 hd
  --> this : 0 < √d
  field_simp
def pot (m d : ℝ) := 2*√(m/π)*Numerics.bz (m*d)
def rad (m d : ℝ) := ((2*(m*d)+1)*Numerics.bz (m*d)+exp (-(m*d)))/√(π*m)
def cou (g h : Ga) := g.c*h.c*vol g.a*vol h.a*pot (g.a*h.a/(g.a+h.a)) (dd g h)
def ri0 (u c d : ℝ) := exp (-(u*c/(u+c))*d)*vol (u+c)*rad (u+c) ((u/(u+c))^2*d)
def ri (g h : Ga) (c : ℝ) := g.c*h.c*vol (g.a+h.a)*ri0 (g.a*h.a/(g.a+h.a)) c (dd g h)
def Ga.q (g : Ga) (r : Space) := (r 0-g.x)^2+(r 1-g.y)^2+(r 2-g.z)^2
def Ga.f (g : Ga) (r : Space) := g.c*exp (-g.a*g.q r)
lemma Ga.q0 (g : Ga) (r) : 0 ≤ g.q r := by unfold Ga.q; /-> ⊢ 0 ≤ (r.ofLp 0 - g.x) ^ 2 + (r.ofLp 1 - g.y) ^ 2 + (r.ofLp 2 - g.z) ^ 2 -/ positivity
@[fun_prop] lemma Ga.qc (g : Ga) : Continuous g.q := by unfold Ga.q; /-> ⊢ Continuous fun r => (r.ofLp 0 - g.x) ^ 2 + (r.ofLp 1 - g.y) ^ 2 + (r.ofLp 2 - g.z) ^ 2 -/ fun_prop
@[fun_prop] lemma Ga.fc (g : Ga) : Continuous g.f := by unfold Ga.f; /-> ⊢ Continuous fun r => g.c * rexp (-g.a * g.q r) -/ fun_prop
lemma vol_pos {a} (h : 0 < a) : 0 < vol a := by unfold vol; positivity
lemma vol_eq {a} (h : 0 < a) : vol a = √(π/a)^3 := by rw [pow_succ, sq_sqrt (by positivity)]; rfl
lemma Ga.mul_f (g h : Ga) (r) : (g.mul h).f r = g.f r * h.f r := by
  have := add_pos g.pos h.pos
  --> this : 0 < g.a + h.a
  simp only [Ga.f]; rw [mul_mul_mul_comm, ← exp_add]; simp only [Ga.mul]; rw [mul_assoc, ← exp_add]; congr 2
  --> ⊢ -(g.a * h.a / (g.a + h.a)) * dd g h + -(g.a + h.a) * { c := g.c * h.c * rexp (-(g.a * h.a / (g.a + h.a)) * dd g h), a := g.a + h.a, x := mid g.a h.a g.x h.x, y := mid g.a h.a g.y h.y, z := mid g.a h.a g.z h.z, pos := ⋯ }.q r = -g.a * g.q r + -h.a * h.q r
  simp only [Ga.q, dd, mid]; field_simp; /-> ⊢ -(g.a * h.a * ((g.x - h.x) ^ 2 + (g.y - h.y) ^ 2 + (g.z - h.z) ^ 2)) + -(((g.a + h.a) * r.ofLp 0 - (g.a * g.x + h.a * h.x)) ^ 2 + ((g.a + h.a) * r.ofLp 1 - (g.a * g.y + h.a * h.y)) ^ 2 + ((g.a + h.a) * r.ofLp 2 - (g.a * g.z + h.a * h.z)) ^ 2) = (g.a + h.a) * (-(g.a * ((r.ofLp 0 - g.x) ^ 2 + (r.ofLp 1 - g.y) ^ 2 + (r.ofLp 2 - g.z) ^ 2)) + -(h.a * ((r.ofLp 0 - h.x) ^ 2 + (r.ofLp 1 - h.y) ^ 2 + (r.ofLp 2 - h.z) ^ 2))) -/ ring
lemma mom1 {a : ℝ} (h : 0 < a) (X p q s : ℝ) : HI (fun x => (p+q*(x-X)+s*(x-X)^2)*exp (-a*(x-X)^2)) ((p+s/(2*a))*√(π/a)) := …  -- left out, as it's proved elsewhere
lemma HI3 {f g h : ℝ → ℝ} {u v w} (a : HI f u) (b : HI g v) (c : HI h w) : HI (fun r : Space => f (r 0)*g (r 1)*h (r 2)) (u*v*w) := …  -- left out, as it's proved elsewhere
lemma Ga.int (g : Ga) : HI g.f (g.c*vol g.a) := by
  have m X := mom1 g.pos X 1 0 0
  --> m : ∀ (X : ℝ), HI (fun x => (1 + 0 * (x - X) + 0 * (x - X) ^ 2) * rexp (-g.a * (x - X) ^ 2)) ((1 + 0 / (2 * g.a)) * √(π / g.a))
  exact ((HI3 (m g.x) (m g.y) (m g.z)).mul g.c).cg (fun r => by simp only [Ga.f, Ga.q, mul_add, exp_add]; ring) (by rw [vol_eq g.pos]; /-> ⊢ g.c * ((1 + 0 / (2 * g.a)) * √(π / g.a) * ((1 + 0 / (2 * g.a)) * √(π / g.a)) * ((1 + 0 / (2 * g.a)) * √(π / g.a))) = g.c * √(π / g.a) ^ 3 -/ ring)
lemma Ga.mom (g A B : Ga) : HI (fun r => g.f r*((r 0-A.x)*(r 0-B.x)+(r 1-A.y)*(r 1-B.y)+(r 2-A.z)*(r 2-B.z)))
    (g.c*vol g.a*(3/(2*g.a)+((g.x-A.x)*(g.x-B.x)+(g.y-A.y)*(g.y-B.y)+(g.z-A.z)*(g.z-B.z)))) := by
  have m X := mom1 g.pos X 1 0 0
  --> m : ∀ (X : ℝ), HI (fun x => (1 + 0 * (x - X) + 0 * (x - X) ^ 2) * rexp (-g.a * (x - X) ^ 2)) ((1 + 0 / (2 * g.a)) * √(π / g.a))
  have n (X A B : ℝ) := mom1 g.pos X ((X-A)*(X-B)) (2*X-A-B) 1
  --> n : ∀ (X A B : ℝ), HI (fun x => ((X - A) * (X - B) + (2 * X - A - B) * (x - X) + 1 * (x - X) ^ 2) * rexp (-g.a * (x - X) ^ 2)) (((X - A) * (X - B) + 1 / (2 * g.a)) * √(π / g.a))
  exact ((((HI3 (n g.x A.x B.x) (m g.y) (m g.z)).add (HI3 (m g.x) (n g.y A.y B.y) (m g.z))).add (HI3 (m g.x) (m g.y) (n g.z A.z B.z))).mul g.c).cg
    (fun r => by simp only [Ga.f, Ga.q, mul_add (-g.a), exp_add]; ring) (by rw [vol_eq g.pos]; ring)
lemma lap0 (w : Space → ℝ) (wc : Continuous w) (w0 : ∀ x, 0 ≤ w x) (N : Ga) {a : ℝ} (ha : 0 < a) (φ : ℝ → ℝ) (pc : Continuous φ)
    (h : ∀ t, 0 < t → HI (fun x => w x*exp (-N.q x*t^2)) (φ (t/√(a+t^2))*(a/√(a+t^2)^3))) :
    HI (fun x => (√(N.q x))⁻¹*w x) (2/√π*∫ u in (0:ℝ)..1, φ u) := by
  have F u := (pc.integral_hasStrictDerivAt 0 u).hasDerivAt
  --> F : ∀ (u : ℝ), HasDerivAt (fun u => ∫ (x : ℝ) in 0..u, φ x) (φ u) u
  have d (t : ℝ) (_ : t ∈ Set.Ici (0:ℝ)) : HasDerivAt (fun t => ∫ u in (0:ℝ)..t/√(a+t^2), φ u) (φ (t/√(a+t^2))*(a/√(a+t^2)^3)) t := by
    have p : 0 < a+t^2 := by positivity
    refine (F _).comp t (h := fun t => t/√(a+t^2)) (((hasDerivAt_id' t).fun_div (((hasDerivAt_pow 2 t).const_add a).sqrt p.ne') (by positivity)).congr_deriv ?_)
    --> ⊢ (1 * √(a + t ^ 2) - t * (↑2 * t ^ (2 - 1) / (2 * √(a + t ^ 2)))) / √(a + t ^ 2) ^ 2 = a / √(a + t ^ 2) ^ 3
    field_simp; rw [sq_sqrt p.le]; simp; /-> ⊢ (a + t ^ 2) * 2 - t * 2 * t = a * 2 -/ ring
  have l : Tendsto (fun t => t/√(a+t^2)) atTop (𝓝 1) := by
    have := ((((tendsto_inv_atTop_zero.pow 2).const_mul a).add_const 1).sqrt).inv₀ (by simp)
    --> this : Tendsto (fun x => (√(a * x⁻¹ ^ 2 + 1))⁻¹) atTop (𝓝 (√(a * 0 ^ 2 + 1))⁻¹)
    simp at this
    --> this : Tendsto (fun x => (√(a * (x ^ 2)⁻¹ + 1))⁻¹) atTop (𝓝 1)
    refine this.congr' ((eventually_gt_atTop 0).mono fun t ht => ?_)
    --> t : ℝ;  ht : 0 < t  ⊢ (√(a * (t ^ 2)⁻¹ + 1))⁻¹ = (fun t => t / √(a + t ^ 2)) t
    beta_reduce; /-> ⊢ (√(a * (t ^ 2)⁻¹ + 1))⁻¹ = t / √(a + t ^ 2) -/ rw [show a*(t^2)⁻¹+1 = (a+t^2)/t^2 by field_simp, sqrt_div (by positivity), sqrt_sq ht.le, inv_div]
  have l := (F 1).continuousAt.tendsto.comp l
  --> l : Tendsto ((fun u => ∫ (x : ℝ) in 0..u, φ x) ∘ fun t => t / √(a + t ^ 2)) atTop (𝓝 (∫ (x : ℝ) in 0..1, φ x))
  have nn (t) (ht : t ∈ Set.Ioi (0:ℝ)) := (h t ht).nn fun x => mul_nonneg (w0 x) (exp_pos _).le
  --> nn : ∀ t ∈ Set.Ioi 0, 0 ≤ φ (t / √(a + t ^ 2)) * (a / √(a + t ^ 2) ^ 3)
  have i := integrableOn_Ioi_deriv_of_nonneg' d nn l
  --> i : IntegrableOn (fun x => φ (x / √(a + x ^ 2)) * (a / √(a + x ^ 2) ^ 3)) (Set.Ioi 0) volume
  have v := integral_Ioi_of_hasDerivAt_of_nonneg' d nn l
  --> v : ∫ (x : ℝ) in Set.Ioi 0, φ (x / √(a + x ^ 2)) * (a / √(a + x ^ 2) ^ 3) = (∫ (x : ℝ) in 0..1, φ x) - ∫ (u : ℝ) in 0..0 / √(a + 0 ^ 2), φ u
  have I : Integrable (Function.uncurry fun (t : ℝ) x => w x*exp (-N.q x*t^2)) ((volume.restrict (Set.Ioi 0)).prod volume) := by
    rw [integrable_prod_iff (Continuous.aestronglyMeasurable (by fun_prop))]
    --> ⊢ (∀ᵐ (x : ℝ) ∂volume.restrict (Set.Ioi 0), Integrable (fun y => Function.uncurry (fun t x => w x * rexp (-N.q x * t ^ 2)) (x, y)) volume) ∧ Integrable (fun x => ∫ (y : Space), ‖Function.uncurry (fun t x => w x * rexp (-N.q x * t ^ 2)) (x, y)‖) (volume.restrict (Set.Ioi 0))
    refine ⟨ae_restrict_of_forall_mem measurableSet_Ioi fun t ht => (h t ht).1, i.congr_fun (fun t ht => ?_) measurableSet_Ioi⟩
    --> t : ℝ;  ht : t ∈ Set.Ioi 0
    --> ⊢ (fun x => φ (x / √(a + x ^ 2)) * (a / √(a + x ^ 2) ^ 3)) t = ∫ (y : Space), ‖Function.uncurry … (t, y)‖
    simp [← (h t ht).2, abs_of_nonneg (w0 _)]
  have k : HI (fun x => ∫ t in Set.Ioi (0:ℝ), w x*exp (-N.q x*t^2)) _ := ⟨I.integral_prod_right, (integral_integral_swap I).symm.trans ((setIntegral_congr_fun measurableSet_Ioi fun t ht => (h t ht).2).trans v)⟩
  --> k : HI (fun x => ∫ (t : ℝ) in Set.Ioi 0, w x * rexp (-N.q x * t ^ 2)) ((∫ (x : ℝ) in 0..1, φ x) - ∫ (u : ℝ) in 0..0 / √(a + 0 ^ 2), φ u)
  refine (k.mul (2/√π)).cg (fun x => ?_) (by simp)
  --> x : Space  ⊢ 2 / √π * ∫ (t : ℝ) in Set.Ioi 0, w x * rexp (-N.q x * t ^ 2) = (√(N.q x))⁻¹ * w x
  rw [integral_const_mul, integral_gaussian_Ioi, sqrt_div pi_pos.le]; /-> ⊢ 2 / √π * (w x * (√π / √(N.q x) / 2)) = (√(N.q x))⁻¹ * w x -/ field_simp
lemma lap1 (g N : Ga) (t : ℝ) (ht : 0 < t) : ov {g with c := 1} {N with c := 1, a := t^2, pos := by positivity}
    = √π^3/g.a*exp (-(g.a*dd g N)*(t/√(g.a+t^2))^2)*(g.a/√(g.a+t^2)^3) := by
  have := g.pos
  --> this : 0 < g.a
  have p : 0 < g.a+t^2 := by positivity
  simp only [ov, Ga.mul, dd, vol_eq p, div_pow, sq_sqrt p.le, sqrt_div pi_pos.le]; /-> ⊢ 1 * 1 * rexp (-(g.a * t ^ 2 / (g.a + t ^ 2)) * ((g.x - N.x) ^ 2 + (g.y - N.y) ^ 2 + (g.z - N.z) ^ 2)) * (√π ^ 3 / √(g.a + t ^ 2) ^ 3) = √π ^ 3 / g.a * rexp (-(g.a * ((g.x - N.x) ^ 2 + (g.y - N.y) ^ 2 + (g.z - N.z) ^ 2)) * (t ^ 2 / (g.a + t ^ 2))) * (g.a / √(g.a + t ^ 2) ^ 3) -/ field_simp
lemma Ga.nuc (g N : Ga) : HI (fun r => (√(N.q r))⁻¹*g.f r) (g.c*vol g.a*pot g.a (dd g N)) := by
  have := g.pos
  --> this : 0 < g.a
  refine ((lap0 (Ga.f {g with c := 1}) (Ga.fc _) (fun x => by simp only [Ga.f]; positivity) N g.pos (fun u => √π^3/g.a*exp (-(g.a*dd g N)*u^2)) (by fun_prop) fun t ht => ?_).mul g.c).cg (fun x => by simp only [Ga.f, Ga.q]; ring) ?_
  --> t : ℝ;  ht : 0 < t
  --> ⊢ HI (fun x => { c := 1, a := g.a, x := g.x, y := g.y, z := g.z, pos := ⋯ }.f x * rexp (-N.q x * t ^ 2)) (√π ^ 3 / g.a * rexp (-(g.a * dd g N) * (t / √(g.a + t ^ 2)) ^ 2) * (g.a / √(g.a + t ^ 2) ^ 3))
  · refine (Ga.int _).cg (fun x => ?_) (lap1 g N t ht)
    --> x : Space
    --> ⊢ (….mul { c := 1, a := t ^ 2, x := N.x, y := N.y, z := N.z, pos := ⋯ }).f x = { c := 1, a := g.a, x := g.x, y := g.y, z := g.z, pos := ⋯ }.f x * rexp (-N.q x * t ^ 2)
    rw [Ga.mul_f]; simp only [Ga.f, Ga.q]; /-> ⊢ 1 * rexp (-g.a * ((x.ofLp 0 - g.x) ^ 2 + (x.ofLp 1 - g.y) ^ 2 + (x.ofLp 2 - g.z) ^ 2)) * (1 * rexp (-t ^ 2 * ((x.ofLp 0 - N.x) ^ 2 + (x.ofLp 1 - N.y) ^ 2 + (x.ofLp 2 - N.z) ^ 2))) = 1 * rexp (-g.a * ((x.ofLp 0 - g.x) ^ 2 + (x.ofLp 1 - g.y) ^ 2 + (x.ofLp 2 - g.z) ^ 2)) * rexp (-((x.ofLp 0 - N.x) ^ 2 + (x.ofLp 1 - N.y) ^ 2 + (x.ofLp 2 - N.z) ^ 2) * t ^ 2) -/ ring_nf
  --> ⊢ g.c * (2 / √π * ∫ (u : ℝ) in 0..1, √π ^ 3 / g.a * rexp (-(g.a * dd g N) * u ^ 2)) = g.c * vol g.a * pot g.a (dd g N)
  · simp only [intervalIntegral.integral_const_mul, pot, bz_eq, Numerics.boys, vol_eq g.pos, sqrt_div pi_pos.le, sqrt_div g.pos.le, mul_zero, pow_zero, one_mul]
    --> ⊢ g.c * (2 / √π * (√π ^ 3 / g.a * ∫ (x : ℝ) in 0..1, rexp (-(g.a * dd g N) * x ^ 2))) = g.c * (√π / √g.a) ^ 3 * (2 * (√g.a / √π) * ∫ (x : ℝ) in 0..1, rexp (-(g.a * dd g N) * x ^ 2))
    generalize (∫ u in (0:ℝ)..1, _ : ℝ) = I
    --> I : ℝ  ⊢ g.c * (2 / √π * (√π ^ 3 / g.a * I)) = g.c * (√π / √g.a) ^ 3 * (2 * (√g.a / √π) * I)
    field_simp; rw [sq_sqrt this.le]; /-> ⊢ g.c * I * g.a = g.c * g.a * I -/ try ring
lemma Ga.rnu (g N : Ga) : HI (fun r => √(N.q r)*g.f r) (g.c*vol g.a*rad g.a (dd g N)) := by
  have := g.pos
  --> this : 0 < g.a
  refine ((lap0 (fun x => N.q x*Ga.f {g with c := 1} x) (by fun_prop) (fun x => by simp only [Ga.f, Ga.q]; positivity) N g.pos
    (fun u => √π^3/(2*g.a^2)*((3*(1-u^2)+2*(g.a*dd g N)*(1-u^2)^2)*exp (-(g.a*dd g N)*u^2))) (by fun_prop) fun t ht => ?_).mul g.c).cg (fun x => ?_) ?_
  --> t : ℝ;  ht : 0 < t
  --> ⊢ HI (fun x => N.q x * { c := 1, a := g.a, x := g.x, y := g.y, z := g.z, pos := ⋯ }.f x * rexp (-N.q x * t ^ 2)) (√π ^ 3 / (2 * g.a ^ 2) * ((3 * (1 - (t / √(g.a + t ^ 2)) ^ 2) + 2 * (g.a * dd g N) * (1 - (t / √(g.a + t ^ 2)) ^ 2) ^ 2) * rexp (-(g.a * dd g N) * (t / √(g.a + t ^ 2)) ^ 2)) * (g.a / √(g.a + t ^ 2) ^ 3))
  · refine (Ga.mom (Ga.mul {g with c := 1} {N with c := 1, a := t^2, pos := by positivity}) N N).cg (fun x => ?_) ?_
    --> x : Space
    --> ⊢ (….mul { c := 1, a := t ^ 2, x := N.x, y := N.y, z := N.z, pos := ⋯ }).f x * ((x.ofLp 0 - N.x) * (x.ofLp 0 - N.x) + (x.ofLp 1 - N.y) * (x.ofLp 1 - N.y) + (x.ofLp 2 - N.z) * (x.ofLp 2 - N.z)) = N.q x * { c := 1, a := g.a, x := g.x, y := g.y, z := g.z, pos := ⋯ }.f x * rexp (-N.q x * t ^ 2)
    · rw [Ga.mul_f]; simp only [Ga.f, Ga.q]; ring_nf
    · refine (congrArg (· * _) (lap1 g N t ht)).trans ?_
      have p : 0 < g.a+t^2 := by positivity
      beta_reduce; generalize exp _ = e
      --> e : ℝ  ⊢ (long)
      simp only [div_pow, sq_sqrt p.le, Ga.mul, mid, dd]; field_simp; /-> ⊢ g.a * e * ((g.a + t ^ 2) * 3 + 2 * ((g.a * g.x + t ^ 2 * N.x - (g.a + t ^ 2) * N.x) ^ 2 + (g.a * g.y + t ^ 2 * N.y - (g.a + t ^ 2) * N.y) ^ 2 + (g.a * g.z + t ^ 2 * N.z - (g.a + t ^ 2) * N.z) ^ 2)) = e * (g.a + t ^ 2 - t ^ 2) * ((g.a + t ^ 2) * 3 + g.a * 2 * (g.a + t ^ 2 - t ^ 2) * ((g.x - N.x) ^ 2 + (g.y - N.y) ^ 2 + (g.z - N.z) ^ 2)) -/ ring
  --> x : Space
  --> ⊢ g.c * ((√(N.q x))⁻¹ * (N.q x * { c := 1, a := g.a, x := g.x, y := g.y, z := g.z, pos := ⋯ }.f x)) = √(N.q x) * g.f x
  · conv_rhs => rw [← div_sqrt]
    --> ⊢ … = N.q x / √(N.q x) * g.f x
    simp only [Ga.f, Ga.q]; ring
  --> ⊢ g.c * (2 / √π * ∫ (u : ℝ) in 0..1, √π ^ 3 / (2 * g.a ^ 2) * ((3 * (1 - u ^ 2) + 2 * (g.a * dd g N) * (1 - u ^ 2) ^ 2) * rexp (-(g.a * dd g N) * u ^ 2))) = g.c * vol g.a * rad g.a (dd g N)
  · rw [intervalIntegral.integral_const_mul, rad, bz_eq]; generalize g.a*dd g N = z
    --> z : ℝ
    --> ⊢ g.c * (2 / √π * (√π ^ 3 / (2 * g.a ^ 2) * ∫ (x : ℝ) in 0..1, (3 * (1 - x ^ 2) + 2 * z * (1 - x ^ 2) ^ 2) * rexp (-z * x ^ 2))) = g.c * vol g.a * (((2 * z + 1) * Numerics.boys 0 z + rexp (-z)) / √(π * g.a))
    rw [intervalIntegral.integral_eq_sub_of_hasDerivAt (f := fun u => (2*z+1)*(∫ t in (0:ℝ)..u, exp (-z*t^2))+(2*u-u^3)*exp (-z*u^2)) (fun u _ => by
      --> u : ℝ;  x✝ : u ∈ Set.uIcc 0 1
      --> ⊢ HasDerivAt (fun u => ((2 * z + 1) * ∫ (t : ℝ) in 0..u, rexp (-z * t ^ 2)) + (2 * u - u ^ 3) * rexp (-z * u ^ 2)) ((3 * (1 - u ^ 2) + 2 * z * (1 - u ^ 2) ^ 2) * rexp (-z * u ^ 2)) u
      have d := hasDerivAt_id' u
      --> d : HasDerivAt (fun x => x) 1 u
      refine ((((by fun_prop : Continuous fun t => exp (-z*t^2)).integral_hasStrictDerivAt 0 u).hasDerivAt.const_mul _).fun_add (((d.const_mul 2).fun_sub (d.fun_pow 3)).fun_mul ((d.fun_pow 2).const_mul _).exp)).congr_deriv ?_
      --> ⊢ (2 * z + 1) * rexp (-z * u ^ 2) + ((2 * 1 - ↑3 * u ^ (3 - 1) * 1) * rexp (-z * u ^ 2) + (2 * u - u ^ 3) * (rexp (-z * u ^ 2) * (-z * (↑2 * u ^ (2 - 1) * 1)))) = … * rexp (-z * u ^ 2)
      simp; ring) (Continuous.intervalIntegrable (by fun_prop) _ _)]
    --> ⊢ g.c * (2 / √π * (√π ^ 3 / (2 * g.a ^ 2) * (((2 * z + 1) * ∫ (t : ℝ) in 0..1, rexp (-z * t ^ 2)) + (2 * 1 - 1 ^ 3) * rexp (-z * 1 ^ 2) - (((2 * z + 1) * ∫ (t : ℝ) in 0..0, rexp (-z * t ^ 2)) + (2 * 0 - 0 ^ 3) * rexp (-z * 0 ^ 2))))) = …
    norm_num [Numerics.boys, vol_eq g.pos, sqrt_div pi_pos.le, sqrt_mul pi_pos.le]
    --> ⊢ g.c * (2 / √π * (√π ^ 3 / (2 * g.a ^ 2) * (((2 * z + 1) * ∫ (t : ℝ) in 0..1, rexp (-(z * t ^ 2))) + rexp (-z)))) = g.c * (√π / √g.a) ^ 3 * ((((2 * z + 1) * ∫ (t : ℝ) in 0..1, rexp (-(z * t ^ 2))) + rexp (-z)) / (√π * √g.a))
    generalize (∫ u in (0:ℝ)..1, _ : ℝ) = I
    --> I : ℝ
    --> ⊢ g.c * (2 / √π * (√π ^ 3 / (2 * g.a ^ 2) * ((2 * z + 1) * I + rexp (-z)))) = g.c * (√π / √g.a) ^ 3 * (((2 * z + 1) * I + rexp (-z)) / (√π * √g.a))
    field_simp; rw [show √g.a^4 = (√g.a^2)^2 by ring, sq_sqrt this.le]; /-> ⊢ g.c * ((2 * z + 1) * I + rexp (-z)) * g.a ^ 2 = g.c * g.a ^ 2 * ((2 * z + 1) * I + rexp (-z)) -/ try ring
def Ga.conv (g h : Ga) : Ga := ⟨g.c*h.c*vol (g.a+h.a), g.a*h.a/(g.a+h.a), g.x-h.x, g.y-h.y, g.z-h.z, by have := g.pos; have := h.pos; /-> this✝ : 0 < g.a;  this : 0 < h.a  ⊢ 0 < g.a * h.a / (g.a + h.a) -/ positivity⟩
def O0 : Ga := ⟨1,1,0,0,0,one_pos⟩
lemma Ga.conv_f (g h : Ga) (r : Space) : HI (fun y => g.f (r+y)*h.f y) ((g.conv h).f r) := by
  refine (Ga.mul {g with x := g.x-r 0, y := g.y-r 1, z := g.z-r 2} h).int.cg (fun y => ?_) ?_
  --> y : Space
  --> ⊢ ({ c := g.c, a := g.a, x := g.x - r.ofLp 0, y := g.y - r.ofLp 1, z := g.z - r.ofLp 2, pos := ⋯ }.mul h).f y = g.f (r + y) * h.f y
  · rw [Ga.mul_f]; simp only [Ga.f, Ga.q, PiLp.add_apply]; ring_nf
  --> ⊢ ({ c := g.c, a := g.a, x := g.x - r.ofLp 0, y := g.y - r.ofLp 1, z := g.z - r.ofLp 2, pos := ⋯ }.mul h).c * vol ({ c := g.c, a := g.a, x := g.x - r.ofLp 0, y := g.y - r.ofLp 1, z := g.z - r.ofLp 2, pos := ⋯ }.mul h).a = (g.conv h).f r
  · simp only [Ga.f, Ga.q, Ga.conv, Ga.mul, dd]; /-> ⊢ g.c * h.c * rexp (-(g.a * h.a / (g.a + h.a)) * ((g.x - r.ofLp 0 - h.x) ^ 2 + (g.y - r.ofLp 1 - h.y) ^ 2 + (g.z - r.ofLp 2 - h.z) ^ 2)) * vol (g.a + h.a) = g.c * h.c * vol (g.a + h.a) * rexp (-(g.a * h.a / (g.a + h.a)) * ((r.ofLp 0 - (g.x - h.x)) ^ 2 + (r.ofLp 1 - (g.y - h.y)) ^ 2 + (r.ofLp 2 - (g.z - h.z)) ^ 2)) -/ ring_nf
lemma Ga.two (g h : Ga) {w : Space → ℝ} (m : Measurable w) {v} (k : HI (fun r => w r*(g.conv h).f r) v) :
    HI (fun p : Space × Space => w (p.1-p.2)*(g.f p.1*h.f p.2)) v := by
  have I : Integrable (fun p : Space × Space => w p.1*(g.f (p.1+p.2)*h.f p.2)) (volume.prod volume) := by
    rw [integrable_prod_iff (Measurable.aestronglyMeasurable (by fun_prop))]
    --> ⊢ (∀ᵐ (x : Space), Integrable (fun y => w (x, y).1 * (g.f ((x, y).1 + (x, y).2) * h.f (x, y).2)) volume) ∧ Integrable (fun x => ∫ (y : Space), ‖w (x, y).1 * (g.f ((x, y).1 + (x, y).2) * h.f (x, y).2)‖) volume
    refine ⟨ae_of_all _ fun r => ((g.conv_f h r).mul (w r)).1, k.1.norm.congr (ae_of_all _ fun r => ?_)⟩
    --> r : Space  ⊢ (fun a => ‖w a * (g.conv h).f a‖) r = … r
    refine (((Ga.conv_f {g with c := |g.c|} {h with c := |h.c|} r).mul |w r|).cg (fun y => ?_) ?_).2.symm
    --> y : Space
    --> ⊢ |w r| * ({ c := |g.c|, a := g.a, x := g.x, y := g.y, z := g.z, pos := ⋯ }.f (r + y) * { c := |h.c|, a := h.a, x := h.x, y := h.y, z := h.z, pos := ⋯ }.f y) = ‖w (r, y).1 * (g.f ((r, y).1 + (r, y).2) * h.f (r, y).2)‖
    · simp [Ga.f, Ga.q]
    --> ⊢ |w r| * ({ c := |g.c|, a := g.a, x := g.x, y := g.y, z := g.z, pos := ⋯ }.conv { c := |h.c|, a := h.a, x := h.x, y := h.y, z := h.z, pos := ⋯ }).f r = (fun a => ‖w a * (g.conv h).f a‖) r
    · simp [Ga.f, Ga.q, Ga.conv, abs_of_pos (vol_pos (add_pos g.pos h.pos))]
  have mp := measurePreserving_sub_prod (volume : Measure Space) volume
  --> mp : MeasurePreserving (fun z => (z.1 - z.2, z.2)) (volume.prod volume) (volume.prod volume)
  constructor
  --> ⊢ Integrable (fun p => w (p.1 - p.2) * (g.f p.1 * h.f p.2)) volume
  · have := mp.integrable_comp_of_integrable I
    --> this : Integrable ((fun p => w p.1 * (g.f (p.1 + p.2) * h.f p.2)) ∘ fun z => (z.1 - z.2, z.2)) (volume.prod volume)
    simp only [Function.comp_def, sub_add_cancel] at this; /-> this : Integrable (fun x => w (x.1 - x.2) * (g.f x.1 * h.f x.2)) (volume.prod volume) -/ exact this
  --> ⊢ ∫ (x : Space × Space), (fun p => w (p.1 - p.2) * (g.f p.1 * h.f p.2)) x = v
  · have := integral_map mp.measurable.aemeasurable (mp.map_eq.symm ▸ I.1)
    --> this : ∫ (y : Space × Space), w y.1 * (g.f (y.1 + y.2) * h.f y.2) ∂Measure.map (fun z => (z.1 - z.2, z.2)) (volume.prod volume) = ∫ (x : Space × Space), w (x.1 - x.2, x.2).1 * (g.f ((x.1 - x.2, x.2).1 + (x.1 - x.2, x.2).2) * h.f (x.1 - x.2, x.2).2) ∂volume.prod volume
    simp only [sub_add_cancel, mp.map_eq] at this
    --> this : ∫ (y : Space × Space), w y.1 * (g.f (y.1 + y.2) * h.f y.2) ∂volume.prod volume = ∫ (x : Space × Space), w (x.1 - x.2) * (g.f x.1 * h.f x.2) ∂volume.prod volume
    refine this.symm.trans ?_
    --> ⊢ ∫ (y : Space × Space), w y.1 * (g.f (y.1 + y.2) * h.f y.2) ∂volume.prod volume = v
    rw [integral_prod _ I, ← k.2]; congr 1; ext r; /-> r : Space  ⊢ ∫ (y : Space), w (r, y).1 * (g.f ((r, y).1 + (r, y).2) * h.f (r, y).2) = (fun r => w r * (g.conv h).f r) r -/ exact ((g.conv_f h r).mul (w r)).2
lemma Ga.cou (g h : Ga) : HI (fun p : Space × Space => (√(O0.q (p.1-p.2)))⁻¹*(g.f p.1*h.f p.2)) (cou g h) := by
  refine (g.two h (by fun_prop) ((g.conv h).nuc O0)).cg (fun _ => rfl) ?_
  --> ⊢ (g.conv h).c * vol (g.conv h).a * pot (g.conv h).a (dd (g.conv h) O0) = Q.cou g h
  have a := g.pos; have b := h.pos
  --> a : 0 < g.a;  b : 0 < h.a
  have : vol (g.a+h.a)*vol (g.a*h.a/(g.a+h.a)) = vol g.a*vol h.a := by
    rw [vol_eq, vol_eq, vol_eq, vol_eq, ← mul_pow, ← mul_pow, ← sqrt_mul, ← sqrt_mul]; congr 2; /-> ⊢ π / (g.a + h.a) * (π / (g.a * h.a / (g.a + h.a))) = π / g.a * (π / h.a) -/ field_simp
    --> ⊢ 0 ≤ π / g.a
    all_goals positivity
  simp only [Q.cou, Ga.conv, dd, O0, sub_zero]; rw [mul_assoc (g.c*h.c), this]; /-> ⊢ g.c * h.c * (vol g.a * vol h.a) * pot (g.a * h.a / (g.a + h.a)) ((g.x - h.x) ^ 2 + (g.y - h.y) ^ 2 + (g.z - h.z) ^ 2) = g.c * h.c * vol g.a * vol h.a * pot (g.a * h.a / (g.a + h.a)) ((g.x - h.x) ^ 2 + (g.y - h.y) ^ 2 + (g.z - h.z) ^ 2) -/ ring
lemma Ga.ri (g h : Ga) {c : ℝ} (hc : 0 ≤ c) : HI (fun p : Space × Space => √(O0.q (p.1-p.2))*exp (-c*O0.q (p.1-p.2))*(g.f p.1*h.f p.2)) (ri g h c) := by
  refine g.two h (w := fun r => √(O0.q r)*exp (-c*O0.q r)) (by fun_prop) ?_
  --> ⊢ HI (fun r => √(O0.q r) * rexp (-c * O0.q r) * (g.conv h).f r) (Q.ri g h c)
  rw [show Q.ri g h c = (g.conv h).c*ri0 (g.conv h).a c (dd (g.conv h) O0) by simp [Q.ri, Ga.conv, dd, O0]]
  --> ⊢ HI … ((g.conv h).c * ri0 (g.conv h).a c (dd (g.conv h) O0))
  generalize g.conv h = k
  --> k : Ga  ⊢ HI (fun r => √(O0.q r) * rexp (-c * O0.q r) * k.f r) (k.c * ri0 k.a c (dd k O0))
  rcases hc.eq_or_lt with rfl | hc
  --> hc : 0 ≤ 0  ⊢ HI (fun r => √(O0.q r) * rexp (-0 * O0.q r) * k.f r) (k.c * ri0 k.a 0 (dd k O0))
  · exact (k.rnu O0).cg (by simp) (by simp [ri0, k.pos.ne', mul_assoc])
  --> hc : 0 < c
  refine ((k.mul ⟨1,c,0,0,0,hc⟩).rnu O0).cg (fun r => by rw [Ga.mul_f]; simp only [Ga.f, Ga.q, O0]; ring) ?_
  --> ⊢ (k.mul { c := 1, a := c, x := 0, y := 0, z := 0, pos := hc }).c * vol (k.mul { c := 1, a := c, x := 0, y := 0, z := 0, pos := hc }).a * rad (k.mul { c := 1, a := c, x := 0, y := 0, z := 0, pos := hc }).a (dd (k.mul { c := 1, a := c, x := 0, y := 0, z := 0, pos := hc }) O0) = k.c * ri0 k.a c (dd k O0)
  simp only [ri0, Ga.mul, dd, O0, mid]; generalize k.a+c = s; /-> s : ℝ  ⊢ k.c * 1 * rexp (-(k.a * c / s) * ((k.x - 0) ^ 2 + (k.y - 0) ^ 2 + (k.z - 0) ^ 2)) * vol s * rad s (((k.a * k.x + c * 0) / s - 0) ^ 2 + ((k.a * k.y + c * 0) / s - 0) ^ 2 + ((k.a * k.z + c * 0) / s - 0) ^ 2) = k.c * (rexp (-(k.a * c / s) * ((k.x - 0) ^ 2 + (k.y - 0) ^ 2 + (k.z - 0) ^ 2)) * vol s * rad s ((k.a / s) ^ 2 * ((k.x - 0) ^ 2 + (k.y - 0) ^ 2 + (k.z - 0) ^ 2))) -/ ring_nf

end Q end
-- Vs
set_option maxRecDepth 10000 set_option maxHeartbeats 800000 noncomputable section namespace Q open MeasureTheory Real Finset Filter Topology
abbrev BF (M) [AddCommGroup M] [Module ℝ M] := M →ₗ[ℝ] M →ₗ[ℝ] ℝ
def mkB {M α} [AddCommGroup M] [Module ℝ M] [MeasureSpace α] (w : α → ℝ) (A B : M →ₗ[ℝ] α → ℝ) (i : ∀ f g, Integrable fun x => w x*(A f x*B g x)) : BF M :=
  LinearMap.mk₂ ℝ (fun f g => ∫ x, w x*(A f x*B g x))
    (fun f g h => (((HI.of (i f h)).add (HI.of (i g h))).cg (fun x => by simp; ring) rfl).2)
    (fun c g h => (((HI.of (i g h)).mul c).cg (fun x => by simp; ring) rfl).2)
    (fun f g h => (((HI.of (i f g)).add (HI.of (i f h))).cg (fun x => by simp; ring) rfl).2)
    (fun c g h => (((HI.of (i g h)).mul c).cg (fun x => by simp; ring) rfl).2)
def GG : Submodule ℝ (Space → ℝ) := Submodule.span ℝ (Set.range Ga.f)
def V : Type := GG
instance : AddCommGroup V := inferInstanceAs (AddCommGroup GG)
instance : Module ℝ V := inferInstanceAs (Module ℝ GG)
def ev : V →ₗ[ℝ] Space → ℝ := GG.subtype
def Ga.v (g : Ga) : V := (⟨g.f, Submodule.subset_span ⟨g, rfl⟩⟩ : GG)
@[simp] lemma ev_v (g : Ga) : ev g.v = g.f := rfl
lemma V.ext {f g : V} (h : ∀ x, ev f x = ev g x) : f = g := Subtype.ext (funext h)
@[elab_as_elim] lemma V.ind {p : V → Prop} (ga : ∀ g : Ga, p g.v) (add : ∀ f g, p f → p g → p (f+g)) (smul : ∀ (c : ℝ) f, p f → p (c • f)) (f : V) : p f := by
  obtain ⟨f, h⟩ := f
  --> f : Space → ℝ;  h : f ∈ GG  ⊢ p ⟨f, h⟩
  induction h using Submodule.span_induction with
  --> x : Space → ℝ;  h : x ∈ Set.range Ga.f  ⊢ p ⟨x, ⋯⟩
  | mem x h => obtain ⟨g, rfl⟩ := h; /-> g : Ga  ⊢ p ⟨g.f, ⋯⟩ -/ exact ga g
  --> ⊢ p ⟨0, ⋯⟩
  | zero => have := smul 0 _ (ga O0); /-> this : p (0 • O0.v) -/ rwa [zero_smul] at this
  --> x y : Space → ℝ;  hx✝ : x ∈ Submodule.span ℝ (Set.range Ga.f)
  --> hy✝ : y ∈ Submodule.span ℝ (Set.range Ga.f);  a : p ⟨x, hx✝⟩;  b : p ⟨y, hy✝⟩  ⊢ p ⟨x + y, ⋯⟩
  | add x y _ _ a b => exact add _ _ a b
  --> c : ℝ;  x : Space → ℝ;  hx✝ : x ∈ Submodule.span ℝ (Set.range Ga.f);  a : p ⟨x, hx✝⟩  ⊢ p ⟨c • x, ⋯⟩
  | smul c x _ a => exact smul c _ a
lemma V.exmul (f g : V) : ∃ h, ∀ x, ev h x = ev f x*ev g x := by
  induction f using V.ind with
  --> f : Ga  ⊢ ∃ h, ∀ (x : Space), ev h x = ev f.v x * ev g x
  | ga f => induction g using V.ind with
    --> g : Ga  ⊢ ∃ h, ∀ (x : Space), ev h x = ev f.v x * ev g.v x
    | ga g => exact ⟨(f.mul g).v, f.mul_f g⟩
    --> a : ∃ h, ∀ (x : Space), ev h x = ev f.v x * ev f✝ x
    --> b : ∃ h, ∀ (x : Space), ev h x = ev f.v x * ev g✝ x
    --> ⊢ ∃ h, ∀ (x : Space), ev h x = ev f.v x * ev (f✝ + g✝) x
    | add _ _ a b => obtain ⟨a, h⟩ := a; obtain ⟨b, k⟩ := b; /-> a : V;  h : ∀ (x : Space), ev a x = ev f.v x * ev f✝ x;  b : V;  k : ∀ (x : Space), ev b x = ev f.v x * ev g✝ x -/ exact ⟨a+b, by simp [h, k, mul_add]⟩
    --> c : ℝ;  a : ∃ h, ∀ (x : Space), ev h x = ev f.v x * ev f✝ x
    --> ⊢ ∃ h, ∀ (x : Space), ev h x = ev f.v x * ev (c • f✝) x
    | smul c _ a => obtain ⟨a, h⟩ := a; /-> a : V;  h : ∀ (x : Space), ev a x = ev f.v x * ev f✝ x -/ exact ⟨c • a, by simp [h, mul_left_comm]⟩
  --> a : ∃ h, ∀ (x : Space), ev h x = ev f✝ x * ev g x;  b : ∃ h, ∀ (x : Space), ev h x = ev g✝ x * ev g x
  --> ⊢ ∃ h, ∀ (x : Space), ev h x = ev (f✝ + g✝) x * ev g x
  | add _ _ a b => obtain ⟨a, h⟩ := a; obtain ⟨b, k⟩ := b; /-> a : V;  h : ∀ (x : Space), ev a x = ev f✝ x * ev g x;  b : V;  k : ∀ (x : Space), ev b x = ev g✝ x * ev g x -/ exact ⟨a+b, by simp [h, k, add_mul]⟩
  --> c : ℝ;  a : ∃ h, ∀ (x : Space), ev h x = ev f✝ x * ev g x
  --> ⊢ ∃ h, ∀ (x : Space), ev h x = ev (c • f✝) x * ev g x
  | smul c _ a => obtain ⟨a, h⟩ := a; /-> a : V;  h : ∀ (x : Space), ev a x = ev f✝ x * ev g x -/ exact ⟨c • a, by simp [h, mul_assoc]⟩
lemma V.exmul2 : ∃ m : V →ₗ[ℝ] V →ₗ[ℝ] V, ∀ f g x, ev (m f g) x = ev f x*ev g x := by
  choose m h using V.exmul
  --> m : V → V → V;  h : ∀ (f g : V) (x : Space), ev (m f g) x = ev f x * ev g x
  refine ⟨LinearMap.mk₂ ℝ m ?_ ?_ ?_ ?_, h⟩ <;> intros <;> refine V.ext fun x => ?_ <;> simp [h] <;> ring
def mu := V.exmul2.choose
@[simp] lemma ev_mu (f g x) : ev (mu f g) x = ev f x*ev g x := V.exmul2.choose_spec f g x
lemma mu_v (g h : Ga) : mu g.v h.v = (g.mul h).v := V.ext (by simp [Ga.mul_f])
lemma mu_comm (f g) : mu f g = mu g f := V.ext (by simp [mul_comm])
structure BM {α} [MeasurableSpace α] (f : α → ℝ) : Prop where
  m : Measurable f
  b : ∃ C, ∀ x, |f x| ≤ C
section
variable {α β : Type*} [MeasurableSpace α] [MeasurableSpace β] {f g : α → ℝ}
lemma BM.const (c : ℝ) : BM fun _ : α => c := ⟨measurable_const, _, fun _ => le_rfl⟩
lemma BM.add : BM f → BM g → BM fun x => f x+g x := fun ⟨a,_,b⟩ ⟨c,_,d⟩ => ⟨a.add c, _, fun x => (abs_add_le _ _).trans (add_le_add (b x) (d x))⟩
lemma BM.mul : BM f → BM g → BM fun x => f x*g x := …  -- left out, as it's much like another proof
lemma BM.comp {h : β → α} : BM f → Measurable h → BM fun x => f (h x) := fun ⟨a,_,b⟩ c => ⟨a.comp c, _, fun x => b _⟩
end
lemma BM.int {α} [MeasureSpace α] {f g : α → ℝ} (h : BM g) (i : Integrable f) : Integrable fun x => g x*f x := h.b.elim (bmul i h.m)
def ek (k : Fin 3) : Space := EuclideanSpace.single k 1
def Ga.C (g : Ga) : Fin 3 → ℝ := ![g.x,g.y,g.z]
lemma Ga.q_eq (g : Ga) (r) : g.q r = ∑ k, (r k-g.C k)^2 := by simp [Ga.q, Ga.C, Fin.sum_univ_three]
lemma ek_ap (x : Space) (t : ℝ) (k j) : (x+t • ek k) j = x j+t*if j = k then 1 else 0 := by simp [ek]
lemma V.cd (f : V) : ContDiff ℝ (⊤ : ℕ∞) (ev f) := by
  induction f using V.ind with
  --> g : Ga  ⊢ ContDiff ℝ (↑⊤) (ev g.v)
  | ga g => rw [ev_v]; unfold Ga.f Ga.q; /-> ⊢ ContDiff ℝ ↑⊤ fun r => g.c * rexp (-g.a * ((r.ofLp 0 - g.x) ^ 2 + (r.ofLp 1 - g.y) ^ 2 + (r.ofLp 2 - g.z) ^ 2)) -/ fun_prop
  --> a : ContDiff ℝ (↑⊤) (ev f✝);  b : ContDiff ℝ (↑⊤) (ev g✝)  ⊢ ContDiff ℝ (↑⊤) (ev (f✝ + g✝))
  | add _ _ a b => exact a.add b
  --> c : ℝ;  a : ContDiff ℝ (↑⊤) (ev f✝)  ⊢ ContDiff ℝ (↑⊤) (ev (c • f✝))
  | smul c _ a => exact a.const_smul c
@[fun_prop] lemma V.df (f : V) : Differentiable ℝ (ev f) := f.cd.differentiable (by simp)
lemma V.ct (f : V) : Continuous (ev f) := f.cd.continuous
lemma V.dct (f : V) (v) : Continuous (Dv v (ev f)) := (f.cd.continuous_fderiv (by simp)).clm_apply continuous_const
lemma Ga.D (g : Ga) (k r) : Dv (ek k) g.f r = -2*g.a*(r k-g.C k)*g.f r := by
  apply Dv_line (f := g.f) g.v.df; simp only [Ga.f, Ga.q_eq, ek_ap]
  --> ⊢ HasDerivAt (fun t => g.c * rexp (-g.a * ∑ x, ((r.ofLp x + t * if x = k then 1 else 0) - g.C x) ^ 2)) (-2 * g.a * (r.ofLp k - g.C k) * (g.c * rexp (-g.a * ∑ x, (r.ofLp x - g.C x) ^ 2))) 0
  refine ((((HasDerivAt.fun_sum (u := univ) fun j _ => ((((hasDerivAt_id' (0:ℝ)).mul_const _).const_add _).sub_const _).fun_pow 2).const_mul _).exp).const_mul _).congr_deriv ?_
  --> ⊢ g.c * (rexp (-g.a * ∑ i, ((r.ofLp i + 0 * if i = k then 1 else 0) - g.C i) ^ 2) * (-g.a * ∑ i, ↑2 * ((r.ofLp i + 0 * if i = k then 1 else 0) - g.C i) ^ (2 - 1) * (1 * if i = k then 1 else 0))) = -2 * g.a * (r.ofLp k - g.C k) * …
  simp; /-> ⊢ g.c * (rexp (-(g.a * ∑ x, (r.ofLp x - g.C x) ^ 2)) * (g.a * (2 * (r.ofLp k - g.C k)))) = 2 * g.a * (r.ofLp k - g.C k) * (g.c * rexp (-(g.a * ∑ x, (r.ofLp x - g.C x) ^ 2))) -/ ring
lemma V.bi (f : V) : BM (ev f) ∧ Integrable (ev f) := by
  induction f using V.ind with
  | ga g =>
    --> g : Ga  ⊢ BM (ev g.v) ∧ Integrable (ev g.v) volume
    refine ⟨⟨g.fc.measurable, |g.c|, fun x => ?_⟩, g.int.1⟩
    --> x : Space  ⊢ |ev g.v x| ≤ |g.c|
    simp [Ga.f]; /-> ⊢ |g.c| * rexp (-(g.a * g.q x)) ≤ |g.c| -/ exact mul_le_of_le_one_right (abs_nonneg _) (by simpa using mul_nonneg g.pos.le (g.q0 x))
  --> a : BM (ev f✝) ∧ Integrable (ev f✝) volume;  b : BM (ev g✝) ∧ Integrable (ev g✝) volume
  --> ⊢ BM (ev (f✝ + g✝)) ∧ Integrable (ev (f✝ + g✝)) volume
  | add _ _ a b => exact ⟨a.1.add b.1, a.2.add b.2⟩
  --> c : ℝ;  a : BM (ev f✝) ∧ Integrable (ev f✝) volume
  --> ⊢ BM (ev (c • f✝)) ∧ Integrable (ev (c • f✝)) volume
  | smul c _ a => exact ⟨(BM.const c).mul a.1, a.2.const_mul c⟩
lemma V.dbi0 (f : V) (k) : BM (Dv (ek k) (ev f)) ∧ Integrable (Dv (ek k) (ev f)) := by
  induction f using V.ind with
  | ga g =>
    --> g : Ga  ⊢ BM (Dv (ek k) (ev g.v)) ∧ Integrable (Dv (ek k) (ev g.v)) volume
    have p := g.pos
    --> p : 0 < g.a
    let h : Ga := {g with c := 2*g.a*|g.c| *(1+2/g.a), a := g.a/2, pos := by positivity}
    have b x : |Dv (ek k) g.f x| ≤ h.f x := by
      have q : (x k-g.C k)^2 ≤ g.q x := by rw [g.q_eq]; /-> ⊢ (x.ofLp k - g.C k) ^ 2 ≤ ∑ k, (x.ofLp k - g.C k) ^ 2 -/ exact single_le_sum (f := fun k => (x k-g.C k)^2) (fun k _ => sq_nonneg _) (mem_univ k)
      have q0 := g.q0 x
      --> q0 : 0 ≤ g.q x
      have : |x k-g.C k| ≤ (1+2/g.a)*exp (g.a/2*g.q x) := by
        grw [← add_one_le_exp]
        --> ⊢ |x.ofLp k - g.C k| ≤ (1 + 2 / g.a) * (g.a / 2 * g.q x + 1)
        rw [show (1+2/g.a)*(g.a/2*g.q x+1) = 1+g.q x+(g.a/2*g.q x+2/g.a) by field_simp; /-> ⊢ (g.a + 2) * (g.a * g.q x + 2) = 2 * g.a * (1 + g.q x) + (g.a ^ 2 * g.q x + 2 ^ 2) -/ ring]
        --> ⊢ |x.ofLp k - g.C k| ≤ 1 + g.q x + (g.a / 2 * g.q x + 2 / g.a)
        have : 0 ≤ g.a/2*g.q x+2/g.a := by positivity
        nlinarith [sq_abs (x k-g.C k), sq_nonneg (|x k-g.C k|-1)]
      change _ ≤ 2*g.a*|g.c| *(1+2/g.a)*exp (-(g.a/2)*g.q x)
      --> ⊢ |Dv (ek k) g.f x| ≤ 2 * g.a * |g.c| * (1 + 2 / g.a) * rexp (-(g.a / 2) * g.q x)
      rw [g.D, abs_mul, abs_mul, show -(g.a/2)*g.q x = g.a/2*g.q x+ -g.a*g.q x by ring, exp_add]; grw [this]
      --> ⊢ |-2 * g.a| * ((1 + 2 / g.a) * rexp (g.a / 2 * g.q x)) * |g.f x| ≤ 2 * g.a * |g.c| * (1 + 2 / g.a) * (rexp (g.a / 2 * g.q x) * rexp (-g.a * g.q x))
      simp [Ga.f, abs_of_pos p]; /-> ⊢ 2 * g.a * … * (|g.c| * rexp (-(g.a * g.q x))) ≤ 2 * g.a * |g.c| * (1 + 2 / g.a) * (rexp (g.a / 2 * g.q x) * rexp (-(g.a * g.q x))) -/ linarith
    have m := (g.v.dct (ek k)).measurable
    --> m : Measurable (Dv (ek k) (ev g.v))
    exact ⟨⟨m, h.v.bi.1.b.imp fun C c x => (b x).trans ((le_abs_self _).trans (c x))⟩, h.int.1.mono' m.aestronglyMeasurable (ae_of_all _ b)⟩
  --> g : V;  a : BM (Dv (ek k) (ev f)) ∧ Integrable (Dv (ek k) (ev f)) volume
  --> b : BM (Dv (ek k) (ev g)) ∧ Integrable (Dv (ek k) (ev g)) volume
  --> ⊢ BM (Dv (ek k) (ev (f + g))) ∧ Integrable (Dv (ek k) (ev (f + g))) volume
  | add f g a b => rw [map_add, Dv_add f.df g.df]; /-> ⊢ BM (Dv (ek k) (ev f) + Dv (ek k) (ev g)) ∧ Integrable (Dv (ek k) (ev f) + Dv (ek k) (ev g)) volume -/ exact ⟨a.1.add b.1, a.2.add b.2⟩
  --> c : ℝ;  a : BM (Dv (ek k) (ev f)) ∧ Integrable (Dv (ek k) (ev f)) volume
  --> ⊢ BM (Dv (ek k) (ev (c • f))) ∧ Integrable (Dv (ek k) (ev (c • f))) volume
  | smul c f a => rw [map_smul, Dv_smul f.df]; /-> ⊢ BM (c • Dv (ek k) (ev f)) ∧ Integrable (c • Dv (ek k) (ev f)) volume -/ exact ⟨(BM.const c).mul a.1, a.2.const_mul c⟩
lemma V.h1 (f : V) : ev f ∈ H1 Space := by
  have l {g : Space → ℝ} (h : BM g ∧ Integrable g) : MemLp g 2 volume := (memLp_two_iff_integrable_sq h.2.1).2 (by simpa only [sq] using h.1.int h.2)
  refine ⟨f.df, l f.bi, fun v => ?_⟩
  --> v : Space  ⊢ MemLp (Dv v (ev f)) 2 volume
  have : v = ∑ k, v k • ek k := by ext j; /-> j : Fin 3  ⊢ v.ofLp j = (∑ k, v.ofLp k • ek k).ofLp j -/ simp [ek, Pi.single_apply]
  rw [this]; unfold Dv; simp only [map_sum, map_smul]
  --> ⊢ MemLp (fun x => ∑ x_1, v.ofLp x_1 • (fderiv ℝ (ev f) x) (ek x_1)) 2 volume
  exact memLp_finset_sum _ fun k _ => (l (f.dbi0 k)).const_mul _
structure Wt where
  w : Space → ℝ
  i : ∀ g : Ga, Integrable fun x => w x*g.f x
lemma Wt.int (w : Wt) (f : V) : Integrable fun x => w.w x*ev f x := by
  induction f using V.ind with
  --> g : Ga  ⊢ Integrable (fun x => w.w x * ev g.v x) volume
  | ga g => exact w.i g
  --> a : Integrable (fun x => w.w x * ev f✝ x) volume;  b : Integrable (fun x => w.w x * ev g✝ x) volume
  --> ⊢ Integrable (fun x => w.w x * ev (f✝ + g✝) x) volume
  | add _ _ a b => exact (a.add b).congr (ae_of_all _ (by simp [mul_add]))
  --> c : ℝ;  a : Integrable (fun x => w.w x * ev f✝ x) volume
  --> ⊢ Integrable (fun x => w.w x * ev (c • f✝) x) volume
  | smul c _ a => exact (a.const_mul c).congr (ae_of_all _ (by simp [mul_left_comm]))
def Wt.B (w : Wt) : BF V := mkB w.w ev ev fun f g => by simpa using w.int (mu f g)
lemma Wt.hi (w : Wt) (f g) : HI (fun x => w.w x*(ev f x*ev g x)) (w.B f g) := ⟨by simpa using w.int (mu f g), rfl⟩
lemma Wt.sy (w : Wt) (f g) : w.B f g = w.B g f := (w.hi f g).eq (w.hi g f) fun x => by ring
def S : BF V := Wt.B ⟨fun _ => 1, fun g => g.int.1.const_mul 1⟩
def Vn (N : Ga) : BF V := Wt.B ⟨_, fun g => (g.nuc N).1⟩
def Rr (N : Ga) : BF V := Wt.B ⟨_, fun g => (g.rnu N).1⟩
lemma S_hi (f g) : HI (fun x => ev f x*ev g x) (S f g) := (Wt.hi _ f g).cg (fun _ => one_mul _) (by rw [S])
lemma Vn_hi (N : Ga) (f g) : HI (fun x => (√(N.q x))⁻¹*(ev f x*ev g x)) (Vn N f g) := Wt.hi ⟨_, fun g => (g.nuc N).1⟩ f g
lemma Rr_hi (N : Ga) (f g) : HI (fun x => √(N.q x)*(ev f x*ev g x)) (Rr N f g) := Wt.hi ⟨_, fun g => (g.rnu N).1⟩ f g
lemma S_sy (f g) : S f g = S g f := Wt.sy _ f g
lemma S_nn (f) : 0 ≤ S f f := (S_hi f f).nn fun _ => mul_self_nonneg _
lemma S_v (g h : Ga) : S g.v h.v = ov g h := (S_hi _ _).eq (g.mul h).int (by simp [Ga.mul_f])
lemma Vn_v (N g h : Ga) : Vn N g.v h.v = (g.mul h).c*vol (g.mul h).a*pot (g.mul h).a (dd (g.mul h) N) := (Vn_hi _ _ _).eq ((g.mul h).nuc N) (by simp [Ga.mul_f])
lemma Rr_v (N g h : Ga) : Rr N g.v h.v = (g.mul h).c*vol (g.mul h).a*rad (g.mul h).a (dd (g.mul h) N) := (Rr_hi _ _ _).eq ((g.mul h).rnu N) (by simp [Ga.mul_f])
def dk (k : Fin 3) : V →ₗ[ℝ] Space → ℝ := ⟨⟨fun f => Dv (ek k) (ev f), fun f g => Dv_add f.df g.df _⟩, fun c f => Dv_smul f.df c _⟩
lemma dk_int (k) (f g : V) : Integrable fun x => dk k f x*dk k g x := (f.dbi0 k).1.int (g.dbi0 k).2
def T : BF V := ∑ k, mkB (fun _ => 1/2) (dk k) (dk k) fun f g => (dk_int k f g).const_mul _
lemma T_eq (f g) : T f g = 1/2*∑ k, ∫ x, dk k f x*dk k g x := by simp [T, mkB, integral_const_mul, mul_sum]
lemma T_hi (f g) : HI (fun x => 1/2*∑ k, dk k f x*dk k g x) (T f g) := T_eq f g ▸ (HI.sum _ fun k => HI.of (dk_int k f g)).mul _
lemma T_sy (f g) : T f g = T g f := by simp [T_eq, mul_comm]
lemma T_nn (f) : 0 ≤ T f f := (T_hi f f).nn fun _ => by simp only [← sq]; /-> ⊢ 0 ≤ 1 / 2 * ∑ x, (dk x) f x✝ ^ 2 -/ positivity
lemma dk_eq (k f) : dk k f = Dv (ek k) (ev f) := rfl
lemma T_v (g h : Ga) : T g.v h.v = kin g h := by
  refine ((T_hi _ _).eq (((g.mul h).mom g h).mul (2*g.a*h.a)) fun x => ?_).trans ?_
  --> x : Space
  --> ⊢ 1 / 2 * ∑ k, (dk k) g.v x * (dk k) h.v x = 2 * g.a * h.a * ((g.mul h).f x * ((x.ofLp 0 - g.x) * (x.ofLp 0 - h.x) + (x.ofLp 1 - g.y) * (x.ofLp 1 - h.y) + (x.ofLp 2 - g.z) * (x.ofLp 2 - h.z)))
  · simp [dk_eq, Ga.D, Fin.sum_univ_three, Ga.C, Ga.mul_f]; /-> ⊢ 2⁻¹ * (2 * g.a * (x.ofLp 0 - g.x) * g.f x * (2 * h.a * (x.ofLp 0 - h.x) * h.f x) + 2 * g.a * (x.ofLp 1 - g.y) * g.f x * (2 * h.a * (x.ofLp 1 - h.y) * h.f x) + 2 * g.a * (x.ofLp 2 - g.z) * g.f x * (2 * h.a * (x.ofLp 2 - h.z) * h.f x)) = 2 * g.a * h.a * (g.f x * h.f x * …) -/ ring
  --> ⊢ 2 * g.a * h.a * ((g.mul h).c * vol (g.mul h).a * (3 / (2 * (g.mul h).a) + (((g.mul h).x - g.x) * ((g.mul h).x - h.x) + ((g.mul h).y - g.y) * ((g.mul h).y - h.y) + ((g.mul h).z - g.z) * ((g.mul h).z - h.z)))) = kin g h
  · have := add_pos g.pos h.pos
    --> this : 0 < g.a + h.a
    rw [kin, ov]; generalize (g.mul h).c = c; simp only [Ga.mul, mid, dd]; field_simp; /-> c : ℝ  ⊢ (long) -/ ring
lemma V.hardy (f : V) (N : Ga) : ∃ w, HI (fun x => (N.q x)⁻¹*(ev f x*ev f x)) w ∧ w ≤ 8*T f f := by
  obtain ⟨w, a, b⟩ := Q.hardy f.h1 (fun k x => x k-N.C k) ek (by fun_prop) (fun j k x t => by rw [ek_ap]; /-> j k : Fin 3;  x : Space;  t : ℝ  ⊢ (x.ofLp j + t * if j = k then 1 else 0) - N.C j = x.ofLp j - N.C j + t * if j = k then 1 else 0 -/ ring)
  --> w : ℝ;  a : HI (fun x => (∑ k, (x.ofLp k - N.C k) ^ 2)⁻¹ * (ev f x * ev f x)) w
  --> b : w ≤ 4 * ∑ k, ∫ (x : Space), Dv (ek k) (ev f) x * Dv (ek k) (ev f) x
  exact ⟨w, by simpa only [Ga.q_eq] using a, by rw [T_eq]; simp only [dk_eq]; /-> ⊢ w ≤ 8 * (1 / 2 * ∑ k, ∫ (x : Space), Dv (ek k) (ev f) x * Dv (ek k) (ev f) x) -/ linarith⟩
def r12 (p : Space × Space) := √(O0.q (p.1-p.2))
lemma r12_swap (p : Space × Space) : r12 p.swap = r12 p := by simp [r12, Ga.q, O0]; /-> ⊢ √((p.2.ofLp 0 - p.1.ofLp 0) ^ 2 + (p.2.ofLp 1 - p.1.ofLp 1) ^ 2 + (p.2.ofLp 2 - p.1.ofLp 2) ^ 2) = √((p.1.ofLp 0 - p.2.ofLp 0) ^ 2 + (p.1.ofLp 1 - p.2.ofLp 1) ^ 2 + (p.1.ofLp 2 - p.2.ofLp 2) ^ 2) -/ ring_nf
lemma Co_int (f g : V) : Integrable fun p : Space × Space => (r12 p)⁻¹*(ev f p.1*ev g p.2) := by
  induction f using V.ind with
  --> f : Ga  ⊢ Integrable (fun p => (r12 p)⁻¹ * (ev f.v p.1 * ev g p.2)) volume
  | ga f => induction g using V.ind with
    --> g : Ga  ⊢ Integrable (fun p => (r12 p)⁻¹ * (ev f.v p.1 * ev g.v p.2)) volume
    | ga g => exact (f.cou g).1
    --> a : Integrable (fun p => (r12 p)⁻¹ * (ev f.v p.1 * ev f✝ p.2)) volume
    --> b : Integrable (fun p => (r12 p)⁻¹ * (ev f.v p.1 * ev g✝ p.2)) volume
    --> ⊢ Integrable (fun p => (r12 p)⁻¹ * (ev f.v p.1 * ev (f✝ + g✝) p.2)) volume
    | add _ _ a b => exact (a.add b).congr (ae_of_all _ fun x => by simp; /-> x : Space × Space  ⊢ (r12 x)⁻¹ * (f.f x.1 * ev f✝ x.2) + (r12 x)⁻¹ * (f.f x.1 * ev g✝ x.2) = (r12 x)⁻¹ * (f.f x.1 * (ev f✝ x.2 + ev g✝ x.2)) -/ ring)
    --> c : ℝ;  a : Integrable (fun p => (r12 p)⁻¹ * (ev f.v p.1 * ev f✝ p.2)) volume
    --> ⊢ Integrable (fun p => (r12 p)⁻¹ * (ev f.v p.1 * ev (c • f✝) p.2)) volume
    | smul c _ a => exact (a.const_mul c).congr (ae_of_all _ fun x => by simp; /-> x : Space × Space  ⊢ c * ((r12 x)⁻¹ * (f.f x.1 * ev f✝ x.2)) = (r12 x)⁻¹ * (f.f x.1 * (c * ev f✝ x.2)) -/ ring)
  --> a : Integrable (fun p => (r12 p)⁻¹ * (ev f✝ p.1 * ev g p.2)) volume
  --> b : Integrable (fun p => (r12 p)⁻¹ * (ev g✝ p.1 * ev g p.2)) volume
  --> ⊢ Integrable (fun p => (r12 p)⁻¹ * (ev (f✝ + g✝) p.1 * ev g p.2)) volume
  | add _ _ a b => exact (a.add b).congr (ae_of_all _ fun x => by simp; /-> x : Space × Space  ⊢ (r12 x)⁻¹ * (ev f✝ x.1 * ev g x.2) + (r12 x)⁻¹ * (ev g✝ x.1 * ev g x.2) = (r12 x)⁻¹ * ((ev f✝ x.1 + ev g✝ x.1) * ev g x.2) -/ ring)
  --> c : ℝ;  a : Integrable (fun p => (r12 p)⁻¹ * (ev f✝ p.1 * ev g p.2)) volume
  --> ⊢ Integrable (fun p => (r12 p)⁻¹ * (ev (c • f✝) p.1 * ev g p.2)) volume
  | smul c _ a => exact (a.const_mul c).congr (ae_of_all _ fun x => by simp; /-> x : Space × Space  ⊢ c * ((r12 x)⁻¹ * (ev f✝ x.1 * ev g x.2)) = (r12 x)⁻¹ * (c * ev f✝ x.1 * ev g x.2) -/ ring)
def Co : BF V := mkB (fun p => (r12 p)⁻¹) (LinearMap.funLeft ℝ ℝ Prod.fst ∘ₗ ev) (LinearMap.funLeft ℝ ℝ Prod.snd ∘ₗ ev) Co_int
lemma Co_hi (f g) : HI (fun p : Space × Space => (r12 p)⁻¹*(ev f p.1*ev g p.2)) (Co f g) := ⟨Co_int f g, rfl⟩
lemma Co_v (g h : Ga) : Co g.v h.v = cou g h := (g.cou h).2
lemma HI.swap {f : Space × Space → ℝ} {v} (h : HI f v) : HI (fun p : Space × Space => f p.swap) v := ⟨h.1.swap, (integral_prod_swap f).trans h.2⟩
lemma Co_sy (f g) : Co f g = Co g f := (Co_hi f g).eq (Co_hi g f).swap fun p => by simp [r12_swap, mul_comm]
lemma HI.fub {f : Space × Space → ℝ} {v} (h : HI f v) {u : Space → ℝ} (k : ∀ y, HI (fun x => f (x,y)) (u y)) : HI u v :=
  HI.cg ⟨h.1.integral_prod_right, (integral_prod_symm f h.1).symm⟩ (fun y => (k y).2) h.2
lemma S_def {f} (h : S f f = 0) : f = 0 := by
  have := (integral_eq_zero_iff_of_nonneg (fun x => mul_self_nonneg (ev f x)) (S_hi f f).1).1 ((S_hi f f).2.trans h)
  --> this : (fun x => ev f x * ev f x) =ᵐ[volume] 0
  have := ((f.ct.mul f.ct).ae_eq_iff_eq volume continuous_const).1 this
  --> this : ev f * ev f = fun x => Real.zero✝
  exact V.ext fun x => mul_self_eq_zero.1 (show ev f x*ev f x = 0 from congrFun this x)
attribute [irreducible] S T Co Vn Rr

end Q end
-- Gi
set_option maxRecDepth 10000 set_option maxHeartbeats 800000 noncomputable section namespace Q open MeasureTheory Real Finset Filter Topology
lemma V.rep (f : V) : ∃ c : Ga →₀ ℝ, f = ∑ g ∈ c.support, c g • g.v := by
  have : f ∈ Submodule.span ℝ (Set.range Ga.v) := by
    induction f using V.ind with
    --> g : Ga  ⊢ g.v ∈ Submodule.span ℝ (Set.range Ga.v)
    | ga g => exact Submodule.subset_span ⟨g, rfl⟩
    --> a : f✝ ∈ Submodule.span ℝ (Set.range Ga.v);  b : g✝ ∈ Submodule.span ℝ (Set.range Ga.v)
    --> ⊢ f✝ + g✝ ∈ Submodule.span ℝ (Set.range Ga.v)
    | add _ _ a b => exact add_mem a b
    --> c : ℝ;  a : f✝ ∈ Submodule.span ℝ (Set.range Ga.v)  ⊢ c • f✝ ∈ Submodule.span ℝ (Set.range Ga.v)
    | smul c _ a => exact Submodule.smul_mem _ c a
  exact (Finsupp.mem_span_range_iff_exists_finsupp.1 this).imp fun c h => h.symm
def hk (n : ℕ) (d w : ℝ) := if n = 0 then ∫ u in (0:ℝ)..w, exp (-d*u^2) else if n = 1 then w^3*exp (-d*w^2) else w^5*exp (-d*w^2)*(3-2*w^2*d)
def G : BF V := (2*π)⁻¹ • Co
lemma G_v (g h : Ga) : G g.v h.v = cou g h/(2*π) := by simp only [G, LinearMap.smul_apply, Co_v, smul_eq_mul]; /-> ⊢ (2 * π)⁻¹ * cou g h = cou g h / (2 * π) -/ ring
lemma G_sy (f g) : G f g = G g f := by simp [G, Co_sy f]
def HF (n : ℕ) : BF V := if n = 0 then G else if n = 1 then S else T
def hK (n) (g h : Ga) (t : ℝ) := (g.c*vol g.a)*(h.c*vol h.a)/√π^3*hk n (dd g h) (√(g.a⁻¹+h.a⁻¹+2*t))⁻¹
lemma HF_v (n) (g h : Ga) : HF n g.v h.v = hK n g h 0 := by
  have a := g.pos; have b := h.pos
  --> a : 0 < g.a;  b : 0 < h.a
  have e : (√(g.a⁻¹+h.a⁻¹+2*0))⁻¹ = √(g.a*h.a/(g.a+h.a)) := by rw [← sqrt_inv, mul_zero, add_zero]; congr 1; field_simp; /-> ⊢ g.a + h.a = h.a + g.a -/ ring
  have v : vol (g.a+h.a) = vol g.a*vol h.a/√π^3*√(g.a*h.a/(g.a+h.a))^3 := by
    simp only [vol_eq a, vol_eq b, vol_eq (add_pos a b), sqrt_div pi_pos.le, sqrt_div (mul_pos a b).le, sqrt_mul a.le]; /-> ⊢ (√π / √(g.a + h.a)) ^ 3 = (√π / √g.a) ^ 3 * (√π / √h.a) ^ 3 / √π ^ 3 * (√g.a * √h.a / √(g.a + h.a)) ^ 3 -/ field_simp
  obtain ⟨w, w0, hw⟩ : ∃ w : ℝ, 0 < w ∧ g.a*h.a/(g.a+h.a) = w^2 := ⟨√(g.a*h.a/(g.a+h.a)), by positivity, (sq_sqrt (by positivity)).symm⟩
  rw [hw, sqrt_sq w0.le] at e v
  --> v : vol (g.a + h.a) = vol g.a * vol h.a / √π ^ 3 * w ^ 3;  e : (√(g.a⁻¹ + h.a⁻¹ + 2 * 0))⁻¹ = w
  rw [hK, e, hk, HF]; split_ifs
  --> h✝ : n = 0
  --> ⊢ (G g.v) h.v = g.c * vol g.a * (h.c * vol h.a) / √π ^ 3 * ∫ (u : ℝ) in 0..w, rexp (-dd g h * u ^ 2)
  · have := intervalIntegral.mul_integral_comp_mul_left (a := 0) (b := 1) (c := w) (f := fun u => exp (-dd g h*u^2))
    --> this : w * ∫ (x : ℝ) in 0..1, rexp (-dd g h * (w * x) ^ 2) = ∫ (x : ℝ) in w * 0..w * 1, rexp (-dd g h * x ^ 2)
    rw [mul_zero, mul_one] at this
    --> this : w * ∫ (x : ℝ) in 0..1, rexp (-dd g h * (w * x) ^ 2) = ∫ (x : ℝ) in 0..w, rexp (-dd g h * x ^ 2)
    rw [G_v, cou, hw, pot, bz_eq, ← this, sqrt_div (sq_nonneg w), sqrt_sq w0.le, show Numerics.boys 0 (w^2*dd g h) = ∫ x in (0:ℝ)..1, exp (-dd g h*(w*x)^2) by unfold Numerics.boys; congr 1; ext; /-> ⊢ x✝ ^ (2 * 0) * rexp (-(w ^ 2 * dd g h) * x✝ ^ 2) = rexp (-dd g h * (w * x✝) ^ 2) -/ ring_nf]
    --> ⊢ g.c * h.c * vol g.a * vol h.a * (2 * (w / √π) * ∫ (x : ℝ) in 0..1, rexp (-dd g h * (w * x) ^ 2)) / (2 * π) = … * (w * ∫ (x : ℝ) in 0..1, rexp (-dd g h * (w * x) ^ 2))
    generalize (∫ u in (0:ℝ)..1, _ : ℝ) = I
    --> I : ℝ  ⊢ g.c * h.c * vol g.a * vol h.a * (2 * (w / √π) * I) / (2 * π) = … * (w * I)
    field_simp; rw [sq_sqrt pi_pos.le]; /-> ⊢ g.c * h.c * vol g.a * vol h.a * π * I = g.c * h.c * vol g.a * vol h.a * I * π -/ try ring
  --> h✝¹ : ¬n = 0;  h✝ : n = 1
  --> ⊢ (S g.v) h.v = g.c * vol g.a * (h.c * vol h.a) / √π ^ 3 * (w ^ 3 * rexp (-dd g h * w ^ 2))
  · simp only [S_v, ov, Ga.mul, hw, v]; /-> ⊢ g.c * h.c * rexp (-w ^ 2 * dd g h) * (vol g.a * vol h.a / √π ^ 3 * w ^ 3) = … -/ ring_nf
  --> h✝¹ : ¬n = 0;  h✝ : ¬n = 1
  --> ⊢ (T g.v) h.v = g.c * vol g.a * (h.c * vol h.a) / √π ^ 3 * (w ^ 5 * rexp (-dd g h * w ^ 2) * (3 - 2 * w ^ 2 * dd g h))
  · simp only [T_v, kin, ov, Ga.mul, hw, v]; /-> ⊢ g.c * h.c * rexp (-w ^ 2 * dd g h) * (vol g.a * vol h.a / √π ^ 3 * w ^ 3) * w ^ 2 * (3 - 2 * w ^ 2 * dd g h) = … -/ ring_nf
lemma hK_d (n) (hn : n < 2) (g h : Ga) {t : ℝ} (ht : 0 ≤ t) : HasDerivAt (hK n g h) (-hK (n+1) g h t) t := by
  have a := g.pos; have b := h.pos
  --> a : 0 < g.a;  b : 0 < h.a
  have p : 0 < g.a⁻¹+h.a⁻¹+2*t := by positivity
  have k (d w : ℝ) (hw : w ≠ 0) : HasDerivAt (hk n d) (hk (n+1) d w/w^3) w := by
    unfold hk; interval_cases n
    --> hn : 0 < 2
    --> ⊢ HasDerivAt (fun w => if 0 = 0 then ∫ (u : ℝ) in 0..w, rexp (-d * u ^ 2) else if 0 = 1 then w ^ 3 * rexp (-d * w ^ 2) else w ^ 5 * rexp (-d * w ^ 2) * (3 - 2 * w ^ 2 * d)) ((if 0 + 1 = 0 then ∫ (u : ℝ) in 0..w, rexp (-d * u ^ 2) else if 0 + 1 = 1 then w ^ 3 * rexp (-d * w ^ 2) else w ^ 5 * rexp (-d * w ^ 2) * (3 - 2 * w ^ 2 * d)) / w ^ 3) w
    · exact ((by fun_prop : Continuous fun t => exp (-d*t^2)).integral_hasStrictDerivAt 0 w).hasDerivAt.congr_deriv (by simp [hw])
    --> hn : 1 < 2
    --> ⊢ HasDerivAt (fun w => if 1 = 0 then ∫ (u : ℝ) in 0..w, rexp (-d * u ^ 2) else if 1 = 1 then w ^ 3 * rexp (-d * w ^ 2) else w ^ 5 * rexp (-d * w ^ 2) * (3 - 2 * w ^ 2 * d)) ((if 1 + 1 = 0 then ∫ (u : ℝ) in 0..w, rexp (-d * u ^ 2) else if 1 + 1 = 1 then w ^ 3 * rexp (-d * w ^ 2) else w ^ 5 * rexp (-d * w ^ 2) * (3 - 2 * w ^ 2 * d)) / w ^ 3) w
    · exact ((hasDerivAt_pow 3 w).fun_mul ((hasDerivAt_pow 2 w).const_mul (-d)).exp).congr_deriv (by simp; field_simp; /-> ⊢ 3 + -(w ^ 2 * d * 2) = 3 - w ^ 2 * d * 2 -/ ring)
  refine (((k (dd g h) _ (by positivity)).comp t (((((hasDerivAt_id' t).const_mul 2).const_add _).sqrt p.ne').fun_inv (by positivity))).const_mul _).congr_deriv ?_
  --> ⊢ g.c * vol g.a * (h.c * vol h.a) / √π ^ 3 * (hk (n + 1) (dd g h) (√(g.a⁻¹ + h.a⁻¹ + 2 * t))⁻¹ / (√(g.a⁻¹ + h.a⁻¹ + 2 * t))⁻¹ ^ 3 * (-(2 * 1 / (2 * √(g.a⁻¹ + h.a⁻¹ + 2 * t))) / √(g.a⁻¹ + h.a⁻¹ + 2 * t) ^ 2)) = -hK (n + 1) g h t
  have := sqrt_pos.2 p
  --> this : 0 < √(g.a⁻¹ + h.a⁻¹ + 2 * t)
  unfold hK; generalize √(g.a⁻¹+h.a⁻¹+2*t) = s at *; /-> s : ℝ;  this : 0 < s  ⊢ … * (hk (n + 1) (dd g h) s⁻¹ / s⁻¹ ^ 3 * (-(2 * 1 / (2 * s)) / s ^ 2)) = -(g.c * vol g.a * (h.c * vol h.a) / √π ^ 3 * hk (n + 1) (dd g h) s⁻¹) -/ field_simp
def Ga.heat (g : Ga) (t : ℝ) (h : 0 ≤ t) : Ga := {g with c := g.c*vol g.a/vol (g.a⁻¹+t)⁻¹, a := (g.a⁻¹+t)⁻¹, pos := by have := g.pos; positivity}
def hS (n) (c d : Ga →₀ ℝ) (t) := ∑ h ∈ d.support, d h*∑ g ∈ c.support, c g*hK n g h t
def hV (c : Ga →₀ ℝ) (t : ℝ) (h : 0 ≤ t) : V := ∑ g ∈ c.support, c g • (g.heat t h).v
lemma hV_F (n c d s t hs ht) : HF n (hV c s hs) (hV d t ht) = hS n c d ((s+t)/2) := by
  have m (g : Ga) t h : (g.heat t h).c*vol (g.heat t h).a = g.c*vol g.a := div_mul_cancel₀ _ (vol_pos (g.heat t h).pos).ne'
  have (g h : Ga) : hK n (g.heat s hs) (h.heat t ht) 0 = hK n g h ((s+t)/2) := by
    simp only [hK, m]; simp only [Ga.heat, dd, inv_inv]; congr 4; /-> ⊢ g.a⁻¹ + s + (h.a⁻¹ + t) + 2 * 0 = g.a⁻¹ + h.a⁻¹ + 2 * ((s + t) / 2) -/ ring
  simp [hV, hS, HF_v, this]
lemma hS_d (n) (hn : n < 2) (c d) {t : ℝ} (ht : 0 ≤ t) : HasDerivAt (hS n c d) (-hS (n+1) c d t) t :=
  (HasDerivAt.fun_sum fun h _ => (HasDerivAt.fun_sum fun g _ => (hK_d n hn g h ht).const_mul (c g)).const_mul (d h)).congr_deriv (by simp [hS])
lemma hS_0 (n) (c d : Ga →₀ ℝ) : HF n (∑ g ∈ c.support, c g • g.v) (∑ g ∈ d.support, d g • g.v) = hS n c d 0 := by simp [hS, HF_v]
lemma G_nn (f : V) : 0 ≤ G f f := by
  obtain ⟨c, rfl⟩ := f.rep
  --> c : Ga →₀ ℝ  ⊢ 0 ≤ (G (∑ g ∈ c.support, c g • g.v)) (∑ g ∈ c.support, c g • g.v)
  refine le_of_le_of_eq ?_ (hS_0 0 c c).symm
  --> ⊢ 0 ≤ hS 0 c c 0
  have a : AntitoneOn (hS 0 c c) (Set.Ici 0) := antitoneOn_of_hasDerivWithinAt_nonpos (convex_Ici 0) (fun t ht => (hS_d 0 (by simp) c c ht).continuousAt.continuousWithinAt)
    (fun t ht => (hS_d 0 (by simp) c c (interior_subset ht)).hasDerivWithinAt) fun t ht => by
      --> t : ℝ;  ht : t ∈ interior (Set.Ici 0)  ⊢ -hS (0 + 1) c c t ≤ 0
      have := (S_nn _).trans_eq (hV_F 1 c c t t (interior_subset ht) (interior_subset ht)); /-> this : 0 ≤ hS 1 c c ((t + t) / 2) -/ simpa using this
  have l (g h) : Tendsto (hK 0 g h) atTop (𝓝 0) := by
    have := (((by fun_prop : Continuous fun t => exp (-dd g h*t^2)).integral_hasStrictDerivAt 0 0).hasDerivAt.continuousAt.tendsto.comp
      (tendsto_sqrt_atTop.comp (tendsto_atTop_add_const_left _ (g.a⁻¹+h.a⁻¹) (tendsto_id.const_mul_atTop two_pos))).inv_tendsto_atTop).const_mul ((g.c*vol g.a)*(h.c*vol h.a)/√π^3)
    --> this : Tendsto (fun x => g.c * vol g.a * (h.c * vol h.a) / √π ^ 3 * ((fun u => ∫ (x : ℝ) in 0..u, rexp (-dd g h * x ^ 2)) ∘ ((fun x => √x) ∘ fun x => g.a⁻¹ + h.a⁻¹ + 2 * id x)⁻¹) x) atTop (𝓝 (g.c * vol g.a * (h.c * vol h.a) / √π ^ 3 * ∫ (x : ℝ) in 0..0, rexp (-dd g h * x ^ 2)))
    rwa [intervalIntegral.integral_same, mul_zero] at this
  have := tendsto_finset_sum c.support fun h _ => (tendsto_finset_sum c.support fun g _ => (l g h).const_mul (c g)).const_mul (c h)
  --> this : Tendsto (fun b => ∑ c_1 ∈ c.support, c c_1 * ∑ c_2 ∈ c.support, c c_2 * hK 0 c_2 c_1 b) atTop (𝓝 (∑ c_1 ∈ c.support, c c_1 * ∑ c_2 ∈ c.support, c c_2 * 0))
  simp only [mul_zero, sum_const_zero] at this
  --> this : Tendsto (fun b => ∑ c_1 ∈ c.support, c c_1 * ∑ c_2 ∈ c.support, c c_2 * hK 0 c_2 c_1 b) atTop (𝓝 0)
  exact le_of_tendsto this ((eventually_ge_atTop 0).mono fun t ht => a (le_refl (0:ℝ)) ht ht)
lemma G_ineq (g f : V) : 2*S g f ≤ T f f+G g g := by
  obtain ⟨c, rfl⟩ := g.rep; obtain ⟨d, rfl⟩ := f.rep
  --> c d : Ga →₀ ℝ
  --> ⊢ 2 * (S (∑ g ∈ c.support, c g • g.v)) (∑ g ∈ d.support, d g • g.v) ≤ (T (∑ g ∈ d.support, d g • g.v)) (∑ g ∈ d.support, d g • g.v) + (G (∑ g ∈ c.support, c g • g.v)) (∑ g ∈ c.support, c g • g.v)
  change 2*HF 1 _ _ ≤ HF 2 _ _+HF 0 _ _; simp only [hS_0]
  --> ⊢ 2 * hS 1 c d 0 ≤ hS 2 d d 0 + hS 0 c c 0
  have D n (hn : n < 2) (c d) (k t : ℝ) (h : 0 ≤ k*t) : HasDerivAt (fun t => hS n c d (k*t)) _ t := (hS_d n hn c d h).comp t ((hasDerivAt_id' t).const_mul k)
  --> D : ∀ n < 2, ∀ (c d : Ga →₀ ℝ) (k t : ℝ), 0 ≤ k * t → HasDerivAt (fun t => hS n c d (k * t)) (-hS (n + 1) c d (k * t) * (k * 1)) t
  have l1 := (hS_d 0 (by simp) c d le_rfl).tendsto_slope_zero_right
  --> l1 : Tendsto (fun t => t⁻¹ • (hS 0 c d (0 + t) - hS 0 c d 0)) (𝓝[>] 0) (𝓝 (-hS (0 + 1) c d 0))
  have l2 := (((hS_d 1 (by simp) d d le_rfl).fun_sub (D 1 (by simp) d d 2 0 (by simp)))).tendsto_slope_zero_right
  --> l2 : Tendsto (fun t => t⁻¹ • (hS 1 d d (0 + t) - hS 1 d d (2 * (0 + t)) - (hS 1 d d 0 - hS 1 d d (2 * 0)))) (𝓝[>] 0) (𝓝 (-hS (1 + 1) d d 0 - -hS (1 + 1) d d (2 * 0) * (2 * 1)))
  have N (t : ℝ) (h : 0 ≤ t) := (((hS_d 0 (by simp) d d h).const_mul 2).const_sub (hS 0 d d 0)).fun_add (D 0 (by simp) d d 2 t (by linarith))
  --> N : ∀ (t : ℝ), 0 ≤ t → HasDerivAt (fun i => hS 0 d d 0 - 2 * hS 0 d d i + hS 0 d d (2 * i)) (-(2 * -hS (0 + 1) d d t) + -hS (0 + 1) d d (2 * t) * (2 * 1)) t
  have l3 := HasDerivAt.lhopital_zero_nhdsGT (a := 0) (eventually_nhdsWithin_of_forall fun t h => N t (le_of_lt h)) (Eventually.of_forall (hasDerivAt_pow 2))
    (eventually_nhdsWithin_of_forall fun t h => by simpa using ne_of_gt h)
    (tendsto_nhdsWithin_of_tendsto_nhds (by convert (N 0 le_rfl).continuousAt.tendsto using 2; simp; /-> ⊢ 0 = hS 0 d d 0 - 2 * hS 0 d d 0 + hS 0 d d 0 -/ ring))
    (tendsto_nhdsWithin_of_tendsto_nhds ((continuous_pow 2).tendsto' _ _ (by simp))) (l2.congr fun t => by simp; /-> t : ℝ  ⊢ t⁻¹ * (hS 1 d d t - hS 1 d d (2 * t)) = (2 * hS 1 d d t + -(hS 1 d d (2 * t) * 2)) / (2 * t) -/ ring)
  --> l3 : Tendsto (fun x => (hS 0 d d 0 - 2 * hS 0 d d x + hS 0 d d (2 * x)) / x ^ 2) (𝓝[>] 0) (𝓝 (-hS (1 + 1) d d 0 - -hS (1 + 1) d d (2 * 0) * (2 * 1)))
  have := ge_of_tendsto (b := -hS 0 c c 0) ((l1.const_mul 2).add l3) (eventually_nhdsWithin_of_forall fun t (h : 0 < t) => by
    --> t : ℝ;  h : 0 < t
    --> ⊢ -hS 0 c c 0 ≤ 2 * t⁻¹ • (hS 0 c d (0 + t) - hS 0 c d 0) + (hS 0 d d 0 - 2 * hS 0 d d t + hS 0 d d (2 * t)) / t ^ 2
    have h2 : 0 ≤ 2*t := by linarith
    have := G_nn (hV c 0 le_rfl+t⁻¹ • (hV d (2*t) h2-hV d 0 le_rfl))
    --> this : 0 ≤ (G (hV c 0 ⋯ + t⁻¹ • (hV d (2 * t) h2 - hV d 0 ⋯))) (hV c 0 ⋯ + t⁻¹ • (hV d (2 * t) h2 - hV d 0 ⋯))
    simp only [map_add, map_sub, map_smul, LinearMap.add_apply, LinearMap.sub_apply, LinearMap.smul_apply, smul_eq_mul] at this
    --> this : 0 ≤ (G (hV c 0 ⋯)) (hV c 0 ⋯) + t⁻¹ * ((G (hV d (2 * t) h2)) (hV c 0 ⋯) - (G (hV d 0 ⋯)) (hV c 0 ⋯)) + t⁻¹ * ((G (hV c 0 ⋯)) (hV d (2 * t) h2) + t⁻¹ * ((G (hV d (2 * t) h2)) (hV d (2 * t) h2) - (G (hV d 0 ⋯)) (hV d (2 * t) h2)) - ((G (hV c 0 ⋯)) (hV d 0 ⋯) + t⁻¹ * ((G (hV d (2 * t) h2)) (hV d 0 ⋯) - (G (hV d 0 ⋯)) (hV d 0 ⋯))))
    rw [G_sy (hV d _ h2) (hV c _ _), G_sy (hV d 0 le_rfl) (hV c _ _), show G = HF 0 from rfl] at this
    --> this : 0 ≤ ((HF 0) (hV c 0 ⋯)) (hV c 0 ⋯) + t⁻¹ * (((HF 0) (hV c 0 ⋯)) (hV d (2 * t) h2) - ((HF 0) (hV c 0 ⋯)) (hV d 0 ⋯)) + t⁻¹ * (((HF 0) (hV c 0 ⋯)) (hV d (2 * t) h2) + t⁻¹ * (((HF 0) (hV d (2 * t) h2)) (hV d (2 * t) h2) - ((HF 0) (hV d 0 ⋯)) (hV d (2 * t) h2)) - (((HF 0) (hV c 0 ⋯)) (hV d 0 ⋯) + t⁻¹ * (((HF 0) (hV d (2 * t) h2)) (hV d 0 ⋯) - ((HF 0) (hV d 0 ⋯)) (hV d 0 ⋯))))
    simp only [hV_F] at this
    --> this : 0 ≤ hS 0 c c ((0 + 0) / 2) + t⁻¹ * (hS 0 c d ((0 + 2 * t) / 2) - hS 0 c d ((0 + 0) / 2)) + t⁻¹ * (hS 0 c d ((0 + 2 * t) / 2) + t⁻¹ * (hS 0 d d ((2 * t + 2 * t) / 2) - hS 0 d d ((0 + 2 * t) / 2)) - (hS 0 c d ((0 + 0) / 2) + t⁻¹ * (hS 0 d d ((2 * t + 0) / 2) - hS 0 d d ((0 + 0) / 2))))
    simp only [smul_eq_mul]; ring_nf at this ⊢; /-> this : 0 ≤ hS 0 c c 0 + t⁻¹ * hS 0 c d t * 2 - t⁻¹ * hS 0 c d 0 * 2 + t⁻¹ ^ 2 * hS 0 d d (t * 2) - t⁻¹ ^ 2 * hS 0 d d t * 2 + t⁻¹ ^ 2 * hS 0 d d 0  ⊢ -hS 0 c c 0 ≤ t⁻¹ * hS 0 c d t * 2 - t⁻¹ * hS 0 c d 0 * 2 + t⁻¹ ^ 2 * hS 0 d d (t * 2) - t⁻¹ ^ 2 * hS 0 d d t * 2 + t⁻¹ ^ 2 * hS 0 d d 0 -/ linarith)
  --> this : -hS 0 c c 0 ≤ 2 * -hS (0 + 1) c d 0 + (-hS (1 + 1) d d 0 - -hS (1 + 1) d d (2 * 0) * (2 * 1))
  simp at this; /-> this : hS 2 d d 0 + (2 * hS 1 c d 0 + -hS 0 c c 0) ≤ hS 2 d d 0 * 2 -/ linarith

end Q end
-- Po
set_option maxRecDepth 10000 set_option maxHeartbeats 800000 noncomputable section namespace Q open MeasureTheory Real Finset Filter Topology
def PI {α} [MeasurableSpace α] (μ : Measure α) (F A : α → ℝ) := ∫ x, F x*F x ∂μ ≤ (∫ x, F x ∂μ)*(∫ x, F x ∂μ)+∫ x, A x ∂μ
section
variable {α β : Type*} [MeasurableSpace α] [MeasurableSpace β] {μ : Measure α} {ν : Measure β} [IsProbabilityMeasure μ] [IsProbabilityMeasure ν]
lemma BM.i {f : α → ℝ} (h : BM f) : Integrable f μ := h.b.elim fun C b => (integrable_const C).mono' h.m.aestronglyMeasurable (ae_of_all _ b)
lemma BM.av {F : α × β → ℝ} (h : BM F) : BM fun x => ∫ y, F (x,y) ∂ν :=
  ⟨h.m.stronglyMeasurable.integral_prod_right'.measurable, h.b.imp fun C b x => by simpa using norm_integral_le_of_norm_le_const (μ := ν) (f := fun y => F (x,y)) (ae_of_all _ fun y => b (x,y))⟩
lemma PI.prod {F A B : α × β → ℝ} (f : BM F) (a : BM A) (b : BM B) (h : ∀ y, PI μ (fun x => F (x,y)) fun x => A (x,y)) (k : ∀ x, PI ν (fun y => F (x,y)) fun y => B (x,y)) :
    PI (μ.prod ν) F fun p => A p+B p := by
  let m x := ∫ y, F (x,y) ∂ν; let n y := ∫ x, F (x,y) ∂μ
  have bm : BM m := f.av
  have bn : BM n := (f.comp measurable_swap).av
  letI : MeasureSpace (α × β) := ⟨μ.prod ν⟩
  have I {F : α × β → ℝ} (f : BM F) : HI F (∫ p, F p ∂μ.prod ν) := ⟨f.i (μ := μ.prod ν), rfl⟩
  have L {F : α × β → ℝ} (f : BM F) := integral_prod F (f.i (μ := μ.prod ν))
  --> L : ∀ {F : α × β → ℝ}, BM F → ∫ (z : α × β), F z ∂μ.prod ν = ∫ (x : α), ∫ (y : β), F (x, y) ∂ν ∂μ
  have R {F : α × β → ℝ} (f : BM F) := integral_prod_symm F (f.i (μ := μ.prod ν))
  --> R : ∀ {F : α × β → ℝ}, BM F → ∫ (z : α × β), F z ∂μ.prod ν = ∫ (y : β), ∫ (x : α), F (x, y) ∂μ ∂ν
  have m1 := bm.comp (measurable_fst (β := β)); have n1 := bn.comp (measurable_snd (α := α))
  --> m1 : BM fun x => m x.1;  n1 : BM fun x => n x.2
  have h1 : ∫ p, F p*F p ∂μ.prod ν ≤ ∫ y, n y*n y ∂ν+∫ p, A p ∂μ.prod ν := by
    rw [R (f.mul f), R a, ← integral_add (bn.mul bn).i a.i.integral_prod_right]
    --> ⊢ ∫ (y : β), ∫ (x : α), F (x, y) * F (x, y) ∂μ ∂ν ≤ ∫ (a : β), n a * n a + ∫ (x : α), A (x, a) ∂μ ∂ν
    exact integral_mono (f.mul f).i.integral_prod_right ((bn.mul bn).i.add a.i.integral_prod_right) h
  have h2 : ∫ p, F p*F p ∂μ.prod ν ≤ ∫ y, m y*m y ∂μ+∫ p, B p ∂μ.prod ν := by
    rw [L (f.mul f), L b, ← integral_add (bm.mul bm).i b.av.i]
    --> ⊢ ∫ (x : α), ∫ (y : β), F (x, y) * F (x, y) ∂ν ∂μ ≤ ∫ (a : α), m a * m a + ∫ (y : β), B (a, y) ∂ν ∂μ
    exact integral_mono (f.mul f).av.i ((bm.mul bm).add b.av).i k
  unfold PI; set c := ∫ p, F p ∂μ.prod ν with hc
  --> ⊢ ∫ (x : α × β), F x * F x ∂μ.prod ν ≤ c * c + ∫ (x : α × β), (fun p => A p + B p) x ∂μ.prod ν
  have em : ∫ x, m x ∂μ = c := (L f).symm
  have en : ∫ x, n x ∂ν = c := (R f).symm
  have := (((((I (f.mul f)).add (I (m1.mul m1))).add (I (n1.mul n1))).add (I (BM.const (c*c)))).add ((((I (m1.mul n1)).sub (I (m1.mul f))).sub (I (n1.mul f))).mul 2)).add ((((I f).sub (I m1)).sub (I n1)).mul (2*c))
  have := this.nn fun p => by nlinarith [sq_nonneg (F p-m p.1-n p.2+c)]
  --> this : 0 ≤ ∫ (p : α × β), F p * F p ∂μ.prod ν + ∫ (p : α × β), m p.1 * m p.1 ∂μ.prod ν + ∫ (p : α × β), n p.2 * n p.2 ∂μ.prod ν + ∫ (p : α × β), c * c ∂μ.prod ν + 2 * (∫ (p : α × β), m p.1 * n p.2 ∂μ.prod ν - ∫ (p : α × β), m p.1 * F p ∂μ.prod ν - ∫ (p : α × β), n p.2 * F p ∂μ.prod ν) + 2 * c * (∫ (p : α × β), F p ∂μ.prod ν - ∫ (p : α × β), m p.1 ∂μ.prod ν - ∫ (p : α × β), n p.2 ∂μ.prod ν)
  rw [L (m1.mul m1), R (n1.mul n1), integral_prod_mul, L (m1.mul f), R (n1.mul f), L m1, R n1] at this
  simp only [integral_const, probReal_univ, one_smul] at this
  --> this : 0 ≤ ∫ (p : α × β), F p * F p ∂μ.prod ν + ∫ (x : α), m x * m x ∂μ + ∫ (y : β), n y * n y ∂ν + c * c + 2 * ((∫ (x : α), m x ∂μ) * ∫ (y : β), n y ∂ν - ∫ (x : α), ∫ (y : β), m x * F (x, y) ∂ν ∂μ - ∫ (y : β), ∫ (x : α), n y * F (x, y) ∂μ ∂ν) + 2 * c * (∫ (p : α × β), F p ∂μ.prod ν - ∫ (x : α), m x ∂μ - ∫ (y : β), n y ∂ν)
  simp only [integral_const_mul, em, en, ← hc, show ∀ x, ∫ y, F (x,y) ∂ν = m x from fun _ => rfl, show ∀ y, ∫ x, F (x,y) ∂μ = n y from fun _ => rfl] at this
  --> this : 0 ≤ … + 2 * (c * c - ∫ (x : α), m x * m x ∂μ - ∫ (y : β), n y * n y ∂ν) + 2 * c * (c - c - c)
  beta_reduce; /-> ⊢ ∫ (x : α × β), F x * F x ∂μ.prod ν ≤ c * c + ∫ (x : α × β), A x + B x ∂μ.prod ν -/ linarith [integral_add (a.i (μ := μ.prod ν)) b.i]
end
lemma po1 {a : ℝ} (h : 0 < a) (X : ℝ) {f g : ℝ → ℝ} (bf : BM f) (bg : BM g) (gc : Continuous g) (d : ∀ x, HasDerivAt f (g x) x) :
    ∫ x, (f x-f X)*(f x-f X)*exp (-a*(x-X)^2) ≤ ∫ x, (2*a)⁻¹*(g x*g x)*exp (-a*(x-X)^2) := by
  let A x := ∫ t in X..x, g t*g t
  have dA x : HasDerivAt A (g x*g x) x := ((gc.mul gc).integral_hasStrictDerivAt X x).hasDerivAt
  obtain ⟨C, hC⟩ := (bg.mul bg).b
  --> C : ℝ;  hC : ∀ (x : ℝ), |g x * g x| ≤ C
  have C0 := (abs_nonneg _).trans (hC 0)
  --> C0 : 0 ≤ C
  have bA x : |A x| ≤ C*|x-X| := intervalIntegral.norm_integral_le_of_norm_le_const (f := fun t => g t*g t) fun t _ => hC t
  have cA : Continuous A := continuous_iff_continuousAt.2 fun x => (dA x).continuousAt
  have i (u : ℝ → ℝ) (c : Continuous u) (b : ∀ x, |u x| ≤ C+0*(x-X)+C*(x-X)^2) : Integrable fun x => u x*exp (-a*(x-X)^2) :=
    (mom1 h X C 0 C).1.mono' (Continuous.aestronglyMeasurable (by fun_prop)) (ae_of_all _ fun x => by rw [norm_eq_abs, abs_mul, abs_exp]; gcongr; /-> u : ℝ → ℝ;  c : Continuous u;  b : ∀ (x : ℝ), |u x| ≤ C + 0 * (x - X) + C * (x - X) ^ 2;  x : ℝ  ⊢ |u x| ≤ C + 0 * (x - X) + C * (x - X) ^ 2 -/ exact b x)
  have i0 : Integrable fun x => exp (-a*(x-X)^2) := by simpa using (mom1 h X 1 0 0).1
  have i1 := i (fun x => (x-X)*A x) (by fun_prop) fun x => by rw [abs_mul, ← sq_abs]; /-> x : ℝ  ⊢ |x - X| * |A x| ≤ C + 0 * (x - X) + C * |x - X| ^ 2 -/ nlinarith [bA x, abs_nonneg (x-X)]
  --> i1 : Integrable (fun x => (x - X) * A x * rexp (-a * (x - X) ^ 2)) volume
  have i2 := i A cA fun x => by rw [← sq_abs]; /-> x : ℝ  ⊢ |A x| ≤ C + 0 * (x - X) + C * |x - X| ^ 2 -/ nlinarith [bA x, mul_nonneg C0 (sq_nonneg (|x-X|-1/2))]
  --> i2 : Integrable (fun x => A x * rexp (-a * (x - X) ^ 2)) volume
  have i3 := ((BM.const (2*a)⁻¹).mul (bg.mul bg)).int i0
  --> i3 : Integrable (fun x => (2 * a)⁻¹ * (g x * g x) * rexp (-a * (x - X) ^ 2)) volume
  have := integral_eq_zero_of_hasDerivAt_of_integrable (fun x => (((dA x).fun_mul ((((hasDerivAt_id' x).sub_const X).fun_pow 2).const_mul (-a)).exp).const_mul (2*a)⁻¹).congr_deriv (by simp; field_simp; ring)) (i3.sub i1) (i2.const_mul (2*a)⁻¹)
  --> this : ∫ (x : ℝ), ((fun x => (2 * a)⁻¹ * (g x * g x) * rexp (-a * (x - X) ^ 2)) - fun x => (x - X) * A x * rexp (-a * (x - X) ^ 2)) x = 0
  rw [integral_sub' i3 i1, sub_eq_zero] at this; rw [this]
  --> this : ∫ (a_1 : ℝ), (2 * a)⁻¹ * (g a_1 * g a_1) * rexp (-a * (a_1 - X) ^ 2) = ∫ (a_1 : ℝ), (a_1 - X) * A a_1 * rexp (-a * (a_1 - X) ^ 2)
  --> ⊢ … ≤ ∫ (a_1 : ℝ), (a_1 - X) * A a_1 * rexp (-a * (a_1 - X) ^ 2)
  have b := bf.add (BM.const (-f X))
  --> b : BM fun x => f x + -f X
  refine integral_mono ((b.mul b).int i0) i1 fun x => mul_le_mul_of_nonneg_right ?_ (exp_pos _).le
  --> x : ℝ  ⊢ (f x - f X) * (f x - f X) ≤ (x - X) * A x
  by_cases e : x = X
  --> e : x = X
  · simp [e]
  --> e : ¬x = X
  obtain ⟨k, hk⟩ : ∃ k, f x = f X+k*(x-X) := ⟨(f x-f X)/(x-X), by simp [sub_ne_zero.2 e]⟩
  have m := monotone_of_hasDerivAt_nonneg (fun x => ((dA x).fun_sub ((d x).const_mul (2*k))).fun_add ((hasDerivAt_id' x).const_mul (k^2))) fun x => by simp only [Pi.zero_apply]; /-> e : ¬x✝ = X;  hk : f x✝ = f X + k * (x✝ - X)  ⊢ 0 ≤ g x * g x - 2 * k * g x + k ^ 2 * 1 -/ nlinarith [sq_nonneg (g x-k)]
  --> m : Monotone fun i => A i - 2 * k * f i + k ^ 2 * i
  have z : A X = 0 := by simp [A]
  rcases le_total x X with l | l <;> have := m l <;> simp only [z, hk] at this ⊢ <;> nlinarith [mul_nonneg (sub_nonneg.2 l) (sub_nonneg.2 this)]
def gd (g : Ga) (X x : ℝ) : NNReal := .mk (exp (-g.a*(x-X)^2)/√(π/g.a)) (by positivity)
@[fun_prop] lemma gd_m (g X) : Measurable (gd g X) := by unfold gd; /-> ⊢ Measurable fun x => NNReal.mk (rexp (-g.a * (x - X) ^ 2) / √(π / g.a)) ⋯ -/ exact Measurable.subtype_mk (by fun_prop)
def gme (g : Ga) (X : ℝ) : Measure ℝ := volume.withDensity fun x => gd g X x
lemma gme_i (g X) (f : ℝ → ℝ) : ∫ x, f x ∂gme g X = (∫ x, f x*exp (-g.a*(x-X)^2))/√(π/g.a) := by
  rw [gme, integral_withDensity_eq_integral_smul (gd_m g X), ← integral_div]; congr 1; ext x; simp [gd, NNReal.smul_def]; /-> x : ℝ  ⊢ rexp (-(g.a * (x - X) ^ 2)) / √(π / g.a) * f x = f x * rexp (-(g.a * (x - X) ^ 2)) / √(π / g.a) -/ ring
instance (g X) : IsProbabilityMeasure (gme g X) := by
  have := gme_i g X fun _ => 1
  --> this : ∫ (x : ℝ), 1 ∂gme g X = (∫ (x : ℝ), 1 * rexp (-g.a * (x - X) ^ 2)) / √(π / g.a)
  have k := (mom1 g.pos X 1 0 0).2
  --> k : ∫ (x : ℝ), (fun x => (1 + 0 * (x - X) + 0 * (x - X) ^ 2) * rexp (-g.a * (x - X) ^ 2)) x = (1 + 0 / (2 * g.a)) * √(π / g.a)
  have p : √(π/g.a) ≠ 0 := by have := g.pos; /-> this : 0 < g.a -/ positivity
  simp only [zero_mul, add_zero, zero_div] at k; rw [k, one_mul, div_self p] at this
  --> this : ∫ (x : ℝ), 1 ∂gme g X = 1;  k : ∫ (x : ℝ), 1 * rexp (-g.a * (x - X) ^ 2) = 1 * √(π / g.a)
  exact isProbabilityMeasure_iff_real.2 (by simpa using this)
lemma po2 (g : Ga) (X) (f : V) (k) (p : ℝ → Space) (hp : ∀ t, p t = p 0+t • ek k) : PI (gme g X) (fun t => ev f (p t)) fun t => (2*g.a)⁻¹*(dk k f (p t)*dk k f (p t)) := by
  have d t : HasDerivAt p (ek k) t := by rw [funext hp]; /-> ⊢ HasDerivAt (fun x => p 0 + x • ek k) (ek k) t -/ simpa using (hasDerivAt_id' t).smul_const (ek k)
  have c : Continuous p := continuous_iff_continuousAt.2 fun x => (d x).continuousAt
  have b := f.bi.1.comp c.measurable
  --> b : BM fun x => ev f (p x)
  have := div_le_div_of_nonneg_right (po1 g.pos X (g := fun t => dk k f (p t)) b ((f.dbi0 k).1.comp c.measurable) ((f.dct _).comp c) fun t => (f.df _).hasFDerivAt.comp_hasDerivAt t (d t)) (sqrt_nonneg (π/g.a))
  --> this : (∫ (x : ℝ), (ev f (p x) - ev f (p X)) * (ev f (p x) - ev f (p X)) * rexp (-g.a * (x - X) ^ 2)) / √(π / g.a) ≤ (∫ (x : ℝ), (2 * g.a)⁻¹ * ((dk k) f (p x) * (dk k) f (p x)) * rexp (-g.a * (x - X) ^ 2)) / √(π / g.a)
  rw [← gme_i, ← gme_i] at this
  --> this : ∫ (x : ℝ), … ∂gme g X ≤ ∫ (x : ℝ), … ∂gme g X
  generalize ev f (p X) = z at this
  --> z : ℝ;  this : ∫ (x : ℝ), (ev f (p x) - z) * (ev f (p x) - z) ∂gme g X ≤ …
  simp only [show ∀ y : ℝ, (y-z)*(y-z) = y*y+(-2*z)*y+z^2 from fun y => by ring] at this
  --> this : ∫ (x : ℝ), ev f (p x) * ev f (p x) + -2 * z * ev f (p x) + z ^ 2 ∂gme g X ≤ …
  rw [integral_add ((b.mul b).add ((BM.const _).mul b)).i (BM.const _).i, integral_add (b.mul b).i ((BM.const _).mul b).i, integral_const_mul, integral_const, probReal_univ, one_smul] at this
  --> this : ∫ (a : ℝ), ev f (p a) * ev f (p a) ∂gme g X + -2 * z * ∫ (a : ℝ), ev f (p a) ∂gme g X + z ^ 2 ≤ …
  unfold PI; /-> ⊢ ∫ (x : ℝ), (fun t => ev f (p t)) x * (fun t => ev f (p t)) x ∂gme g X ≤ (∫ (x : ℝ), (fun t => ev f (p t)) x ∂gme g X) * ∫ (x : ℝ), (fun t => ev f (p t)) x ∂gme g X + ∫ (x : ℝ), (fun t => …) x ∂gme g X -/ nlinarith [sq_nonneg (z-∫ x, ev f (p x) ∂gme g X)]
lemma poinc (g : Ga) (hc : g.c = 1) (f : V) : ∃ u, HI (fun x => g.f x*(ev f x*ev f x)-g.f x/g.a*(1/2*∑ k, dk k f x*dk k f x)) u ∧ u ≤ S g.v f^2/vol g.a := by
  let e : Space ≃ᵐ ℝ × ℝ × ℝ := (MeasurableEquiv.toLp 2 (Fin 3 → ℝ)).symm.trans ((MeasurableEquiv.piFinSuccAbove _ 0).trans ((MeasurableEquiv.refl ℝ).prodCongr MeasurableEquiv.finTwoArrow))
  have mp : MeasurePreserving e := (((MeasurePreserving.id volume).prod (volume_preserving_finTwoArrow ℝ)).comp (volume_preserving_piFinSuccAbove (fun _ : Fin 3 => ℝ) 0)).comp (PiLp.volume_preserving_ofLp (Fin 3))
  let P (p : ℝ × ℝ × ℝ) : Space := !₂[p.1,p.2.1,p.2.2]
  have mP : Measurable P := Continuous.measurable (by fun_prop)
  have ee x : e x = (x 0, x 1, x 2) := rfl
  have I (F : Space → ℝ) : ∫ p, F (P p) ∂(gme g g.x).prod ((gme g g.y).prod (gme g g.z)) = (∫ x, F x*g.f x)/vol g.a := by
    unfold gme; rw [prod_withDensity (by fun_prop) (by fun_prop), prod_withDensity (by fun_prop) (by fun_prop)]
    --> ⊢ (∫ (p : ℝ × ℝ × ℝ), F (P p) ∂(volume.prod (volume.prod volume)).withDensity fun z => ↑(gd g g.x z.1) * (↑(gd g g.y z.2.1) * ↑(gd g g.z z.2.2))) = …
    simp only [← ENNReal.coe_mul]
    --> ⊢ (∫ (p : ℝ × ℝ × ℝ), F (P p) ∂… fun z => ↑(gd g g.x z.1 * (gd g g.y z.2.1 * gd g g.z z.2.2))) = …
    rw [integral_withDensity_eq_integral_smul (by fun_prop), ← integral_div]
    --> ⊢ ∫ (x : ℝ × ℝ × ℝ), (gd g g.x x.1 * (gd g g.y x.2.1 * gd g g.z x.2.2)) • F (P x) ∂volume.prod (volume.prod volume) = ∫ (a : Space), F a * g.f a / vol g.a
    refine (mp.integral_comp' _).symm.trans ?_; congr 1; ext x
    --> x : Space
    --> ⊢ (gd g g.x (e x).1 * (gd g g.y (e x).2.1 * gd g g.z (e x).2.2)) • F (P (e x)) = F x * g.f x / vol g.a
    rw [show P (e x) = x by ext i; /-> i : Fin 3  ⊢ (P (e x)).ofLp i = x.ofLp i -/ fin_cases i <;> rfl]
    --> ⊢ (gd g g.x (e x).1 * (gd g g.y (e x).2.1 * gd g g.z (e x).2.2)) • F x = F x * g.f x / vol g.a
    simp only [ee, gd, NNReal.smul_def, NNReal.coe_mul, NNReal.coe_mk, smul_eq_mul, vol_eq g.pos, Ga.f, Ga.q, hc, mul_add, exp_add]; /-> ⊢ rexp (-g.a * (x.ofLp 0 - g.x) ^ 2) / √(π / g.a) * (rexp (-g.a * (x.ofLp 1 - g.y) ^ 2) / √(π / g.a) * (rexp (-g.a * (x.ofLp 2 - g.z) ^ 2) / √(π / g.a))) * F x = F x * (1 * (rexp (-g.a * (x.ofLp 0 - g.x) ^ 2) * rexp (-g.a * (x.ofLp 1 - g.y) ^ 2) * rexp (-g.a * (x.ofLp 2 - g.z) ^ 2))) / √(π / g.a) ^ 3 -/ ring
  have b := f.bi.1.comp mP
  --> b : BM fun x => ev f (P x)
  have a0 k : BM fun x => (2*g.a)⁻¹*(dk k f x*dk k f x) := (BM.const _).mul ((f.dbi0 k).1.mul (f.dbi0 k).1)
  have a k := (a0 k).comp mP
  --> a : ∀ (k : Fin 3), BM fun x => (2 * g.a)⁻¹ * ((dk k) f (P x) * (dk k) f (P x))
  have := PI.prod b (a 0) ((a 1).add (a 2)) (fun y => po2 g g.x f 0 (fun x => P (x,y)) fun t => by ext i; fin_cases i <;> simp [P, ek]) fun x =>
    have m := measurable_prodMk_left (x := x) (β := ℝ × ℝ)
    PI.prod (b.comp m) ((a 1).comp m) ((a 2).comp m) (fun z => po2 g g.y f 1 (fun y => P (x,y,z)) fun t => by ext i; fin_cases i <;> simp [P, ek]) (fun y => po2 g g.z f 2 (fun z => P (x,y,z)) fun t => by ext i; /-> x : ℝ;  m : Measurable (Prod.mk x);  y t : ℝ;  i : Fin 3  ⊢ (P (x, y, t)).ofLp i = (P (x, y, 0) + t • ek 2).ofLp i -/ fin_cases i <;> simp [P, ek])
  --> this : PI ((gme g g.x).prod ((gme g g.y).prod (gme g g.z))) (fun x => ev f (P x)) fun p => (2 * g.a)⁻¹ * ((dk 0) f (P p) * (dk 0) f (P p)) + ((2 * g.a)⁻¹ * ((dk 1) f (P p) * (dk 1) f (P p)) + (2 * g.a)⁻¹ * ((dk 2) f (P p) * (dk 2) f (P p)))
  have i := HI.of (((a0 0).add ((a0 1).add (a0 2))).int g.int.1)
  --> i : HI (fun x => ((2 * g.a)⁻¹ * ((dk 0) f x * (dk 0) f x) + ((2 * g.a)⁻¹ * ((dk 1) f x * (dk 1) f x) + (2 * g.a)⁻¹ * ((dk 2) f x * (dk 2) f x))) * g.f x) (∫ (x : Space), ((2 * g.a)⁻¹ * ((dk 0) f x * (dk 0) f x) + ((2 * g.a)⁻¹ * ((dk 1) f x * (dk 1) f x) + (2 * g.a)⁻¹ * ((dk 2) f x * (dk 2) f x))) * g.f x)
  rw [PI, I (ev f), I fun x => ev f x*ev f x, I fun x => (2*g.a)⁻¹*(dk 0 f x*dk 0 f x)+((2*g.a)⁻¹*(dk 1 f x*dk 1 f x)+(2*g.a)⁻¹*(dk 2 f x*dk 2 f x))] at this
  --> this : (∫ (x : Space), ev f x * ev f x * g.f x) / vol g.a ≤ (∫ (x : Space), ev f x * g.f x) / vol g.a * ((∫ (x : Space), ev f x * g.f x) / vol g.a) + (∫ (x : Space), ((2 * g.a)⁻¹ * ((dk 0) f x * (dk 0) f x) + ((2 * g.a)⁻¹ * ((dk 1) f x * (dk 1) f x) + (2 * g.a)⁻¹ * ((dk 2) f x * (dk 2) f x))) * g.f x) / vol g.a
  refine ⟨_, ((HI.of ((f.bi.1.mul f.bi.1).int g.int.1)).sub i).cg (fun x => by rw [Fin.sum_univ_three]; ring) rfl, ?_⟩
  --> ⊢ (∫ (x : Space), ev f x * ev f x * g.f x) - ∫ (x : Space), ((2 * g.a)⁻¹ * ((dk 0) f x * (dk 0) f x) + ((2 * g.a)⁻¹ * ((dk 1) f x * (dk 1) f x) + (2 * g.a)⁻¹ * ((dk 2) f x * (dk 2) f x))) * g.f x ≤ (S g.v) f ^ 2 / vol g.a
  rw [S_sy, ← (S_hi f g.v).2, ← div_le_div_iff_of_pos_right (vol_pos g.pos), ev_v]
  --> ⊢ (… - …) / vol g.a ≤ (∫ (x : Space), (fun x => ev f x * g.f x) x) ^ 2 / vol g.a / vol g.a
  linear_combination this

end Q end
-- Cr0
set_option maxRecDepth 10000 set_option maxHeartbeats 800000 noncomputable section namespace Q open MeasureTheory Real Finset Filter Topology
lemma hoef {t : ℝ} (a : 0 ≤ t) (b : t ≤ 1) (d : ℝ) : 1-t+t*exp d ≤ exp (t*d+d^2/8) := …  -- left out, as it's proved elsewhere
def av (t : ℝ) (i : ℕ) (F : ℕ → ℝ) := (1-t)*F i+t*F (i+1)
structure Ax (g : ℕ → ℝ) (n : ℕ) (x t : ℝ) (i : ℕ) : Prop where
  a : 0 ≤ t
  b : 0 ≤ 1-t
  c : i < n
  e : x = av t i g
lemma ax_ex (g : ℕ → ℝ) {n x} (h : 0 < n) (a : g 0 ≤ x) (b : x ≤ g n) : ∃ t i, Ax g n x t i := by
  have : ∃ i < n, g i ≤ x ∧ x ≤ g (i+1) := by
    induction n, h using Nat.le_induction with
    --> b : x ≤ g (Nat.succ 0)  ⊢ ∃ i < Nat.succ 0, g i ≤ x ∧ x ≤ g (i + 1)
    | base => exact ⟨0, by simp, a, b⟩
    | succ n _ ih =>
      --> hmn✝ : Nat.succ 0 ≤ n;  ih : x ≤ g n → ∃ i < n, g i ≤ x ∧ x ≤ g (i + 1);  b : x ≤ g (n + 1)
      --> ⊢ ∃ i < n + 1, g i ≤ x ∧ x ≤ g (i + 1)
      rcases le_total x (g n) with h | h
      --> h : x ≤ g n
      · obtain ⟨i, u, v⟩ := ih h; /-> i : ℕ;  u : i < n;  v : g i ≤ x ∧ x ≤ g (i + 1) -/ exact ⟨i, by omega, v⟩
      --> h : g n ≤ x
      · exact ⟨n, by omega, h, b⟩
  obtain ⟨i, u, v⟩ := this
  --> i : ℕ;  u : i < n;  v : g i ≤ x ∧ x ≤ g (i + 1)
  obtain ⟨s, t, p, q, r, e⟩ := Icc_subset_segment (𝕜 := ℝ) v
  --> s t : ℝ;  p : 0 ≤ s;  q : 0 ≤ t;  r : s + t = 1;  e : s • g i + t • g (i + 1) = x
  obtain rfl : s = 1-t := by linarith
  exact ⟨t, i, q, p, u, e.symm⟩
section
variable {g : ℕ → ℝ} {n i : ℕ} {x t : ℝ}
def gh2 (g : ℕ → ℝ) (i : ℕ) := max ((g (i+1)-g i)^2) ((g (i-1)-g i)^2)
lemma gh2_le (g : ℕ → ℝ) (i) : (g (i+1)-g i)^2 ≤ gh2 g i ∧ (g (i+1)-g i)^2 ≤ gh2 g (i+1) :=
  ⟨le_max_left _ _, le_max_of_le_right (by simp only [Nat.add_sub_cancel]; /-> ⊢ (g (i + 1) - g i) ^ 2 ≤ (g i - g (i + 1)) ^ 2 -/ linarith)⟩
lemma Ax.m2 (h : Ax g n x t i) {F G : ℕ → ℝ} (a : F i ≤ G i) (b : F (i+1) ≤ G (i+1)) : av t i F ≤ av t i G :=
  add_le_add (mul_le_mul_of_nonneg_left a h.b) (mul_le_mul_of_nonneg_left b h.a)
lemma Ax.m (h : Ax g n x t i) {F G : ℕ → ℝ} (a : ∀ j < n+1, F j ≤ G j) : av t i F ≤ av t i G :=
  have := h.c; h.m2 (a _ (by omega)) (a _ (by omega))
lemma Ax.nn (h : Ax g n x t i) (F : ℕ → ℕ) : 0 ≤ av t i fun j => F j := by
  have := h.a; have := h.b; unfold av; /-> this✝ : 0 ≤ t;  this : 0 ≤ 1 - t  ⊢ 0 ≤ (1 - t) * (fun j => ↑(F j)) i + t * (fun j => ↑(F j)) (i + 1) -/ positivity
lemma Ax.sq (h : Ax g n x t i) (R) : av t i (fun j => (g j-R)^2-gh2 g j/4) ≤ (x-R)^2 := by
  obtain ⟨a, b⟩ := gh2_le g i
  --> a : (g (i + 1) - g i) ^ 2 ≤ gh2 g i;  b : (g (i + 1) - g i) ^ 2 ≤ gh2 g (i + 1)
  refine (h.m2 (G := fun j => (g j-R)^2-(g (i+1)-g i)^2/4) (by linarith) (by linarith)).trans ?_
  --> ⊢ (av t i fun j => (g j - R) ^ 2 - (g (i + 1) - g i) ^ 2 / 4) ≤ (x - R) ^ 2
  rw [h.e]; unfold av; /-> ⊢ (1 - t) * (fun j => …) i + t * (fun j => (g j - R) ^ 2 - (g (i + 1) - g i) ^ 2 / 4) (i + 1) ≤ ((1 - t) * g i + t * g (i + 1) - R) ^ 2 -/ linarith [sq_nonneg ((g (i+1)-g i)*(t-1/2))]
lemma exp_tan (a b : ℝ) : exp a*(1+b-a) ≤ exp b := by
  rw [show exp b = exp a*exp (b-a) by simp [← exp_add]]; gcongr; linarith [add_one_le_exp (b-a)]
lemma Ax.hi (h : Ax g n x t i) (R c) {b} (hb : 0 ≤ b) : exp c*exp (-b*(x-R)^2) ≤ av t i fun j => exp c*exp (-(b*(g j-R)^2)+b*(gh2 g j/4)) := by
  refine le_trans ?_ (h.m fun j _ => mul_le_mul_of_nonneg_left (exp_tan (-b*(x-R)^2) _) (exp_pos c).le)
  --> ⊢ rexp c * rexp (-b * (x - R) ^ 2) ≤ av t i fun j => rexp c * (rexp (-b * (x - R) ^ 2) * (1 + … - -b * (x - R) ^ 2))
  have := mul_le_mul_of_nonneg_left (h.sq R) (show 0 ≤ exp c*exp (-b*(x-R)^2)*b by positivity)
  --> this : (rexp c * rexp (-b * (x - R) ^ 2) * b * av t i fun j => (g j - R) ^ 2 - gh2 g j / 4) ≤ rexp c * rexp (-b * (x - R) ^ 2) * b * (x - R) ^ 2
  simp only [av] at *; /-> this : … * ((1 - t) * ((g i - R) ^ 2 - gh2 g i / 4) + t * ((g (i + 1) - R) ^ 2 - gh2 g (i + 1) / 4)) ≤ …  ⊢ rexp c * rexp (-b * (x - R) ^ 2) ≤ (1 - t) * (rexp c * (rexp (-b * (x - R) ^ 2) * (1 + (-(b * (g i - R) ^ 2) + b * (gh2 g i / 4)) - -b * (x - R) ^ 2))) + t * (rexp c * (rexp (-b * (x - R) ^ 2) * (1 + (-(b * (g (i + 1) - R) ^ 2) + b * (gh2 g (i + 1) / 4)) - -b * (x - R) ^ 2))) -/ linarith
lemma Ax.lo (h : Ax g n x t i) (R c) {b} (hb : 0 ≤ b) : av t i (fun j => exp c*exp (-(b*(g j-R)^2)-gh2 (fun j => b*(g j-R)^2) j/8)) ≤ exp c*exp (-b*(x-R)^2) := by
  set q := fun j => b*(g j-R)^2
  --> ⊢ (av t i fun j => rexp c * rexp (-(b * (g j - R) ^ 2) - gh2 q j / 8)) ≤ rexp c * rexp (-b * (x - R) ^ 2)
  obtain ⟨u, v⟩ := gh2_le q i
  --> u : (q (i + 1) - q i) ^ 2 ≤ gh2 q i;  v : (q (i + 1) - q i) ^ 2 ≤ gh2 q (i + 1)
  refine (h.m2 (G := fun j => exp c*(exp (-q i-(q (i+1)-q i)^2/8)*exp (q i-q j))) ?_ ?_).trans ?_
  --> ⊢ rexp c * rexp (-(b * (g i - R) ^ 2) - gh2 q i / 8) ≤ rexp c * (rexp (-q i - (q (i + 1) - q i) ^ 2 / 8) * rexp (q i - q i))
  iterate 2 (gcongr _*?_; rw [← exp_add, exp_le_exp]; simp only [q] at *; linarith)
  --> ⊢ (av t i fun j => rexp c * (rexp (-q i - (q (i + 1) - q i) ^ 2 / 8) * rexp (q i - q j))) ≤ rexp c * rexp (-b * (x - R) ^ 2)
  calc _ = exp c*(exp (-q i-(q (i+1)-q i)^2/8)*(1-t+t*exp (q i-q (i+1)))) := by simp only [av, sub_self, exp_zero]; /-> ⊢ (1 - t) * (rexp c * (… * 1)) + t * (rexp c * (… * rexp (q i - q (i + 1)))) = rexp c * (rexp (-q i - (q (i + 1) - q i) ^ 2 / 8) * …) -/ ring
    _ ≤ exp c*(exp (-q i-(q (i+1)-q i)^2/8)*exp (t*(q i-q (i+1))+(q i-q (i+1))^2/8)) := by gcongr _*(_*?_); /-> ⊢ 1 - t + t * rexp (q i - q (i + 1)) ≤ rexp (t * (q i - q (i + 1)) + (q i - q (i + 1)) ^ 2 / 8) -/ exact hoef h.a (by linarith [h.b]) _
    _ ≤ _ := by
      gcongr _*?_; rw [← exp_add, exp_le_exp, h.e]; simp only [q, av]
      --> ⊢ -(b * (g i - R) ^ 2) - (b * (g (i + 1) - R) ^ 2 - b * (g i - R) ^ 2) ^ 2 / 8 + (t * (b * (g i - R) ^ 2 - b * (g (i + 1) - R) ^ 2) + (b * (g i - R) ^ 2 - b * (g (i + 1) - R) ^ 2) ^ 2 / 8) ≤ -b * ((1 - t) * g i + t * g (i + 1) - R) ^ 2
      linarith [mul_nonneg (mul_nonneg hb (mul_nonneg h.a h.b)) (sq_nonneg (g (i+1)-g i))]
end
lemma isq_tan {A : ℝ} (h : 0 < A) : ∃ s, 0 ≤ s ∧ ∀ a, 0 < a → (√A)⁻¹-s*(a-A) ≤ (√a)⁻¹ := by
  refine ⟨1/(2*√A^3), by positivity, fun a k => ?_⟩
  --> a : ℝ;  k : 0 < a  ⊢ (√A)⁻¹ - 1 / (2 * √A ^ 3) * (a - A) ≤ (√a)⁻¹
  have (u v : ℝ) (p : 0 < u) (q : 0 < v) : u⁻¹-1/(2*u^3)*(v^2-u^2) ≤ v⁻¹ := by
    rw [← sub_nonneg, show v⁻¹-(u⁻¹-1/(2*u^3)*(v^2-u^2)) = (u-v)^2*(2*u+v)/(2*u^3*v) by field_simp; ring]; /-> ⊢ 0 ≤ (u - v) ^ 2 * (2 * u + v) / (2 * u ^ 3 * v) -/ positivity
  simpa only [sq_sqrt h.le, sq_sqrt k.le] using this _ _ (sqrt_pos.2 h) (sqrt_pos.2 k)
lemma soft {q : ℝ} (h : 0 ≤ q) : (√q)⁻¹ ≤ (√(q+0.00000025))⁻¹+0.00025*q⁻¹ := by
  rcases h.eq_or_lt with rfl | k
  --> h : 0 ≤ 0  ⊢ (√0)⁻¹ ≤ (√(0 + 25e-8))⁻¹ + 25e-5 * 0⁻¹
  · rw [sqrt_zero, inv_zero]; /-> ⊢ 0 ≤ (√(0 + 25e-8))⁻¹ + 25e-5 * 0 -/ positivity
  --> k : 0 < q
  obtain ⟨r, p, rfl⟩ : ∃ r, 0 < r ∧ q = r^2 := ⟨√q, sqrt_pos.2 k, (sq_sqrt h).symm⟩
  --> ⊢ (√(r ^ 2))⁻¹ ≤ (√(r ^ 2 + 25e-8))⁻¹ + 25e-5 * (r ^ 2)⁻¹
  rw [sqrt_sq p.le]
  --> ⊢ r⁻¹ ≤ (√(r ^ 2 + 25e-8))⁻¹ + 25e-5 * (r ^ 2)⁻¹
  have a : 0 < r^2+0.00000025 := by positivity
  have b := sq_sqrt a.le; have c := sqrt_pos.2 a
  --> b : √(r ^ 2 + 25e-8) ^ 2 = r ^ 2 + 25e-8;  c : 0 < √(r ^ 2 + 25e-8)
  generalize √(r^2+0.00000025) = s at *
  --> s : ℝ;  b : s ^ 2 = r ^ 2 + 25e-8;  c : 0 < s  ⊢ r⁻¹ ≤ s⁻¹ + 25e-5 * (r ^ 2)⁻¹
  have : 0.0005 ≤ s := by nlinarith
  have : 0 ≤ r^2+0.00025*s-r*s := by nlinarith [sq_nonneg (r-s)]
  rw [← sub_nonneg, show s⁻¹+0.00025*(r^2)⁻¹-r⁻¹ = (r^2+0.00025*s-r*s)/(r^2*s) by field_simp]; /-> ⊢ 0 ≤ (r ^ 2 + 25e-5 * s - r * s) / (r ^ 2 * s) -/ positivity

end Q end
-- Qf
set_option maxRecDepth 10000 set_option maxHeartbeats 800000 noncomputable section namespace Q open MeasureTheory Real Finset Filter Topology
def qf (n : ℕ) (M : ℕ → ℕ → ℝ) (x : ℕ → ℝ) := ∑ i ∈ range n, ∑ j ∈ range n, x i*M i j*x j
def lf (n : ℕ) (r x : ℕ → ℝ) := ∑ j ∈ range n, r j*x j
section
variable {n m : ℕ} {x y r s : ℕ → ℝ} {A B M : ℕ → ℕ → ℝ} {c : ℝ}
lemma z0 : (0.0:ℝ) = 0 := by norm_num
lemma z1 : (1.0:ℝ) = 1 := by norm_num
lemma psq (h : Numerics.psd n M) (x) : 0 ≤ qf n M x := h x
lemma qf_add : qf n (fun i j => A i j+B i j) x = qf n (fun i j => A i j) x+qf n (fun i j => B i j) x := by simp [qf, mul_add, add_mul, sum_add_distrib]
lemma qf_sub : qf n (fun i j => A i j-B i j) x = qf n (fun i j => A i j) x-qf n (fun i j => B i j) x := by simp [qf, mul_sub, sub_mul]
lemma sc {ι} {s : Finset ι} {f g : ι → ℝ} (h : ∀ i, f i = g i) : ∑ i ∈ s, f i = ∑ i ∈ s, g i := sum_congr rfl fun i _ => h i
lemma scr {f g : ℕ → ℝ} (h : ∀ i < n, f i = g i) : ∑ i ∈ range n, f i = ∑ i ∈ range n, g i := sum_congr rfl fun i k => h i (mem_range.1 k)
lemma qf_mul : qf n (fun i j => c*A i j) x = c*qf n (fun i j => A i j) x := by
  simp only [qf, mul_sum]; /-> ⊢ ∑ x_1 ∈ range n, ∑ x_2 ∈ range n, x x_1 * (c * A x_1 x_2) * x x_2 = ∑ x_1 ∈ range n, ∑ i ∈ range n, c * (x x_1 * A x_1 i * x i) -/ exact sc fun i => sc fun j => by ring
lemma qf_div : qf n (fun i j => A i j/c) x = qf n (fun i j => A i j) x/c := by simp only [div_eq_inv_mul, qf_mul]
lemma qf_sum {A : ℕ → ℕ → ℕ → ℝ} : qf n (fun i j => ∑ k ∈ range m, A k i j) x = ∑ k ∈ range m, qf n (fun i j => A k i j) x := by
  induction m with
  --> ⊢ qf n (fun i j => ∑ k ∈ range 0, A k i j) x = ∑ k ∈ range 0, qf n (fun i j => A k i j) x
  | zero => simp [qf]
  --> h : qf n (fun i j => ∑ k ∈ range m, A k i j) x = ∑ k ∈ range m, qf n (fun i j => A k i j) x
  --> ⊢ qf n (fun i j => ∑ k ∈ range (m + 1), A k i j) x = ∑ k ∈ range (m + 1), qf n (fun i j => A k i j) x
  | succ m h => simp only [sum_range_succ, qf_add, h]
lemma qf_rk : qf n (fun i j => r i*s j) x = lf n (fun i => r i) x*lf n (fun i => s i) x := by
  simp only [qf, lf, sum_mul_sum]; /-> ⊢ ∑ x_1 ∈ range n, ∑ x_2 ∈ range n, x x_1 * (r x_1 * s x_2) * x x_2 = ∑ i ∈ range n, ∑ j ∈ range n, r i * x i * (s j * x j) -/ exact sc fun i => sc fun j => by ring
lemma qf_tr : qf n (fun i j => A j i) x = qf n A x := by
  unfold qf; rw [sum_comm]; /-> ⊢ ∑ y ∈ range n, ∑ x_1 ∈ range n, x x_1 * (fun i j => A j i) x_1 y * x y = ∑ i ∈ range n, ∑ j ∈ range n, x i * A i j * x j -/ exact sc fun i => sc fun j => by ring
lemma qf_c (h : ∀ i < n, ∀ j < n, A i j = B i j) (k : ∀ i < n, x i = y i) : qf n A x = qf n B y :=
  scr fun i a => scr fun j b => by rw [h i a j b, k i a, k j b]
lemma qf_x (k : ∀ i < n, x i = y i) : qf n A x = qf n A y := qf_c (fun _ _ _ _ => rfl) k
lemma lf_c (h : ∀ i < n, r i = s i) (k : ∀ i < n, x i = y i) : lf n r x = lf n s y := scr fun i a => by rw [h i a, k i a]
lemma qf_cg : qf n (fun i j => if i < j then 0.0 else (if i = j then 0.5 else 1.0)*∑ k ∈ range m, A i k*∑ l ∈ range m, (M k l+M l k)*A j l) x = qf m (fun k l => M k l) fun k => lf n (fun j => A j k) x := by
  let C i j := ∑ k ∈ range m, ∑ l ∈ range m, M k l*(A i k*A j l)
  have e i j : ∑ k ∈ range m, A i k*∑ l ∈ range m, (M k l+M l k)*A j l = C i j+C j i := by
    simp only [C]; rw [sum_comm (f := fun k l => M k l*(A j k*A i l))]; simp only [mul_sum, ← sum_add_distrib]
    --> ⊢ ∑ x ∈ range m, ∑ i_1 ∈ range m, A i x * ((M x i_1 + M i_1 x) * A j i_1) = ∑ x ∈ range m, ∑ x_1 ∈ range m, (M x x_1 * (A i x * A j x_1) + M x_1 x * (A j x_1 * A i x))
    exact sc fun i => sc fun j => by ring
  have h (D : ℕ → ℕ → ℝ) (h : ∀ i j, D i j+D j i = C i j+C j i) : qf n D x = qf n C x := by
    have := qf_c (n := n) (x := x) (fun i _ j _ => h i j) fun _ _ => rfl
    --> this : qf n (fun i j => D i j + D j i) x = qf n (fun i j => C i j + C j i) x
    rw [qf_add, qf_add, qf_tr (A := D), qf_tr (A := C)] at this; /-> this : qf n (fun i j => D i j) x + qf n D x = qf n (fun i j => C i j) x + qf n C x -/ linarith
  simp only [e]; rw [h]
  --> ⊢ qf n C x = qf m (fun k l => M k l) fun k => lf n (fun j => A j k) x
  · simp only [C, qf_sum, qf_mul, qf_rk]; /-> ⊢ ∑ x_1 ∈ range m, ∑ x_2 ∈ range m, M x_1 x_2 * (lf n (fun i => A i x_1) x * lf n (fun i => A i x_2) x) = … -/ exact sc fun i => sc fun j => by ring
  --> ⊢ ∀ (i j : ℕ), ((if i < j then 0.0 else (if i = j then 0.5 else 1.0) * (C i j + C j i)) + if j < i then 0.0 else (if j = i then 0.5 else 1.0) * (C j i + C i j)) = C i j + C j i
  · intro i j; /-> i j : ℕ -/ split_ifs <;> first | omega | (subst_vars; norm_num; try ring)
lemma lf_add : lf n (fun j => r j+s j) x = lf n (fun j => r j) x+lf n (fun j => s j) x := by simp [lf, add_mul, sum_add_distrib]
lemma lf_sub : lf n (fun j => r j-s j) x = lf n (fun j => r j) x-lf n (fun j => s j) x := by simp [lf, sub_mul]
lemma lf_mul : lf n (fun j => c*r j) x = c*lf n (fun j => r j) x := by simp [lf, mul_sum, mul_assoc]
lemma lf_div : lf n (fun j => r j/c) x = lf n (fun j => r j) x/c := by simp only [div_eq_inv_mul, lf_mul]
lemma lf_sum : lf n (fun j => ∑ k ∈ range m, A k j) x = ∑ k ∈ range m, lf n (fun j => A k j) x := by
  simp only [lf, sum_mul]; /-> ⊢ ∑ x_1 ∈ range n, ∑ i ∈ range m, A i x_1 * x x_1 = ∑ k ∈ range m, ∑ x_1 ∈ range n, A k x_1 * x x_1 -/ exact sum_comm
lemma lf_dl {k} (h : k < n) : lf n (fun j => if k = j then 1.0 else 0.0) x = x k := by simp [lf, z0, z1, h]
lemma qf_dg : qf n (fun i j => (if i = j then 1.0 else 0.0)*r i) x = ∑ i ∈ range n, r i*x i^2 :=
  scr fun i h => by simp [z0, z1, h]; /-> ⊢ x i * r i * x i = r i * x i ^ 2 -/ ring
lemma qf_dl : qf n (fun i j => if i = j then 1.0 else 0.0) x = ∑ i ∈ range n, x i^2 :=
  scr fun i h => by simp [z0, z1, h]; /-> ⊢ x i * x i = x i ^ 2 -/ ring
lemma qf_sm : qf n A (fun i => c*x i) = c^2*qf n A x := by
  simp only [qf, mul_sum]; /-> ⊢ ∑ x_1 ∈ range n, ∑ x_2 ∈ range n, c * x x_1 * A x_1 x_2 * (c * x x_2) = ∑ x_1 ∈ range n, ∑ i ∈ range n, c ^ 2 * (x x_1 * A x_1 i * x i) -/ exact sc fun i => sc fun j => by ring
def cat (n : ℕ) (x y : ℕ → ℝ) (i : ℕ) := if i < n then x i else y (i-n)
lemma cat_l {i} (h : i < n) : cat n x y i = x i := if_pos h
lemma cat_r (i) : cat n x y (n+i) = y i := by simp [cat]
lemma lf_cat : lf (n+m) (fun j => if j < n then r j else 0.0) (cat n x y) = lf n r x := by
  rw [lf, sum_range_add]; simp [z0]; /-> ⊢ (∑ x_1 ∈ range n, if x_1 < n then r x_1 * cat n x y x_1 else 0) = lf n r x -/ exact scr fun i h => by simp [cat, h]
lemma qf_cat : qf (n+n) (fun i j => if i < n then if j < n then A i j else 0.0 else if j < n then B (i-n) j else M (i-n) (j-n)) (cat n x y) = qf n A x+lf n (fun i => lf n (fun j => B i j) x) y+qf n M y := by
  rw [qf, sum_range_add, add_assoc]; congr 1
  --> ⊢ ∑ x_1 ∈ range n, ∑ j ∈ range (n + n), (cat n x y x_1 * if x_1 < n then if j < n then A x_1 j else 0.0 else if j < n then B (x_1 - n) j else M (x_1 - n) (j - n)) * cat n x y j = qf n A x
  · refine scr fun i h => ?_
    --> i : ℕ;  h : i < n
    --> ⊢ ∑ j ∈ range (n + n), (cat n x y i * if i < n then if j < n then A i j else 0.0 else if j < n then B (i - n) j else M (i - n) (j - n)) * cat n x y j = ∑ j ∈ range n, x i * A i j * x j
    rw [sum_range_add]; simp [z0, h]; /-> ⊢ (∑ x_1 ∈ range n, if x_1 < n then cat n x y i * A i x_1 * cat n x y x_1 else 0) = ∑ j ∈ range n, x i * A i j * x j -/ exact scr fun j k => by simp [cat, h, k]
  --> ⊢ ∑ x_1 ∈ range n, ∑ j ∈ range (n + n), (cat n x y (n + x_1) * if n + x_1 < n then if j < n then A (n + x_1) j else 0.0 else if j < n then B (n + x_1 - n) j else M (n + x_1 - n) (j - n)) * cat n x y j = … + qf n M y
  · rw [lf, qf, ← sum_add_distrib]; refine sc fun i => ?_
    --> i : ℕ
    --> ⊢ ∑ j ∈ range (n + n), (cat n x y (n + i) * if n + i < n then if j < n then A (n + i) j else 0.0 else if j < n then B (n + i - n) j else M (n + i - n) (j - n)) * cat n x y j = lf n (fun j => B i j) x * y i + ∑ j ∈ range n, y i * M i j * y j
    rw [sum_range_add, lf, sum_mul]; congr 1 <;> refine scr fun j k => ?_ <;> simp [cat, k]; /-> j : ℕ;  k : j < n  ⊢ y i * B i j * x j = B i j * x j * y i -/ ring
variable {E : Type*} [AddCommGroup E] [Module ℝ E] (K : BF E) {p : ℕ → E}
def lc (n : ℕ) (p : ℕ → E) (x : ℕ → ℝ) := ∑ i ∈ range n, x i • p i
lemma lc_r (f) : K f (lc n p x) = lf n (fun j => K f (p j)) x := by simp [lc, lf, mul_comm]
lemma lc_R (f) : K f (lc n p x) = ∑ j ∈ range n, x j*K f (p j) := by simp [lc]
lemma lc_l (f) : K (lc n p x) f = ∑ j ∈ range n, x j*K (p j) f := by simp [lc]
lemma lc_b {q} : K (lc n p x) (lc m q y) = ∑ i ∈ range n, ∑ j ∈ range m, x i*K (p i) (q j)*y j := by
  rw [lc_l]; /-> ⊢ ∑ j ∈ range n, x j * (K (p j)) (lc m q y) = ∑ i ∈ range n, ∑ j ∈ range m, x i * (K (p i)) (q j) * y j -/ simp only [lc_r, lf, mul_sum, mul_assoc]
lemma lc_q : qf n (fun i j => K (p i) (p j)) x = K (lc n p x) (lc n p x) := (lc_b K).symm
/-- Bazley: a dual bound evaluated at `m = B e`. -/
lemma baz {F : ℝ} (B : ℕ → ℕ → ℝ) (h : ∀ m, 2*lf n m x-qf n M m ≤ F) :
    2*qf n B x-qf n M (fun k => lf n (fun j => B k j) x) ≤ F := by
  refine le_of_eq_of_le ?_ (h fun k => lf n (fun j => B k j) x); congr 2
  --> ⊢ qf n B x = lf n (fun k => lf n (fun j => B k j) x) x
  simp only [qf, lf, sum_mul]; /-> ⊢ ∑ i ∈ range n, ∑ j ∈ range n, x i * B i j * x j = ∑ x_1 ∈ range n, ∑ i ∈ range n, B x_1 i * x i * x x_1 -/ exact sc fun i => sc fun j => by ring
lemma cs2 (sy : ∀ f g, K f g = K g f) (nn : ∀ f, 0 ≤ K f f) (u f) : 2*K u f-K u u ≤ K f f := by
  have := nn (u-f); simp [sy f u] at this; /-> this : (K u) f ≤ (K u) u - (K u) f + (K f) f -/ linarith
end

end Q end
-- Five
set_option maxRecDepth 10000 set_option maxHeartbeats 800000 noncomputable section namespace Q open MeasureTheory Real Finset Filter Topology
abbrev X5 := Fin 5 → Space
abbrev P5 := Equiv.Perm (Fin 5)
instance : Measure.IsAddHaarMeasure (volume : Measure X5) := Measure.pi.isAddHaarMeasure _
def W : Type := H1 X5
instance : AddCommGroup W := inferInstanceAs (AddCommGroup (H1 X5))
instance : Module ℝ W := inferInstanceAs (Module ℝ (H1 X5))
def ew : W →ₗ[ℝ] X5 → ℝ := (H1 X5).subtype
def W.mk (f) (h : f ∈ H1 X5) : W := (⟨f, h⟩ : H1 X5)
@[simp] lemma ew_mk (f h) : ew (W.mk f h) = f := rfl
lemma W.h (f : W) : ew f ∈ H1 X5 := Subtype.prop (p := (· ∈ H1 X5)) f
lemma W.ext {f g : W} (h : ∀ x, ew f x = ew g x) : f = g := Subtype.ext (funext h)
def e5 (i : Fin 5) (k : Fin 3) : X5 := Pi.single i (ek k)
abbrev JI := Option (Fin 5 × Fin 3)
def jf : JI → (X5 → ℝ) → X5 → ℝ | none, f => f | some p, f => Dv (e5 p.1 p.2) f
def jl (o : JI) : W →ₗ[ℝ] X5 → ℝ := ⟨⟨fun f => jf o (ew f), fun f g => by cases o; rfl; exact Dv_add f.h.1 g.h.1 _⟩, fun c f => by cases o; rfl; /-> val✝ : Fin 5 × Fin 3  ⊢ { toFun := fun f => jf (some val✝) (ew f), map_add' := ⋯ }.toFun (c • f) = (RingHom.id ℝ) c • { toFun := fun f => jf (some val✝) (ew f), map_add' := ⋯ }.toFun f -/ exact Dv_smul f.h.1 c _⟩
lemma jl_eq (o f) : jl o f = jf o (ew f) := rfl
lemma jl_2 (o) (f : W) : MemLp (jl o f) 2 volume := by cases o; /-> ⊢ MemLp ((jl none) f) 2 volume -/ exacts [f.h.2.1, f.h.2.2 _]
def JB (o : JI) : BF W := mkB (fun _ => 1) (jl o) (jl o) fun f g => ((jl_2 o f).integrable_mul (jl_2 o g)).const_mul 1
lemma JB_hi (o f g) : HI (fun x => jf o (ew f) x*jf o (ew g) x) (JB o f g) := ⟨(jl_2 o f).integrable_mul (jl_2 o g), by simp [JB, mkB, jl_eq]⟩
lemma JB_nn (o f) : 0 ≤ JB o f f := (JB_hi o f f).nn fun _ => mul_self_nonneg _
lemma JB_sy (o f g) : JB o f g = JB o g f := (JB_hi o f g).eq (JB_hi o g f) fun _ => mul_comm _ _
abbrev JH := PiLp 2 fun _ : JI => Lp ℝ 2 (volume : Measure X5)
def jet : W →ₗ[ℝ] JH := ⟨⟨fun f => WithLp.toLp 2 fun o => (jl_2 o f).toLp, fun f g => PiLp.ext fun o => by
  --> ⊢ (WithLp.toLp 2 fun o => MemLp.toLp ((jl o) (f + g)) ⋯).ofLp o = ((WithLp.toLp 2 fun o => MemLp.toLp ((jl o) f) ⋯) + WithLp.toLp 2 fun o => MemLp.toLp ((jl o) g) ⋯).ofLp o
  simp only [map_add]; exact MemLp.toLp_add (jl_2 o f) (jl_2 o g)⟩, fun c f => PiLp.ext fun o => by
  --> ⊢ ({ toFun := fun f => WithLp.toLp 2 fun o => MemLp.toLp ((jl o) f) ⋯, map_add' := ⋯ }.toFun (c • f)).ofLp o = ((RingHom.id ℝ) c • { toFun := fun f => WithLp.toLp 2 fun o => MemLp.toLp ((jl o) f) ⋯, map_add' := ⋯ }.toFun f).ofLp o
  simp only [map_smul]; /-> ⊢ MemLp.toLp (c • (jl o) f) ⋯ = ((RingHom.id ℝ) c • WithLp.toLp 2 fun o => MemLp.toLp ((jl o) f) ⋯).ofLp o -/ exact MemLp.toLp_const_smul c (jl_2 o f)⟩
lemma jet_ae (f o) : jet f o =ᵐ[volume] jf o (ew f) := (jl_2 o f).coeFn_toLp
instance : SeminormedAddCommGroup W := SeminormedAddCommGroup.induced W JH jet
instance : NormedSpace ℝ W := ⟨fun c f => by show ‖jet (c • f)‖ ≤ _*‖jet f‖; /-> ⊢ ‖jet (c • f)‖ ≤ ‖c‖ * ‖jet f‖ -/ rw [map_smul, norm_smul]⟩
lemma W.nr (f : W) : ‖f‖^2 = ∑ o, JB o f f := by
  show ‖jet f‖^2 = _
  --> ⊢ ‖jet f‖ ^ 2 = ∑ o, ((JB o) f) f
  rw [← real_inner_self_eq_norm_sq, PiLp.inner_apply]; refine sum_congr rfl fun o _ => ?_
  --> o : JI;  x✝ : o ∈ univ  ⊢ inner ℝ ((jet f).ofLp o) ((jet f).ofLp o) = ((JB o) f) f
  rw [L2.inner_def, ← (JB_hi o f f).2]; refine integral_congr_ae ?_
  --> ⊢ (fun a => inner ℝ (↑↑((jet f).ofLp o) a) (↑↑((jet f).ofLp o) a)) =ᵐ[volume] fun x => jf o (ew f) x * jf o (ew f) x
  filter_upwards [jet_ae f o] with x h; rw [h]; /-> x : X5;  h : ↑↑((jet f).ofLp o) x = jf o (ew f) x  ⊢ inner ℝ (jf o (ew f) x) (jf o (ew f) x) = jf o (ew f) x * jf o (ew f) x -/ rfl
lemma JB_le (o f) : JB o f f ≤ ‖f‖^2 := by rw [W.nr]; /-> ⊢ ((JB o) f) f ≤ ∑ o, ((JB o) f) f -/ exact single_le_sum (fun o _ => JB_nn o f) (mem_univ o)
lemma bcs {M} [AddCommGroup M] [Module ℝ M] (B : BF M) (s : ∀ f g, B f g = B g f) (n : ∀ f, 0 ≤ B f f) (f g) : B f g^2 ≤ B f f*B g g := by
  have := discrim_le_zero (a := B f f) (b := 2*B f g) (c := B g g) fun t => by
    --> t : ℝ  ⊢ 0 ≤ (B f) f * (t * t) + 2 * (B f) g * t + (B g) g
    have := n (t • f+g); simp [s g f] at this; /-> this : 0 ≤ t * (t * (B f) f + (B f) g) + (t * (B f) g + (B g) g) -/ linarith
  --> this : discrim ((B f) f) (2 * (B f) g) ((B g) g) ≤ 0
  unfold discrim at this; /-> this : (2 * (B f) g) ^ 2 - 4 * (B f) f * (B g) g ≤ 0 -/ linarith
structure CB (B : BF W) : Prop where
  s : ∀ f g, B f g = B g f
  c : Continuous fun p : W × W => B p.1 p.2
lemma CB.of {B : BF W} (s : ∀ f g, B f g = B g f) (n : ∀ f, 0 ≤ B f f) (C) (b : ∀ f, B f f ≤ C*‖f‖^2) : CB B := by
  refine ⟨s, (B.mkContinuous₂ |C| fun f g => ?_).continuous₂⟩
  --> f g : W  ⊢ ‖(B f) g‖ ≤ |C| * ‖f‖ * ‖g‖
  refine abs_le_of_sq_le_sq ((bcs B s n f g).trans ((mul_le_mul (b f) (b g) (n g) ((n f).trans (b f))).trans_eq ?_)) (by positivity)
  --> ⊢ C * ‖f‖ ^ 2 * (C * ‖g‖ ^ 2) = (|C| * ‖f‖ * ‖g‖) ^ 2
  simp only [mul_pow, sq_abs]; /-> ⊢ C * ‖f‖ ^ 2 * (C * ‖g‖ ^ 2) = C ^ 2 * ‖f‖ ^ 2 * ‖g‖ ^ 2 -/ ring
lemma CB.add {A B} (a : CB A) (b : CB B) : CB (A+B) := ⟨fun f g => by simp [a.s f g, b.s f g], a.c.add b.c⟩
lemma CB.sub {A B} (a : CB A) (b : CB B) : CB (A-B) := ⟨fun f g => by simp [a.s f g, b.s f g], a.c.sub b.c⟩
lemma CB.smul {A} (a : CB A) (c : ℝ) : CB (c • A) := ⟨fun f g => by simp [a.s f g], a.c.const_mul c⟩
lemma CB.sum {ι} (s : Finset ι) {A : ι → BF W} (a : ∀ i, CB (A i)) : CB (∑ i ∈ s, A i) :=
  sum_induction _ CB (fun _ _ => CB.add) ⟨fun _ _ => rfl, continuous_const (y := (0:ℝ))⟩ fun i _ => a i
lemma CB.ct {A} (a : CB A) {Y} [TopologicalSpace Y] {f g : Y → W} (h : Continuous f) (k : Continuous g) : Continuous fun y => A (f y) (g y) := by
  have := a.c.comp (h.prodMk k); /-> this : Continuous[inst✝, _] ((fun p => (A p.1) p.2) ∘ fun x => (f x, g x)) -/ exact this
lemma JB_cb (o) : CB (JB o) := .of (JB_sy o) (JB_nn o) 1 (by simpa using JB_le o)
def N5 := JB none
lemma N5_hi (f g) : HI (fun x => ew f x*ew g x) (N5 f g) := JB_hi none f g
lemma N5_cb : CB N5 := JB_cb _
def K5 (i : Fin 5) : BF W := (1/2:ℝ) • ∑ k, JB (some (i,k))
lemma K5_eq (i f g) : K5 i f g = 1/2*∑ k, JB (some (i,k)) f g := by simp [K5]
structure W5 (w : X5 → ℝ) : Prop where
  m : Measurable w
  n : ∀ x, 0 ≤ w x
  b : ∃ C, ∀ f : W, ∃ u, HI (fun x => w x*(ew f x*ew f x)) u ∧ u ≤ C*‖f‖^2
@[fun_prop] lemma W.ms (f : W) : Measurable (ew f) := f.h.1.continuous.measurable
lemma W5.int {w} (h : W5 w) (f g) : Integrable fun x => w x*(ew f x*ew g x) := by
  obtain ⟨C, b⟩ := h.b; choose u a _ using b
  --> C : ℝ;  u : W → ℝ;  a : ∀ (f : W), HI (fun x => w x * (ew f x * ew f x)) (u f)
  --> a✝ : ∀ (f : W), u f ≤ C * ‖f‖ ^ 2
  exact ((((a (f+g)).sub (a (f-g))).mul (1/4)).cg (fun x => by simp; ring) rfl).1
def W5.B {w} (h : W5 w) : BF W := mkB w ew ew h.int
lemma W5.hi {w} (h : W5 w) (f g) : HI (fun x => w x*(ew f x*ew g x)) (h.B f g) := ⟨h.int f g, rfl⟩
lemma W5.nn {w} (h : W5 w) (f) : 0 ≤ h.B f f := (h.hi f f).nn fun x => mul_nonneg (h.n x) (mul_self_nonneg _)
lemma W5.cb {w} (h : W5 w) : CB h.B := by
  obtain ⟨C, b⟩ := h.b; choose u a b using b
  --> C : ℝ;  u : W → ℝ;  a : ∀ (f : W), HI (fun x => w x * (ew f x * ew f x)) (u f)
  --> b : ∀ (f : W), u f ≤ C * ‖f‖ ^ 2
  exact .of (fun f g => (h.hi f g).eq (h.hi g f) fun x => by ring) h.nn C fun f => (a f).2.trans_le (b f)
lemma W5.of {w v : X5 → ℝ} (m : Measurable w) (n : ∀ x, 0 ≤ w x) (l : ∀ x, w x ≤ 1+v x) (C) (b : ∀ f : W, ∃ u, HI (fun x => v x*(ew f x*ew f x)) u ∧ u ≤ C*‖f‖^2) : W5 w := by
  refine ⟨m, n, 1+C, fun f => ?_⟩
  --> f : W  ⊢ ∃ u, HI (fun x => w x * (ew f x * ew f x)) u ∧ u ≤ (1 + C) * ‖f‖ ^ 2
  obtain ⟨u, a, b⟩ := b f
  --> u : ℝ;  a : HI (fun x => v x * (ew f x * ew f x)) u;  b : u ≤ C * ‖f‖ ^ 2
  have h := (N5_hi f f).add a
  --> h : HI (fun x => ew f x * ew f x + v x * (ew f x * ew f x)) ((N5 f) f + u)
  have l x : w x*(ew f x*ew f x) ≤ ew f x*ew f x+v x*(ew f x*ew f x) := by nlinarith [l x, mul_self_nonneg (ew f x)]
  have i := HI.of (f := fun x => w x*(ew f x*ew f x)) (h.1.mono' (Measurable.aestronglyMeasurable (by fun_prop)) (.of_forall fun x => by
    --> x : X5  ⊢ ‖w x * (ew f x * ew f x)‖ ≤ ew f x * ew f x + v x * (ew f x * ew f x)
    rw [norm_of_nonneg (mul_nonneg (n x) (mul_self_nonneg _))]; /-> ⊢ w x * (ew f x * ew f x) ≤ ew f x * ew f x + v x * (ew f x * ew f x) -/ exact l x))
  --> i : HI (fun x => w x * (ew f x * ew f x)) (∫ (x : X5), w x * (ew f x * ew f x))
  have : N5 f f ≤ _ := JB_le none f
  --> this : (N5 f) f ≤ ‖f‖ ^ 2
  exact ⟨_, i, by linarith [i.le h l]⟩
lemma W5.bd {w : X5 → ℝ} (m : Measurable w) (n : ∀ x, 0 ≤ w x) (l : ∀ x, w x ≤ 1) : W5 w :=
  .of (v := 0) m n (by simpa) 0 fun f => ⟨0, by simpa using HI.zero, by simp⟩
lemma W5.cou (i) (c : X5 → Space) (d : Differentiable ℝ c) (h : ∀ x k (t : ℝ), c (x+t • e5 i k) = c x) : W5 fun x => ‖x i-c x‖⁻¹ := by
  have := d.continuous.measurable
  --> this : Measurable c
  refine .of (v := fun x => (∑ k, (x i-c x) k^2)⁻¹) (by fun_prop) (fun _ => by positivity) (fun x => ?_) 12 fun f => ?_
  --> x : X5  ⊢ ‖x i - c x‖⁻¹ ≤ 1 + (∑ k, (x i - c x).ofLp k ^ 2)⁻¹
  · rw [← EuclideanSpace.real_norm_sq_eq, ← inv_pow]; /-> ⊢ ‖x i - c x‖⁻¹ ≤ 1 + ‖x i - c x‖⁻¹ ^ 2 -/ nlinarith [sq_nonneg (‖x i-c x‖⁻¹-1/2)]
  --> f : W  ⊢ ∃ u, HI (fun x => (∑ k, (x i - c x).ofLp k ^ 2)⁻¹ * (ew f x * ew f x)) u ∧ u ≤ 12 * ‖f‖ ^ 2
  obtain ⟨w, a, b⟩ := hardy f.h (fun k x => (x i-c x) k) (e5 i) (fun k => differentiable_euclidean.1 (by fun_prop) k) fun j k x t => by
    --> j k : Fin 3;  x : X5;  t : ℝ
    --> ⊢ ((x + t • e5 i k) i - c (x + t • e5 i k)).ofLp j = (x i - c x).ofLp j + t * if j = k then 1 else 0
    rw [h]; simp only [PiLp.sub_apply]
    --> ⊢ ((x + t • e5 i k) i).ofLp j - (c x).ofLp j = (x i).ofLp j - (c x).ofLp j + t * if j = k then 1 else 0
    rw [show (x+t • e5 i k) i = x i+t • ek k by simp [e5], ek_ap]; /-> ⊢ ((x i).ofLp j + t * if j = k then 1 else 0) - (c x).ofLp j = … -/ ring
  --> w : ℝ;  a : HI (fun x => (∑ k, (x i - c x).ofLp k ^ 2)⁻¹ * (ew f x * ew f x)) w
  --> b : w ≤ 4 * ∑ k, ∫ (x : X5), Dv (e5 i k) (ew f) x * Dv (e5 i k) (ew f) x
  have l k : ∫ x, Dv (e5 i k) (ew f) x*Dv (e5 i k) (ew f) x ≤ ‖f‖^2 := (JB_hi (some (i,k)) f f).2.trans_le (JB_le _ _)
  exact ⟨w, a, by rw [Fin.sum_univ_three] at b; /-> b : w ≤ 4 * (((∫ (x : X5), Dv (e5 i 0) (ew f) x * Dv (e5 i 0) (ew f) x) + ∫ (x : X5), Dv (e5 i 1) (ew f) x * Dv (e5 i 1) (ew f) x) + ∫ (x : X5), Dv (e5 i 2) (ew f) x * Dv (e5 i 2) (ew f) x)  ⊢ w ≤ 12 * ‖f‖ ^ 2 -/ linarith [l 0, l 1, l 2]⟩
lemma w5n (i) (c : Space) : W5 fun x => ‖x i-c‖⁻¹ := .cou i _ (differentiable_const c) fun _ _ _ => rfl
lemma w5c (i j) : W5 fun x => ‖x i-x j‖⁻¹ := by
  by_cases h : j = i
  --> h : j = i
  · subst h; /-> ⊢ W5 fun x => ‖x j - x j‖⁻¹ -/ exact .bd (by fun_prop) (by simp) (by simp)
  --> h : ¬j = i
  · exact .cou i (· j) (by fun_prop) (by simp [e5, h])
lemma w5p (i) (c : Space) : W5 fun x => exp (-1.2*‖x i-c‖^2) := .bd (by fun_prop) (fun _ => (exp_pos _).le) fun x => exp_le_one_iff.2 (by nlinarith [sq_nonneg ‖x i-c‖])
def C5 (i j) := (w5c i j).B
lemma HI.pm {f : X5 → ℝ} {v} (h : HI f v) (p : P5) : HI (fun x : X5 => f (x ∘ p)) v := …  -- left out, as it's much like another proof
lemma df_pm (f : W) (p : P5) : Differentiable ℝ fun x : X5 => ew f (x ∘ p) := f.h.1.comp (differentiable_pi.2 fun i => differentiable_apply (p i))
lemma Dv_pm (f : W) (p : P5) (v x) : Dv v (fun x : X5 => ew f (x ∘ p)) x = Dv (v ∘ p) (ew f) (x ∘ p) := Dv_line (df_pm f p) (line_Dv f.h.1 (v ∘ p) (x ∘ p))
lemma l2_pm {f : X5 → ℝ} (h : MemLp f 2 volume) (p : P5) : MemLp (fun x : X5 => f (x ∘ p)) 2 volume :=
  h.comp_measurePreserving (volume_measurePreserving_piCongrLeft (fun _ : Fin 5 => Space) p).symm
def Pm (p : P5) : W →ₗ[ℝ] W := ⟨⟨fun f => W.mk (fun x => ew f (x ∘ p)) ⟨df_pm f p, l2_pm f.h.2.1 p, fun v => by
  --> ⊢ MemLp (Dv v fun x => ew f (x ∘ ⇑p)) 2 volume
  rw [funext (Dv_pm f p v)]; exact l2_pm (f.h.2.2 _) p⟩, fun _ _ => rfl⟩, fun _ _ => rfl⟩
lemma ew_pm (p f) : ew (Pm p f) = fun x => ew f (x ∘ p) := rfl
lemma Pm_mul (p q f) : Pm (p*q) f = Pm p (Pm q f) := rfl
lemma Pm_inv (p f) : Pm p (Pm p⁻¹ f) = f := by rw [← Pm_mul, mul_inv_cancel]; /-> ⊢ (Pm 1) f = f -/ rfl
lemma N5_pm (p f g) : N5 (Pm p f) (Pm p g) = N5 f g := (N5_hi _ _).eq ((N5_hi f g).pm p) fun _ => rfl
lemma JB_pm (p : P5) (i k f g) : JB (some (p i,k)) (Pm p f) (Pm p g) = JB (some (i,k)) f g := (JB_hi _ _ _).eq ((JB_hi _ f g).pm p) fun x => by
  --> ⊢ jf (some (p i, k)) (ew ((Pm p) f)) x * jf (some (p i, k)) (ew ((Pm p) g)) x = jf (some (i, k)) (ew f) (x ∘ ⇑p) * jf (some (i, k)) (ew g) (x ∘ ⇑p)
  have : e5 (p i) k ∘ p = e5 i k := by funext j; /-> j : Fin 5  ⊢ (e5 (p i) k ∘ ⇑p) j = e5 i k j -/ simp [e5, Pi.single_apply]
  simp only [jf, ew_pm, Dv_pm, this]
lemma C5_pm (p : P5) (i j f g) : C5 (p i) (p j) (Pm p f) (Pm p g) = C5 i j f g := ((w5c _ _).hi _ _).eq (((w5c i j).hi f g).pm p) fun _ => rfl
lemma C5_sy (i j f g) : C5 i j f g = C5 j i f g := ((w5c _ _).hi _ _).eq ((w5c j i).hi f g) fun _ => by rw [norm_sub_rev]
@[fun_prop] lemma Pm_ct (p) : Continuous (Pm p) := AddMonoidHomClass.continuous_of_bound _ 1 fun f => by
  --> ⊢ ‖(Pm p) f‖ ≤ 1 * ‖f‖
  rw [one_mul]; refine le_of_sq_le_sq (le_of_eq ?_) (norm_nonneg _)
  --> ⊢ ‖(Pm p) f‖ ^ 2 = ‖f‖ ^ 2
  simp only [W.nr, Fintype.sum_option, Fintype.sum_prod_type]
  --> ⊢ ((JB none) ((Pm p) f)) ((Pm p) f) + ∑ x, ∑ y, ((JB (some (x, y))) ((Pm p) f)) ((Pm p) f) = ((JB none) f) f + ∑ x, ∑ y, ((JB (some (x, y))) f) f
  rw [← Equiv.sum_comp p]; simp only [JB_pm]; /-> ⊢ ((JB none) ((Pm p) f)) ((Pm p) f) + ∑ x, ∑ x_1, ((JB (some (x, x_1))) f) f = ((JB none) f) f + ∑ x, ∑ x_1, ((JB (some (x, x_1))) f) f -/ exact congrArg (·+_) (N5_pm p f f)
lemma HI.pi {n} {f : Fin n → Space → ℝ} {v : Fin n → ℝ} (h : ∀ i, HI (f i) (v i)) : HI (fun x : Fin n → Space => ∏ i, f i (x i)) (∏ i, v i) := …  -- left out, as it's much like another proof
lemma pr_df (a : Fin 5 → V) : Differentiable ℝ fun x : X5 => ∏ i, ev (a i) (x i) := by simp only [Fin.prod_univ_five]; /-> ⊢ Differentiable ℝ fun x => ev (a 0) (x 0) * ev (a 1) (x 1) * ev (a 2) (x 2) * ev (a 3) (x 3) * ev (a 4) (x 4) -/ fun_prop
lemma pr_D (a : Fin 5 → V) (i k x) : Dv (e5 i k) (fun x : X5 => ∏ i, ev (a i) (x i)) x = dk k (a i) (x i)*∏ j ∈ univ.erase i, ev (a j) (x j) := by
  refine Dv_line (pr_df a) (((line_Dv (a i).df (ek k) (x i)).mul_const _).congr_of_eventuallyEq (.of_forall fun t => ?_))
  --> t : ℝ
  --> ⊢ (fun t => ∏ i_1, ev (a i_1) ((x + t • e5 i k) i_1)) t = (fun y => ev (a i) (x i + y • ek k) * ∏ j ∈ univ.erase i, ev (a j) (x j)) t
  beta_reduce; rw [← mul_prod_erase _ _ (mem_univ i)]
  --> ⊢ ev (a i) ((x + t • e5 i k) i) * ∏ x_1 ∈ univ.erase i, ev (a x_1) ((x + t • e5 i k) x_1) = ev (a i) (x i + t • ek k) * ∏ j ∈ univ.erase i, ev (a j) (x j)
  exact congrArg₂ _ (by simp [e5]) (prod_congr rfl fun j h => by simp [e5, ne_of_mem_erase h])
lemma HI.pi1 {f : Space → ℝ} {v} (h : HI f v) (a b : Fin 5 → V) (i) : HI (fun x : X5 => f (x i)*((∏ j ∈ univ.erase i, ev (a j) (x j))*∏ j ∈ univ.erase i, ev (b j) (x j))) (v*∏ j ∈ univ.erase i, S (a j) (b j)) := by
  refine (HI.pi (f := fun j x => if j = i then f x else ev (a j) x*ev (b j) x) (v := fun j => if j = i then v else S (a j) (b j)) fun j => ?_).cg (fun x => ?_) ?_
  --> j : Fin 5
  --> ⊢ HI (fun x => if j = i then f x else ev (a j) x * ev (b j) x) (if j = i then v else (S (a j)) (b j))
  · split_ifs; /-> h✝ : j = i  ⊢ HI (fun x => f x) v -/ exacts [h, S_hi _ _]
  --> x : Fin 5 → Space
  --> ⊢ (∏ i_1, if i_1 = i then f (x i_1) else ev (a i_1) (x i_1) * ev (b i_1) (x i_1)) = …
  all_goals simp [prod_ite, filter_eq', filter_ne', prod_mul_distrib]
lemma pr_h (a : Fin 5 → V) : (fun x : X5 => ∏ i, ev (a i) (x i)) ∈ H1 X5 := by
  refine ⟨pr_df a, (memLp_two_iff_integrable_sq (pr_df a).continuous.aestronglyMeasurable).2 ?_, fun v => ?_⟩
  --> ⊢ Integrable (fun x => (∏ i, ev (a i) (x i)) ^ 2) volume
  · exact ((HI.pi fun i => S_hi (a i) (a i)).cg (fun x => by rw [prod_mul_distrib, sq]) rfl).1
  --> v : X5  ⊢ MemLp (Dv v fun x => ∏ i, ev (a i) (x i)) 2 volume
  have h i k : MemLp (Dv (e5 i k) fun x : X5 => ∏ i, ev (a i) (x i)) 2 volume :=
    (memLp_two_iff_integrable_sq (f := Dv _ _) (measurable_fderiv_apply_const ℝ _ _).aestronglyMeasurable).2
      (((HI.of (dk_int k (a i) (a i))).pi1 a a i).cg (fun x => by rw [pr_D]; ring) rfl).1
  have e : v = ∑ i, ∑ k, v i k • e5 i k := by
    ext j l; /-> j : Fin 5;  l : Fin 3  ⊢ (v j).ofLp l = ((∑ i, ∑ k, (v i).ofLp k • e5 i k) j).ofLp l -/ simp [e5, ek, Pi.single_apply, Finset.sum_apply]
  rw [e]; unfold Dv; simp only [map_sum, map_smul]
  --> ⊢ MemLp (fun x => ∑ x_1, ∑ x_2, (v x_1).ofLp x_2 • (fderiv ℝ (fun x => ∏ i, ev (a i) (x i)) x) (e5 x_1 x_2)) 2 volume
  exact memLp_finsetSum _ fun i _ => memLp_finsetSum _ fun k _ => (h i k).const_mul _
def pr (a : Fin 5 → V) := W.mk _ (pr_h a)
lemma ew_pr (a) : ew (pr a) = fun x => ∏ i, ev (a i) (x i) := rfl
lemma Pm_pr (p : P5) (a : Fin 5 → V) : Pm p (pr (a ∘ p)) = pr a := W.ext fun x => Equiv.prod_comp p fun i => ev (a i) (x i)
lemma Pm_pr' (p : P5) (a : Fin 5 → V) : Pm p (pr a) = pr (a ∘ ⇑p⁻¹) := by rw [← Pm_pr p (a ∘ _)]; congr 2; funext i; /-> i : Fin 5  ⊢ a i = ((a ∘ ⇑p⁻¹) ∘ ⇑p) i -/ simp
lemma N5_pr (a b) : N5 (pr a) (pr b) = ∏ i, S (a i) (b i) := (N5_hi _ _).eq (.pi fun i => S_hi (a i) (b i)) fun x => by simp only [ew_pr, prod_mul_distrib]
structure OB (k : BF V) (O : Fin 5 → BF W) : Prop where
  cb : ∀ i, CB (O i)
  pm : ∀ (p : P5) i f g, O (p i) (Pm p f) (Pm p g) = O i f g
  pr : ∀ i a b, O i (pr a) (pr b) = k (a i) (b i)*∏ j ∈ univ.erase i, S (a j) (b j)
lemma OB.sub {k l A B} (a : OB k A) (b : OB l B) : OB (k-l) fun i => A i-B i := ⟨fun i => (a.cb i).sub (b.cb i), by simp [a.pm, b.pm], by simp [a.pr, b.pr, sub_mul]⟩
lemma OB.sum {k : ℕ → _} {A : ℕ → _} (a : ∀ n, OB (k n) (A n)) (s) (c : ℕ → ℝ) : OB (∑ n ∈ s, c n • k n) fun i => ∑ n ∈ s, c n • A n i :=
  ⟨fun i => .sum _ fun n => ((a n).cb i).smul _, by simp [(a _).pm], by simp [(a _).pr, sum_mul, mul_assoc]⟩
lemma OB.w {w : Space → ℝ} {k : BF V} (h : ∀ i, W5 fun x => w (x i)) (e : ∀ f g, HI (fun x => w x*(ev f x*ev g x)) (k f g)) : OB k fun i => (h i).B :=
  ⟨fun i => (h i).cb, fun p i f g => ((h _).hi _ _).eq (((h i).hi f g).pm p) fun _ => rfl, fun i a b => ((h i).hi _ _).eq ((e _ _).pi1 a b i) fun x => by
    --> ⊢ w (x i) * (ew (Q.pr a) x * ew (Q.pr b) x) = w (x i) * (ev (a i) (x i) * ev (b i) (x i)) * ((∏ j ∈ univ.erase i, ev (a j) (x j)) * ∏ j ∈ univ.erase i, ev (b j) (x j))
    simp only [ew_pr, ← mul_prod_erase _ _ (mem_univ i)]; /-> ⊢ w (x i) * ((ev (a i) (x i) * ∏ i ∈ univ.erase i, ev (a i) (x i)) * (ev (b i) (x i) * ∏ i ∈ univ.erase i, ev (b i) (x i))) = … * ((∏ i ∈ univ.erase i, ev (a i) (x i)) * ∏ i ∈ univ.erase i, ev (b i) (x i)) -/ ring⟩
lemma K5_ob : OB T K5 := by
  refine ⟨fun i => (CB.sum _ fun _ => JB_cb _).smul _, by simp [K5_eq, JB_pm], fun i a b => ?_⟩
  --> i : Fin 5;  a b : Fin 5 → V
  --> ⊢ ((K5 i) (pr a)) (pr b) = (T (a i)) (b i) * ∏ j ∈ univ.erase i, (S (a j)) (b j)
  rw [K5_eq, T_eq, mul_assoc, sum_mul]; refine congrArg _ (sum_congr rfl fun k _ => ?_)
  --> k : Fin 3;  x✝ : k ∈ univ
  --> ⊢ ((JB (some (i, k))) (pr a)) (pr b) = (∫ (x : Space), (dk k) (a i) x * (dk k) (b i) x) * ∏ j ∈ univ.erase i, (S (a j)) (b j)
  exact (JB_hi _ _ _).eq ((HI.of (dk_int k _ _)).pi1 a b i) fun x => by simp only [jf, ew_pr, pr_D]; /-> x : X5  ⊢ ((dk k) (a i) (x i) * ∏ j ∈ univ.erase i, ev (a j) (x j)) * ((dk k) (b i) (x i) * ∏ j ∈ univ.erase i, ev (b j) (x j)) = (dk k) (a i) (x i) * (dk k) (b i) (x i) * ((∏ j ∈ univ.erase i, ev (a j) (x j)) * ∏ j ∈ univ.erase i, ev (b j) (x j)) -/ ring
def Ga.ce (g : Ga) : Space := !₂[g.x, g.y, g.z]
lemma Ga.q_nr (g : Ga) (x) : g.q x = ‖x-g.ce‖^2 := by simp [EuclideanSpace.real_norm_sq_eq, Fin.sum_univ_three, Ga.q, Ga.ce]
lemma C5_pr0 (a b) : C5 0 1 (pr a) (pr b) = Co (mu (a 0) (b 0)) (mu (a 1) (b 1))*(S (a 2) (b 2)*S (a 3) (b 3)*S (a 4) (b 4)) := by
  have h := Co_hi (mu (a 0) (b 0)) (mu (a 1) (b 1))
  --> h : HI (fun p => (r12 p)⁻¹ * (ev ((mu (a 0)) (b 0)) p.1 * ev ((mu (a 1)) (b 1)) p.2)) ((Co ((mu (a 0)) (b 0))) ((mu (a 1)) (b 1)))
  have k := HI.pi fun i : Fin 3 => S_hi (a i.succ.succ) (b i.succ.succ)
  --> k : HI (fun x => ∏ i, ev (a i.succ.succ) (x i) * ev (b i.succ.succ) (x i)) (∏ i, (S (a i.succ.succ)) (b i.succ.succ))
  have m : MeasurePreserving (fun x : X5 => ((x 0, x 1), fun i : Fin 3 => x i.succ.succ)) volume (volume.prod volume) :=
    (volume_preserving_prodAssoc.symm _).comp (((MeasurePreserving.id volume).prod (volume_preserving_piFinSuccAbove (fun _ : Fin 4 => Space) 0)).comp (volume_preserving_piFinSuccAbove (fun _ : Fin 5 => Space) 0))
  have i := (h.1.mul_prod k.1).1
  --> i : AEStronglyMeasurable (fun z => (r12 z.1)⁻¹ * (ev ((mu (a 0)) (b 0)) z.1.1 * ev ((mu (a 1)) (b 1)) z.1.2) * ∏ i, ev (a i.succ.succ) (z.2 i) * ev (b i.succ.succ) (z.2 i)) (volume.prod volume)
  have e := (integral_prod_mul _ _).trans (congrArg₂ (·*·) h.2 k.2)
  --> e : ∫ (z : (Space × Space) × (Fin 3 → Space)), (r12 z.1)⁻¹ * (ev ((mu (a 0)) (b 0)) z.1.1 * ev ((mu (a 1)) (b 1)) z.1.2) * ∏ i, ev (a i.succ.succ) (z.2 i) * ev (b i.succ.succ) (z.2 i) ∂volume.prod volume = (Co ((mu (a 0)) (b 0))) ((mu (a 1)) (b 1)) * ∏ i, (S (a i.succ.succ)) (b i.succ.succ)
  rw [← m.map_eq] at i e; rw [integral_map m.measurable.aemeasurable i] at e
  --> i : AEStronglyMeasurable … (Measure.map (fun x => ((x 0, x 1), fun i => x i.succ.succ)) volume)
  --> e : ∫ (x : X5), (r12 ((x 0, x 1), fun i => x i.succ.succ).1)⁻¹ * (ev ((mu (a 0)) (b 0)) ((x 0, x 1), fun i => x i.succ.succ).1.1 * ev ((mu (a 1)) (b 1)) ((x 0, x 1), fun i => x i.succ.succ).1.2) * ∏ i, ev (a i.succ.succ) (((x 0, x 1), fun i => x i.succ.succ).2 i) * ev (b i.succ.succ) (((x 0, x 1), fun i => x i.succ.succ).2 i) = …
  simp only [Fin.prod_univ_three] at e
  refine ((w5c 0 1).hi _ _).2.symm.trans (Eq.trans (congrArg _ (funext fun x => ?_)) e)
  --> x : X5  ⊢ (long)
  have : O0.ce = 0 := by ext i; /-> i : Fin 3  ⊢ O0.ce.ofLp i = WithLp.ofLp 0 i -/ fin_cases i <;> rfl
  simp [ew_pr, Fin.prod_univ_five, r12, Ga.q_nr, this, ev_mu]; /-> ⊢ ‖x 0 - x 1‖⁻¹ * (ev (a 0) (x 0) * ev (a 1) (x 1) * ev (a 2) (x 2) * ev (a 3) (x 3) * ev (a 4) (x 4) * (ev (b 0) (x 0) * ev (b 1) (x 1) * ev (b 2) (x 2) * ev (b 3) (x 3) * ev (b 4) (x 4))) = ‖x 0 - x 1‖⁻¹ * (ev (a 0) (x 0) * ev (b 0) (x 0) * (ev (a 1) (x 1) * ev (b 1) (x 1))) * (ev (a 2) (x 2) * ev (b 2) (x 2) * (ev (a 3) (x 3) * ev (b 3) (x 3)) * (ev (a 4) (x 4) * ev (b 4) (x 4))) -/ ring
lemma C5_pr {i j} (h : i ≠ j) (a b) : C5 i j (pr a) (pr b) = Co (mu (a i) (b i)) (mu (a j) (b j))*∏ l, if l = i ∨ l = j then 1 else S (a l) (b l) := by
  obtain ⟨p, rfl, rfl⟩ : ∃ p : P5, p 0 = i ∧ p 1 = j := by revert i j; /-> ⊢ ∀ {i j : Fin 5}, i ≠ j → ∃ p, p 0 = i ∧ p 1 = j -/ decide +kernel
  --> ⊢ ((C5 (p 0) (p 1)) (pr a)) (pr b) = (Co ((mu (a (p 0))) (b (p 0)))) ((mu (a (p 1))) (b (p 1))) * ∏ l, if l = p 0 ∨ l = p 1 then 1 else (S (a l)) (b l)
  conv_lhs => rw [← Pm_pr p a, ← Pm_pr p b, C5_pm, C5_pr0]
  --> ⊢ (Co ((mu ((a ∘ ⇑p) 0)) ((b ∘ ⇑p) 0))) ((mu ((a ∘ ⇑p) 1)) ((b ∘ ⇑p) 1)) * ((S ((a ∘ ⇑p) 2)) ((b ∘ ⇑p) 2) * (S ((a ∘ ⇑p) 3)) ((b ∘ ⇑p) 3) * (S ((a ∘ ⇑p) 4)) ((b ∘ ⇑p) 4)) = …
  rw [← Equiv.prod_comp p]; /-> ⊢ … = … * ∏ i, if p i = p 0 ∨ p i = p 1 then 1 else (S (a (p i))) (b (p i)) -/ simp [Fin.prod_univ_five]

end Q end
-- Den
set_option maxRecDepth 10000 set_option maxHeartbeats 800000 noncomputable section namespace Q open MeasureTheory Real Finset Filter Topology
lemma cv_fub {u f g : X5 → ℝ} (hu : MemLp u 2 volume) (mu : Measurable u) (hf : MemLp f 2 volume) (cf : Continuous f) (hg : Integrable g) (cg : Continuous g) :
    HI (fun y => g y*∫ x, u x*f (x-y)) (∫ x, u x*∫ y, g y*f (x-y)) := by
  have i : Integrable (fun p : X5 × X5 => u p.1*(g p.2*f (p.1-p.2))) (volume.prod volume) := by
    refine ((hu.integrable_sq.mul_prod hg.abs).add (hg.abs.convolution_integrand (ContinuousLinearMap.mul ℝ ℝ) hf.integrable_sq)).mono' (Measurable.aestronglyMeasurable (by fun_prop)) (.of_forall fun p => ?_)
    --> p : X5 × X5
    --> ⊢ ‖u p.1 * (g p.2 * f (p.1 - p.2))‖ ≤ ((fun z => u z.1 ^ 2 * |g z.2|) + fun p => ((ContinuousLinearMap.mul ℝ ℝ) |g p.2|) (f (p.1 - p.2) ^ 2)) p
    simp only [Pi.add_apply, ContinuousLinearMap.mul_apply', norm_mul, norm_eq_abs]
    --> ⊢ |u p.1| * (|g p.2| * |f (p.1 - p.2)|) ≤ u p.1 ^ 2 * |g p.2| + |g p.2| * f (p.1 - p.2) ^ 2
    rw [← sq_abs (u _), ← sq_abs (f _)]
    --> ⊢ |u p.1| * (|g p.2| * |f (p.1 - p.2)|) ≤ |u p.1| ^ 2 * |g p.2| + |g p.2| * |f (p.1 - p.2)| ^ 2
    have : |u p.1| * |f (p.1-p.2)| ≤ |u p.1|^2+|f (p.1-p.2)|^2 := by nlinarith [sq_nonneg (|u p.1|-|f (p.1-p.2)|)]
    nlinarith [abs_nonneg (g p.2)]
  refine HI.cg ⟨i.integral_prod_right, (integral_integral_swap (f := fun x y => u x*(g y*f (x-y))) i).symm⟩ (fun y => ?_) ?_
  --> y : X5
  --> ⊢ ∫ (x : X5), u (x, y).1 * (g (x, y).2 * f ((x, y).1 - (x, y).2)) = g y * ∫ (x : X5), u x * f (x - y)
  · simp only [mul_left_comm (u _), integral_const_mul]
  --> ⊢ ∫ (x : X5) (y : X5), u x * (g y * f (x - y)) = ∫ (x : X5), u x * ∫ (y : X5), g y * f (x - y)
  · simp only [integral_const_mul]
abbrev Sm5 (f : W) := ContDiff ℝ (⊤ : ℕ∞) (ew f)
lemma jf_ct {f} (h : Sm5 f) (o) : Continuous (jf o (ew f)) := by
  cases o; /-> ⊢ Continuous (jf none (ew f)) -/ exacts [h.continuous, (h.continuous_fderiv (by simp)).clm_apply continuous_const]
lemma jf_cs {f} (h : HasCompactSupport f) (o) : HasCompactSupport (jf o f) := by cases o; /-> ⊢ HasCompactSupport (jf none f) -/ exacts [h, h.fderiv_apply ℝ _]
lemma cv_sy {f g} (hf : Sm5 f) (hg : Sm5 g) (c : HasCompactSupport (ew f)) (o x) : ∫ y, ew g y*jf o (ew f) (x-y) = ∫ y, ew f y*jf o (ew g) (x-y) := by
  rw [← integral_sub_left_eq_self _ volume x]; simp only [sub_sub_cancel]
  --> ⊢ ∫ (x_1 : X5), ew g (x - x_1) * jf o (ew f) x_1 = ∫ (y : X5), ew f y * jf o (ew g) (x - y)
  have i o o' : Integrable fun y => jf o (ew g) (x-y)*jf o' (ew f) y :=
    (((jf_ct hg o).comp (continuous_sub_left x)).mul (jf_ct hf o')).integrable_of_hasCompactSupport (jf_cs c o').mul_left
  rcases o with _ | p
  --> ⊢ ∫ (x_1 : X5), ew g (x - x_1) * jf none (ew f) x_1 = ∫ (y : X5), ew f y * jf none (ew g) (x - y)
  · simp only [jf, mul_comm]
  --> p : Fin 5 × Fin 3
  --> ⊢ ∫ (x_1 : X5), ew g (x - x_1) * jf (some p) (ew f) x_1 = ∫ (y : X5), ew f y * jf (some p) (ew g) (x - y)
  have d : Differentiable ℝ fun y => ew g (x-y) := g.h.1.comp (by fun_prop)
  have e y v : fderiv ℝ (fun y => ew g (x-y)) y v = -Dv v (ew g) (x-y) := by
    have : HasFDerivAt (fun y => ew g (x-y)) _ y := (g.h.1 _).hasFDerivAt.comp y ((hasFDerivAt_id y).const_sub x)
    --> this : HasFDerivAt (fun y => ew g (x - y)) (fderiv ℝ (ew g) (x - y) ∘SL (-ContinuousLinearMap.id ℝ X5)) y
    simp [this.fderiv, Dv]
  refine (integral_mul_fderiv_eq_neg_fderiv_mul_of_integrable (f := fun y => ew g (x-y)) (g := ew f) (v := e5 p.1 p.2) ?_ (i none (some p)) (i none none) (fun y _ => d y) (fun y _ => f.h.1 y)).trans ?_
  --> ⊢ Integrable (fun x_1 => (fderiv ℝ (fun y => ew g (x - y)) x_1) (e5 p.1 p.2) * ew f x_1) volume
  · simp only [e, neg_mul]; /-> ⊢ Integrable (fun x_1 => -(Dv (e5 p.1 p.2) (ew g) (x - x_1) * ew f x_1)) volume -/ exact (i (some p) none).neg
  --> ⊢ -∫ (x_1 : X5), (fderiv ℝ (fun y => ew g (x - y)) x_1) (e5 p.1 p.2) * ew f x_1 = …
  · simp only [e, neg_mul, integral_neg, neg_neg]; /-> ⊢ ∫ (a : X5), Dv (e5 p.1 p.2) (ew g) (x - a) * ew f a = ∫ (y : X5), ew f y * jf (some p) (ew g) (x - y) -/ simp only [jf, mul_comm]
lemma pr_sm (a) : Sm5 (pr a) := by rw [Sm5, ew_pr]; /-> ⊢ ContDiff ℝ ↑⊤ fun x => ∏ i, ev (a i) (x i) -/ exact contDiff_prod fun i _ => (a i).cd.comp (contDiff_apply ℝ Space i)
def g5 (n : ℕ) (y : X5) := pr fun i => Ga.v ⟨1, (n+1)^2, y i 0, y i 1, y i 2, by positivity⟩
lemma g5_hi (n y) : ∃ v, 0 < v ∧ HI (ew (g5 n y)) v := ⟨_, prod_pos fun i _ => by unfold vol; dsimp only; positivity, HI.pi fun i => Ga.int ⟨1, (n+1)^2, y i 0, y i 1, y i 2, by positivity⟩⟩
lemma g5_z {c : X5 → ℝ} (h : Continuous c) (C) (b : ∀ y, |c y| ≤ C) (z : ∀ n, ∫ y, ew (g5 n 0) y*c y = 0) : c 0 = 0 := by
  obtain ⟨v, p, i⟩ := g5_hi 0 0
  --> v : ℝ;  p : 0 < v;  i : HI (ew (g5 0 0)) v
  have e (n : ℕ) : ∫ y, ew (g5 0 0) y*c ((1/(n+1:ℝ)) • y) = 0 := by
    have := Measure.integral_comp_smul volume (fun y => ew (g5 n 0) y*c y) (1/(n+1))
    --> this : ∫ (x : X5), ew (g5 n 0) ((1 / (↑n + 1)) • x) * c ((1 / (↑n + 1)) • x) = |((1 / (↑n + 1)) ^ Module.finrank ℝ X5)⁻¹| • ∫ (x : X5), ew (g5 n 0) x * c x
    rw [z, smul_zero] at this; refine Eq.trans (congrArg _ (funext fun y => congrArg (·*_) ?_)) this
    --> this : ∫ (x : X5), ew (g5 n 0) ((1 / (↑n + 1)) • x) * c ((1 / (↑n + 1)) • x) = 0;  y : X5
    --> ⊢ ew (g5 0 0) y = ew (g5 n 0) ((1 / (↑n + 1)) • y)
    simp only [g5, ew_pr]; refine prod_congr rfl fun i _ => ?_
    --> i : Fin 5;  x✝ : i ∈ univ
    --> ⊢ ev { c := 1, a := (↑0 + 1) ^ 2, x := (0 i).ofLp 0, y := (0 i).ofLp 1, z := (0 i).ofLp 2, pos := ⋯ }.v (y i) = ev { c := 1, a := (↑n + 1) ^ 2, x := (0 i).ofLp 0, y := (0 i).ofLp 1, z := (0 i).ofLp 2, pos := ⋯ }.v (((1 / (↑n + 1)) • y) i)
    simp [ev_v, Ga.f, Ga.q]; field_simp; /-> ⊢ -(y i).ofLp 2 ^ 2 + (-(y i).ofLp 1 ^ 2 + -(y i).ofLp 0 ^ 2) = -((y i).ofLp 0 ^ 2 + (y i).ofLp 1 ^ 2 + (y i).ofLp 2 ^ 2) -/ ring
  have := tendsto_integral_of_dominated_convergence (μ := volume) (F := fun (n : ℕ) y => ew (g5 0 0) y*c ((1/(n+1:ℝ)) • y)) (f := fun y => ew (g5 0 0) y*c 0) _
    (fun n => Measurable.aestronglyMeasurable (by fun_prop)) (i.1.norm.mul_const C) (fun n => .of_forall fun y => by rw [norm_mul]; gcongr; /-> n : ℕ;  y : X5  ⊢ ‖c ((1 / (↑n + 1)) • y)‖ ≤ C -/ exact b _)
    (.of_forall fun y => ((h.tendsto 0).comp (by simpa using (tendsto_one_div_add_atTop_nhds_zero_nat (𝕜 := ℝ)).smul_const y)).const_mul _)
  --> this : Tendsto (fun n => ∫ (a : X5), ew (g5 0 0) a * c ((1 / (↑n + 1)) • a)) atTop (𝓝 (∫ (a : X5), ew (g5 0 0) a * c 0))
  simp only [e, integral_mul_const, i.2, tendsto_const_nhds_iff] at this
  --> this : 0 = v * c 0
  exact (mul_eq_zero.1 this.symm).resolve_left p.ne'
lemma dense1 {f} (hf : Sm5 f) (c : HasCompactSupport (ew f)) : f ∈ closure (Submodule.span ℝ (Set.range pr) : Set W) := by
  have ind : IsInducing jet := ⟨rfl⟩
  rw [ind.closure_eq_preimage_closure_image]
  --> ⊢ f ∈ ⇑jet ⁻¹' closure (⇑jet '' ↑(Submodule.span ℝ (Set.range pr)))
  show jet f ∈ ((Submodule.span ℝ (Set.range pr)).map jet).topologicalClosure
  rw [← Submodule.orthogonal_orthogonal_eq_closure]; intro u hu
  --> u : JH;  hu : u ∈ (Submodule.map jet (Submodule.span ℝ (Set.range pr)))ᗮ  ⊢ inner ℝ u (jet f) = 0
  have e g : inner ℝ u (jet g) = ∑ o, ∫ x, u o x*jf o (ew g) x := by
    rw [PiLp.inner_apply]; refine sum_congr rfl fun o _ => ?_
    --> o : JI;  x✝ : o ∈ univ
    --> ⊢ inner ℝ (u.ofLp o) ((jet g).ofLp o) = ∫ (x : X5), ↑↑(u.ofLp o) x * jf o (ew g) x
    rw [L2.inner_def]; refine integral_congr_ae ?_
    --> ⊢ (fun a => inner ℝ (↑↑(u.ofLp o) a) (↑↑((jet g).ofLp o) a)) =ᵐ[volume] fun x => ↑↑(u.ofLp o) x * jf o (ew g) x
    filter_upwards [jet_ae g o] with x h; rw [h, mul_comm]; /-> x : X5;  h : ↑↑((jet g).ofLp o) x = jf o (ew g) x  ⊢ inner ℝ (↑↑(u.ofLp o) x) (jf o (ew g) x) = jf o (ew g) x * ↑↑(u.ofLp o) x -/ rfl
  have z n y : ∑ o, ∫ x, u o x*jf o (ew (g5 n 0)) (x-y) = 0 := by
    have t : ew (g5 n y) = fun x => ew (g5 n 0) (x-y) := by simp [g5, ew_pr, ev_v, Ga.f, Ga.q]
    rw [← hu (jet (g5 n y)) ⟨_, Submodule.subset_span ⟨_, rfl⟩, rfl⟩, real_inner_comm, e, t]
    --> ⊢ … = ∑ o, ∫ (x : X5), ↑↑(u.ofLp o) x * jf o (fun x => ew (g5 n 0) (x - y)) x
    refine sum_congr rfl fun o _ => ?_; /-> o : JI;  x✝ : o ∈ univ  ⊢ ∫ (x : X5), ↑↑(u.ofLp o) x * jf o (ew (g5 n 0)) (x - y) = ∫ (x : X5), ↑↑(u.ofLp o) x * jf o (fun x => ew (g5 n 0) (x - y)) x -/ cases o <;> simp only [jf, Dv, fderiv_comp_sub]
  have m o := (Lp.stronglyMeasurable (u o)).measurable
  --> m : ∀ (o : JI), Measurable ↑↑(u.ofLp o)
  have := g5_z (c := fun y => ∑ o, ∫ x, u o x*jf o (ew f) (x-y)) (continuous_finsetSum _ fun o _ => ?_) (∑ o, ((∫ x, u o x^2)+JB o f f))
    (fun y => (abs_sum_le_sum_abs _ _).trans (sum_le_sum fun o _ => ?_)) fun n => ?_
  --> this : ∑ o, ∫ (x : X5), ↑↑(u.ofLp o) x * jf o (ew f) (x - 0) = 0
  · simpa only [e, sub_zero] using this
  --> o : JI;  x✝ : o ∈ univ  ⊢ Continuous fun y => ∫ (x : X5), ↑↑(u.ofLp o) x * jf o (ew f) (x - y)
  · have := ((jf_cs c o).comp_homeomorph (Homeomorph.neg X5)).continuous_convolution_right (ContinuousLinearMap.mul ℝ ℝ) ((Lp.memLp (u o)).locallyIntegrable (by simp)) ((jf_ct hf o).comp continuous_neg)
    --> this : Continuous (MeasureTheory.convolution (↑↑(u.ofLp o)) (jf o (ew f) ∘ ⇑(Homeomorph.neg X5)) (ContinuousLinearMap.mul ℝ ℝ) volume)
    exact this.congr fun y => by simp [MeasureTheory.convolution]
  --> y : X5;  o : JI;  x✝ : o ∈ univ
  --> ⊢ |∫ (x : X5), ↑↑(u.ofLp o) x * jf o (ew f) (x - y)| ≤ (∫ (x : X5), ↑↑(u.ofLp o) x ^ 2) + ((JB o) f) f
  · have j := JB_hi o f f
    --> j : HI (fun x => jf o (ew f) x * jf o (ew f) x) (((JB o) f) f)
    have k := (HI.of (Lp.memLp (u o)).integrable_sq).add ⟨j.1.comp_sub_right y, (integral_sub_right_eq_self (fun x => jf o (ew f) x*jf o (ew f) x) y).trans j.2⟩
    --> k : HI (fun x => ↑↑(u.ofLp o) x ^ 2 + jf o (ew f) (x - y) * jf o (ew f) (x - y)) ((∫ (x : X5), ↑↑(u.ofLp o) x ^ 2) + ((JB o) f) f)
    refine (norm_integral_le_of_norm_le k.1 (.of_forall fun x => ?_) (f := fun x => u o x*jf o (ew f) (x-y))).trans k.2.le
    --> x : X5
    --> ⊢ ‖↑↑(u.ofLp o) x * jf o (ew f) (x - y)‖ ≤ ↑↑(u.ofLp o) x ^ 2 + jf o (ew f) (x - y) * jf o (ew f) (x - y)
    exact abs_le.2 ⟨by nlinarith [sq_nonneg (u o x+jf o (ew f) (x-y))], by nlinarith [sq_nonneg (u o x-jf o (ew f) (x-y))]⟩
  --> n : ℕ  ⊢ ∫ (y : X5), ew (g5 n 0) y * ∑ o, ∫ (x : X5), ↑↑(u.ofLp o) x * jf o (ew f) (x - y) = 0
  · obtain ⟨v, -, i⟩ := g5_hi n 0
    --> v : ℝ;  i : HI (ew (g5 n 0)) v
    have s : Sm5 (g5 n 0) := pr_sm _
    have a := HI.sum univ fun o => cv_fub (f := jf o (ew f)) (Lp.memLp (u o)) (m o) (jl_2 o f) (jf_ct hf o) i.1 s.continuous
    --> a : HI (fun x => ∑ i, ew (g5 n 0) x * ∫ (x_1 : X5), ↑↑(u.ofLp i) x_1 * jf i (ew f) (x_1 - x)) (∑ i, ∫ (x : X5), ↑↑(u.ofLp i) x * ∫ (y : X5), ew (g5 n 0) y * jf i (ew f) (x - y))
    have b := HI.sum univ fun o => cv_fub (f := jf o (ew (g5 n 0))) (Lp.memLp (u o)) (m o) (jl_2 o _) (jf_ct s o) (hf.continuous.integrable_of_hasCompactSupport c) hf.continuous
    --> b : HI (fun x => ∑ i, ew f x * ∫ (x_1 : X5), ↑↑(u.ofLp i) x_1 * jf i (ew (g5 n 0)) (x_1 - x)) (∑ i, ∫ (x : X5), ↑↑(u.ofLp i) x * ∫ (y : X5), ew f y * jf i (ew (g5 n 0)) (x - y))
    simp only [← mul_sum, cv_sy hf s c, z] at a b
    --> a : HI (fun x => ew (g5 n 0) x * ∑ i, …) (∑ x, ∫ (x_1 : X5), ↑↑(u.ofLp x) x_1 * ∫ (y : X5), ew f y * jf x (ew (g5 n 0)) (x_1 - y))
    --> b : HI (fun x => ew f x * 0) (∑ x, ∫ (x_1 : X5), ↑↑(u.ofLp x) x_1 * ∫ (y : X5), ew f y * jf x (ew (g5 n 0)) (x_1 - y))
    rw [a.2, ← b.2]; /-> ⊢ ∫ (x : X5), (fun x => ew f x * 0) x = 0 -/ simp
lemma dense2 {f} (hf : Sm5 f) : f ∈ closure {g | Sm5 g ∧ HasCompactSupport (ew g)} := by
  obtain ⟨b, cb, sb, b0⟩ : ∃ b : X5 → ℝ, HasCompactSupport b ∧ ContDiff ℝ (⊤ : ℕ∞) b ∧ b 0 = 1 := by
    let b : ContDiffBump (0 : X5) := default
    exact ⟨b, b.hasCompactSupport, b.contDiff, b.one_of_mem_closedBall (by simp [b.rIn_pos.le])⟩
  let t (n : ℕ) : ℝ := 1/(n+1)
  have t0 n : 0 < t n := by positivity
  have t1 n : t n ≤ 1 := div_le_one_of_le₀ (by simp) (by positivity)
  have s n : ContDiff ℝ (⊤ : ℕ∞) fun x => b (t n • x)*ew f x := (sb.comp (contDiff_const_smul _)).mul hf
  have c n : HasCompactSupport fun x => b (t n • x)*ew f x := (cb.comp_smul (t0 n).ne').mul_right
  let g n := W.mk _ ⟨(s n).differentiable (by simp), (s n).continuous.memLp_of_hasCompactSupport (c n), fun v =>
    (((s n).continuous_fderiv (by simp)).clm_apply continuous_const).memLp_of_hasCompactSupport ((c n).fderiv_apply ℝ v)⟩
  refine mem_closure_of_tendsto (b := atTop) (f := g) ?_ (.of_forall fun n => ⟨s n, c n⟩)
  --> ⊢ Tendsto g atTop (𝓝 f)
  suffices ∀ o, Tendsto (fun n => JB o (g n-f) (g n-f)) atTop (𝓝 0) by
    --> this : ∀ (o : JI), Tendsto (fun n => ((JB o) (g n - f)) (g n - f)) atTop (𝓝 0)
    have := (tendsto_finsetSum univ fun o _ => this o).sqrt
    --> this : Tendsto (fun x => √(∑ c, ((JB c) (g x - f)) (g x - f))) atTop (𝓝 √(∑ c, 0))
    simp only [← W.nr] at this; rw [tendsto_iff_norm_sub_tendsto_zero]; /-> this : Tendsto (fun x => √(‖g x - f‖ ^ 2)) atTop (𝓝 √(∑ c, 0))  ⊢ Tendsto (fun e => ‖g e - f‖) atTop (𝓝 0) -/ simpa using this
  intro o
  --> o : JI
  obtain ⟨d, cd, sd, e⟩ : ∃ d : X5 → ℝ, HasCompactSupport d ∧ Continuous d ∧ ∀ n x, jf o (ew (g n)) x = b (t n • x)*jf o (ew f) x+t n*d (t n • x)*ew f x := by
    rcases o with _ | p
    --> ⊢ ∃ d, HasCompactSupport d ∧ Continuous d ∧ ∀ (n : ℕ) (x : X5), jf none (ew (g n)) x = b (t n • x) * jf none (ew f) x + t n * d (t n • x) * ew f x
    · exact ⟨0, .zero, continuous_const, by simp only [jf, Pi.zero_apply, mul_zero, zero_mul, add_zero]; /-> ⊢ ∀ (n : ℕ) (x : X5), ew (g n) x = b (t n • x) * ew f x -/ exact fun _ _ => rfl⟩
    --> p : Fin 5 × Fin 3
    --> ⊢ ∃ d, HasCompactSupport d ∧ Continuous d ∧ ∀ (n : ℕ) (x : X5), jf (some p) (ew (g n)) x = b (t n • x) * jf (some p) (ew f) x + t n * d (t n • x) * ew f x
    refine ⟨_, cb.fderiv_apply ℝ (e5 p.1 p.2), (sb.continuous_fderiv (by simp)).clm_apply continuous_const, fun n x => ?_⟩
    --> n : ℕ;  x : X5
    --> ⊢ jf (some p) (ew (g n)) x = b (t n • x) * jf (some p) (ew f) x + t n * (fderiv ℝ b (t n • x)) (e5 p.1 p.2) * ew f x
    have : HasFDerivAt (ew (g n)) _ x := ((sb.differentiable (by simp) _).hasFDerivAt.comp x ((hasFDerivAt_id x).const_smul (t n))).mul (f.h.1 x).hasFDerivAt
    --> this : HasFDerivAt (ew (g n)) ((b ∘ (t n • id)) x • fderiv ℝ (ew f) x + ew f x • fderiv ℝ b ((t n • id) x) ∘SL (t n • ContinuousLinearMap.id ℝ X5)) x
    simp [jf, Dv, this.fderiv]; /-> ⊢ ew f x * (t n * (fderiv ℝ b (t n • x)) (e5 p.1 p.2)) = t n * (fderiv ℝ b (t n • x)) (e5 p.1 p.2) * ew f x -/ ring
  obtain ⟨B, hB⟩ := cb.exists_bound_of_continuous sb.continuous
  --> B : ℝ;  hB : ∀ (x : X5), ‖b x‖ ≤ B
  obtain ⟨D, hD⟩ := cd.exists_bound_of_continuous sd
  --> D : ℝ;  hD : ∀ (x : X5), ‖d x‖ ≤ D
  let F (t : ℝ) x := ((b (t • x)-1)*jf o (ew f) x+t*d (t • x)*ew f x)^2
  have h n : HI (F (t n)) (JB o (g n-f) (g n-f)) := (JB_hi _ _ _).cg (fun x => by
    --> n : ℕ;  x : X5  ⊢ jf o (ew (g n - f)) x * jf o (ew (g n - f)) x = F (t n) x
    rw [← jl_eq, map_sub]; simp only [Pi.sub_apply, jl_eq, e, F]; ring) rfl
  have := tendsto_integral_of_dominated_convergence (f := fun _ => (0:ℝ)) _ (fun n => (h n).1.1) (((JB_hi o f f).mul (2*(B+1)^2)).add ((N5_hi f f).mul (2*D^2))).1 (fun n => .of_forall fun x => ?_) (.of_forall fun x => ?_)
  --> this : Tendsto (fun n => ∫ (a : X5), F (t n) a) atTop (𝓝 (∫ (a : X5), 0))
  · simpa only [(h _).2, integral_zero] using this
  --> n : ℕ;  x : X5
  --> ⊢ ‖F (t n) x‖ ≤ 2 * (B + 1) ^ 2 * (jf o (ew f) x * jf o (ew f) x) + 2 * D ^ 2 * (ew f x * ew f x)
  · have k (p q u v P R : ℝ) (h : |p| ≤ P) (k : |q| ≤ R) : ‖(p*u+q*v)^2‖ ≤ 2*P^2*(u*u)+2*R^2*(v*v) := by
      have h := pow_le_pow_left₀ (abs_nonneg _) h 2; have k := pow_le_pow_left₀ (abs_nonneg _) k 2
      --> h : |p| ^ 2 ≤ P ^ 2;  k : |q| ^ 2 ≤ R ^ 2
      rw [sq_abs] at h k; rw [norm_of_nonneg (sq_nonneg _)]
      --> h : p ^ 2 ≤ P ^ 2;  k : q ^ 2 ≤ R ^ 2
      --> ⊢ (p * u + q * v) ^ 2 ≤ 2 * P ^ 2 * (u * u) + 2 * R ^ 2 * (v * v)
      linarith [sq_nonneg (p*u-q*v), mul_le_mul_of_nonneg_right h (sq_nonneg u), mul_le_mul_of_nonneg_right k (sq_nonneg v)]
    refine k _ _ _ _ _ _ ((abs_sub _ _).trans (by simpa using hB _)) ?_
    --> ⊢ |t n * d (t n • x)| ≤ D
    rw [abs_mul, abs_of_pos (t0 n)]; /-> ⊢ t n * |d (t n • x)| ≤ D -/ exact (mul_le_of_le_one_left (abs_nonneg _) (t1 n)).trans (hD _)
  --> x : X5  ⊢ Tendsto (fun n => F (t n) x) atTop (𝓝 0)
  · have := sb.continuous
    --> this : Continuous b
    exact (Continuous.tendsto' (f := (F · x)) (by fun_prop) 0 0 (by simp [F, b0])).comp tendsto_one_div_add_atTop_nhds_zero_nat

end Q end
-- Sp0
set_option maxRecDepth 10000 set_option maxHeartbeats 800000 noncomputable section namespace Q open MeasureTheory Real Finset Filter Topology
def sg5 (p : P5) : ℝ := ((Equiv.Perm.sign p : ℤˣ) : ℤ)
lemma sg5_mul (p q) : sg5 (p*q) = sg5 p*sg5 q := by simp [sg5]
lemma sg5_sq (p) : sg5 p*sg5 p = 1 := by rcases Int.units_eq_one_or (Equiv.Perm.sign p) with h | h <;> simp [sg5, h]
lemma sg5_sw {i j} (h : i ≠ j) : sg5 (Equiv.swap i j) = -1 := by simp [sg5, h]
def sp0 : Fin 5 → Bool := ![true,true,true,false,false]
def Ph5 (s : Fin 5 → Bool) (f : W) : W := ∑ p : P5, (if s ∘ p = sp0 then sg5 p else 0) • Pm p f
lemma Ph5_pm (s) (q : P5) (f) : Ph5 s f = sg5 q • Pm q (Ph5 (s ∘ q) f) := by
  rw [Ph5, ← Equiv.sum_comp (Equiv.mulLeft q), Ph5, map_sum, smul_sum]
  --> ⊢ ∑ i, (if s ∘ ⇑((Equiv.mulLeft q) i) = sp0 then sg5 ((Equiv.mulLeft q) i) else 0) • (Pm ((Equiv.mulLeft q) i)) f = ∑ x, sg5 q • (Pm q) ((if (s ∘ ⇑q) ∘ ⇑x = sp0 then sg5 x else 0) • (Pm x) f)
  refine sum_congr rfl fun p _ => ?_
  --> p : P5;  x✝ : p ∈ univ
  --> ⊢ (if s ∘ ⇑((Equiv.mulLeft q) p) = sp0 then sg5 ((Equiv.mulLeft q) p) else 0) • (Pm ((Equiv.mulLeft q) p)) f = sg5 q • (Pm q) ((if (s ∘ ⇑q) ∘ ⇑p = sp0 then sg5 p else 0) • (Pm p) f)
  simp only [Equiv.coe_mulLeft, Pm_mul, map_smul, smul_smul, sg5_mul, mul_ite, mul_zero]; /-> ⊢ (if s ∘ ⇑(q * p) = sp0 then sg5 q * sg5 p else 0) • (Pm q) ((Pm p) f) = (if (s ∘ ⇑q) ∘ ⇑p = sp0 then sg5 q * sg5 p else 0) • (Pm q) ((Pm p) f) -/ rfl
lemma Ph5_sum (K : BF W) (f) : ∑ s, K (Ph5 s f) (Ph5 s f) = ∑ p, K (Pm p f) (Pm p (Ph5 sp0 f)) := by
  have this (s) (g) : K (Ph5 s f) g = ∑ p : P5, (if s ∘ p = sp0 then sg5 p else 0)*K (Pm p f) g := by
    simp only [Ph5, map_sum, map_smul, LinearMap.sum_apply, LinearMap.smul_apply, smul_eq_mul]
  simp only [this]; rw [sum_comm]; refine sum_congr rfl fun p _ => ?_
  --> p : P5;  x✝ : p ∈ univ
  --> ⊢ ∑ x, (if x ∘ ⇑p = sp0 then sg5 p else 0) * (K ((Pm p) f)) (Ph5 x f) = (K ((Pm p) f)) ((Pm p) (Ph5 sp0 f))
  have e : (sp0 ∘ p.symm) ∘ p = sp0 := by ext; /-> x✝ : Fin 5  ⊢ ((sp0 ∘ ⇑(Equiv.symm p)) ∘ ⇑p) x✝ = sp0 x✝ -/ simp
  rw [Fintype.sum_eq_single (sp0 ∘ p.symm), if_pos e, Ph5_pm _ p, e, map_smul, smul_eq_mul, ← mul_assoc, sg5_sq, one_mul]
  --> ⊢ ∀ (x : Fin 5 → Bool), x ≠ sp0 ∘ ⇑(Equiv.symm p) → … = 0
  intro s h; rw [if_neg, zero_mul]; intro k; apply h; rw [← k]; ext; /-> s : Fin 5 → Bool;  h : s ≠ sp0 ∘ ⇑(Equiv.symm p);  k : s ∘ ⇑p = sp0;  x✝ : Fin 5  ⊢ s x✝ = ((s ∘ ⇑p) ∘ ⇑(Equiv.symm p)) x✝ -/ simp
def Pa5 (f : W) := Pauli 3 (ew f)
lemma Pa5.sw {f} (h : Pa5 f) {i j : Fin 5} (n : i ≠ j) (e : i.val < 3 ↔ j.val < 3) : Pm (Equiv.swap i j) f = -f :=
  W.ext fun x => by rw [ew_pm, map_neg]; /-> ⊢ (fun x => ew f (x ∘ ⇑(Equiv.swap i j))) x = (-ew f) x -/ exact h i j n e x
lemma Pa5.ph {f} (h : Pa5 f) : Ph5 sp0 f = (12:ℝ) • f := by
  have a : ∀ p : P5, sp0 ∘ p = sp0 → ∃ i : Fin 5, ((0:Fin 5).val < 3 ↔ i.val < 3) ∧ ∃ j : Fin 5, ((1:Fin 5).val < 3 ↔ j.val < 3) ∧ ∃ k : Fin 5, ((3:Fin 5).val < 3 ↔ k.val < 3) ∧ p = Equiv.swap 0 i*Equiv.swap 1 j*Equiv.swap 3 k := by decide +kernel
  have c : (univ.filter fun p : P5 => sp0 ∘ p = sp0).card = 12 := by decide +kernel
  have b {i j : Fin 5} (e : i.val < 3 ↔ j.val < 3) : Pm (Equiv.swap i j) f = sg5 (Equiv.swap i j) • f := by
    by_cases n : i = j
    --> n : i = j
    · subst n; apply W.ext; /-> e : ↑i < 3 ↔ ↑i < 3  ⊢ ∀ (x : X5), ew ((Pm (Equiv.swap i i)) f) x = ew (sg5 (Equiv.swap i i) • f) x -/ simp [sg5, ew_pm]
    --> n : ¬i = j
    · rw [h.sw n e, sg5_sw n, neg_one_smul]
  have m {p q} (a : Pm p f = sg5 p • f) (b : Pm q f = sg5 q • f) : Pm (p*q) f = sg5 (p*q) • f := by
    rw [Pm_mul, b, map_smul, a, smul_smul, sg5_mul, mul_comm]
  have (p : P5) : (if sp0 ∘ p = sp0 then sg5 p else 0) • Pm p f = (if sp0 ∘ p = sp0 then (1:ℝ) else 0) • f := by
    split_ifs with k
    --> k : sp0 ∘ ⇑p = sp0  ⊢ sg5 p • (Pm p) f = 1 • f
    · obtain ⟨i, hi, j, hj, k, hk, rfl⟩ := a p k
      --> i : Fin 5;  hi : ↑0 < 3 ↔ ↑i < 3;  j : Fin 5;  hj : ↑1 < 3 ↔ ↑j < 3;  k✝ : Fin 5
      --> hk : ↑3 < 3 ↔ ↑k✝ < 3;  k : sp0 ∘ ⇑(Equiv.swap 0 i * Equiv.swap 1 j * Equiv.swap 3 k✝) = sp0
      --> ⊢ sg5 (Equiv.swap 0 i * Equiv.swap 1 j * Equiv.swap 3 k✝) • (Pm (Equiv.swap 0 i * Equiv.swap 1 j * Equiv.swap 3 k✝)) f = 1 • f
      rw [m (m (b hi) (b hj)) (b hk), smul_smul, sg5_sq]
    --> k : ¬sp0 ∘ ⇑p = sp0  ⊢ 0 • (Pm p) f = 0 • f
    · simp
  rw [Ph5, sum_congr rfl fun p _ => this p, ← sum_smul, sum_boole, c]; /-> ⊢ ↑12 • f = 12 • f -/ norm_num
lemma Ph5_pa (f) : Pa5 (Ph5 sp0 f) := fun i j n e x => by
  --> ⊢ ew (Ph5 sp0 f) (x ∘ ⇑(Equiv.swap i j)) = -ew (Ph5 sp0 f) x
  have a : sp0 ∘ Equiv.swap i j = sp0 := by revert i j; /-> ⊢ ∀ (i j : Fin 5), i ≠ j → (↑i < 3 ↔ ↑j < 3) → sp0 ∘ ⇑(Equiv.swap i j) = sp0 -/ decide +kernel
  have := congrArg (ew · x) (Ph5_pm sp0 (Equiv.swap i j) f)
  --> this : ew (Ph5 sp0 f) x = ew (sg5 (Equiv.swap i j) • (Pm (Equiv.swap i j)) (Ph5 (sp0 ∘ ⇑(Equiv.swap i j)) f)) x
  simp [a, sg5_sw n, ew_pm] at this; /-> this : ew (Ph5 sp0 f) x = -ew (Ph5 sp0 f) (x ∘ ⇑(Equiv.swap i j)) -/ linarith
lemma Ph5_z (f) : Ph5 ![false,true,true,false,false] f = 0 := by
  have : ∀ p : P5, ¬ ![false,true,true,false,false] ∘ p = sp0 := by decide +kernel
  exact sum_eq_zero fun p _ => by rw [if_neg (this p), zero_smul]
lemma sm_ct (c : ℝ) : Continuous fun f : W => c • f := AddMonoidHomClass.continuous_of_bound (LinearMap.lsmul ℝ W c) |c| fun f => by
  --> ⊢ ‖((LinearMap.lsmul ℝ W) c) f‖ ≤ |c| * ‖f‖
  show ‖jet (c • f)‖ ≤ |c| *‖jet f‖
  rw [map_smul, norm_smul]; /-> ⊢ ‖c‖ * ‖jet f‖ ≤ |c| * ‖jet f‖ -/ rfl
lemma Ph5_ct (s) : Continuous (Ph5 s) := continuous_finset_sum _ fun p _ => (sm_ct _).comp (Pm_ct p)
lemma cnt5 (F : Fin 5 → Fin 5 → ℝ) : ∑ p : P5, F (p.symm 0) (p.symm 1) = 6*∑ i, ∑ j, if i = j then 0 else F i j := by
  have c : ∀ i j : Fin 5, (univ.filter fun p : P5 => (p.symm 0, p.symm 1) = (i,j)).card = if i = j then 0 else 6 := by decide +kernel
  rw [← sum_fiberwise' univ (fun p : P5 => (p.symm 0, p.symm 1)) (fun x => F x.1 x.2)]
  --> ⊢ ∑ j, ∑ i with ((Equiv.symm i) 0, (Equiv.symm i) 1) = j, F j.1 j.2 = 6 * ∑ i, ∑ j, if i = j then 0 else F i j
  simp only [Fintype.sum_prod_type, sum_const, c, mul_sum]
  --> ⊢ ∑ x, ∑ x_1, (if x = x_1 then 0 else 6) • F x x_1 = ∑ x, ∑ i, 6 * if x = i then 0 else F x i
  refine sum_congr rfl fun i _ => sum_congr rfl fun j _ => ?_
  --> i : Fin 5;  x✝¹ : i ∈ univ;  j : Fin 5;  x✝ : j ∈ univ
  --> ⊢ (if i = j then 0 else 6) • F i j = 6 * if i = j then 0 else F i j
  split_ifs <;> simp
def Ct5 : BF W := C5 1 0+C5 2 0+C5 2 1+C5 3 0+C5 3 1+C5 3 2+C5 4 0+C5 4 1+C5 4 2+C5 4 3
lemma Ct5_eq (f g) : 2*Ct5 f g = ∑ i, ∑ j, if i = j then 0 else C5 i j f g := by
  simp [Ct5, Fin.sum_univ_five]
  simp only [C5_sy 0 1, C5_sy 0 2, C5_sy 0 3, C5_sy 0 4, C5_sy 1 2, C5_sy 1 3, C5_sy 1 4, C5_sy 2 3, C5_sy 2 4, C5_sy 3 4]; ring
lemma Ct5_cb : CB Ct5 := by
  unfold Ct5; iterate 9 refine CB.add ?_ (w5c _ _).cb
  --> ⊢ CB (C5 1 0)
  exact (w5c _ _).cb
lemma Ct5_pm (p f g) : Ct5 (Pm p f) (Pm p g) = Ct5 f g := mul_left_cancel₀ two_ne_zero <| by
  --> ⊢ 2 * (Ct5 ((Pm p) f)) ((Pm p) g) = 2 * (Ct5 f) g
  rw [Ct5_eq, Ct5_eq, ← Equiv.sum_comp p]; refine sum_congr rfl fun i _ => ?_
  --> i : Fin 5;  x✝ : i ∈ univ
  --> ⊢ (∑ j, if p i = j then 0 else ((C5 (p i) j) ((Pm p) f)) ((Pm p) g)) = ∑ j, if i = j then 0 else ((C5 i j) f) g
  rw [← Equiv.sum_comp p]; /-> ⊢ (∑ i_1, if p i = p i_1 then 0 else ((C5 (p i) (p i_1)) ((Pm p) f)) ((Pm p) g)) = … -/ simp only [C5_pm, p.injective.eq_iff]
lemma OB.tpm {k O} (h : OB k O) (p f g) : (∑ i, O i) (Pm p f) (Pm p g) = (∑ i, O i) f g := by
  simp only [LinearMap.sum_apply]; rw [← Equiv.sum_comp p]; /-> ⊢ ∑ i, ((O (p i)) ((Pm p) f)) ((Pm p) g) = ∑ d, ((O d) f) g -/ simp only [h.pm]
lemma Pa5.sN {f} (h : Pa5 f) : ∑ s, N5 (Ph5 s f) (Ph5 s f) = 1440*N5 f f := by
  rw [Ph5_sum, h.ph]; simp [N5_pm, Fintype.card_perm, Nat.factorial]; /-> ⊢ 120 * (12 * (N5 f) f) = 1440 * (N5 f) f -/ ring
lemma Pa5.sO {f k O} (h : Pa5 f) (o : OB k O) : ∑ s, O 0 (Ph5 s f) (Ph5 s f) = 288*(∑ i, O i) f f := by
  have (p : P5) : O 0 (Pm p f) (Pm p f) = O (p.symm 0) f f := by rw [← o.pm p _ f, p.apply_symm_apply]
  rw [Ph5_sum, h.ph]; simp only [map_smul, this, smul_eq_mul]
  --> ⊢ ∑ x, 12 * ((O ((Equiv.symm x) 0)) f) f = 288 * ((∑ i, O i) f) f
  rw [cnt5 fun i _ => 12*O i f f]; simp [Fin.sum_univ_five]; ring
lemma Pa5.sC {f} (h : Pa5 f) : ∑ s, C5 0 1 (Ph5 s f) (Ph5 s f) = 144*Ct5 f f := by
  have (p : P5) : C5 0 1 (Pm p f) (Pm p f) = C5 (p.symm 0) (p.symm 1) f f := by rw [← C5_pm p _ _ f, p.apply_symm_apply, p.apply_symm_apply]
  rw [Ph5_sum, h.ph]; simp only [map_smul, this, smul_eq_mul]
  --> ⊢ ∑ x, 12 * ((C5 ((Equiv.symm x) 0) ((Equiv.symm x) 1)) f) f = 144 * (Ct5 f) f
  rw [← mul_sum, cnt5 fun i j => C5 i j f f, ← Ct5_eq]; /-> ⊢ 12 * (6 * (2 * (Ct5 f) f)) = 144 * (Ct5 f) f -/ ring
lemma am_sw (f) (i j : Fin 5) (n : i ≠ j) {s t} {a b : Fin 5 → V} (h : ∀ k, t k = s (Equiv.swap i j k) ∧ b k = a (Equiv.swap i j k)) : N5 (pr b) (Ph5 t f) = -N5 (pr a) (Ph5 s f) := by
  obtain rfl : t = s ∘ Equiv.swap i j := funext fun k => (h k).1
  --> ⊢ (N5 (pr b)) (Ph5 (s ∘ ⇑(Equiv.swap i j)) f) = -(N5 (pr a)) (Ph5 s f)
  obtain rfl : b = a ∘ Equiv.swap i j := funext fun k => (h k).2
  --> ⊢ (N5 (pr (a ∘ ⇑(Equiv.swap i j)))) (Ph5 (s ∘ ⇑(Equiv.swap i j)) f) = -(N5 (pr a)) (Ph5 s f)
  rw [Ph5_pm s (Equiv.swap i j), ← N5_pm (Equiv.swap i j), Pm_pr, sg5_sw n]; /-> ⊢ (N5 (pr a)) ((Pm (Equiv.swap i j)) (Ph5 (s ∘ ⇑(Equiv.swap i j)) f)) = -(N5 (pr a)) (-1 • (Pm (Equiv.swap i j)) (Ph5 (s ∘ ⇑(Equiv.swap i j)) f)) -/ simp
lemma sum14 {α M} [Fintype α] [AddCommMonoid M] (F : (Fin 5 → α) → M) : ∑ o, F o = ∑ r : α × α × α × α, ∑ a, F ![a,r.1,r.2.1,r.2.2.1,r.2.2.2] := by
  rw [← Fintype.sum_prod_type']; symm
  --> ⊢ ∑ x, F ![x.2, x.1.1, x.1.2.1, x.1.2.2.1, x.1.2.2.2] = ∑ o, F o
  exact Fintype.sum_equiv ⟨fun x => ![x.2,x.1.1,x.1.2.1,x.1.2.2.1,x.1.2.2.2], fun o => ((o 1,o 2,o 3,o 4),o 0), fun _ => rfl, fun o => by ext i; fin_cases i <;> rfl⟩ _ _ fun _ => rfl
lemma sum23 {α M} [Fintype α] [AddCommMonoid M] (F : (Fin 5 → α) → M) : ∑ o, F o = ∑ r : α × α × α, ∑ a : α × α, F ![a.2,a.1,r.1,r.2.1,r.2.2] := by
  rw [← Fintype.sum_prod_type']; symm
  --> ⊢ ∑ x, F ![x.2.2, x.2.1, x.1.1, x.1.2.1, x.1.2.2] = ∑ o, F o
  exact Fintype.sum_equiv ⟨fun x => ![x.2.2,x.2.1,x.1.1,x.1.2.1,x.1.2.2], fun o => ((o 2,o 3,o 4),o 1,o 0), fun _ => rfl, fun o => by ext i; fin_cases i <;> rfl⟩ _ _ fun _ => rfl
lemma blk5 {α β} [Fintype α] [Fintype β] [DecidableEq β] (K : BF W) (e : β → α → W) (t : β → α → ℝ) (m : α → α → ℝ) (h : ∀ r a s b, K (e r a) (e s b) = if r = s then m a b else 0) :
    K (∑ r, ∑ a, t r a • e r a) (∑ r, ∑ a, t r a • e r a) = ∑ r, ∑ a, ∑ b, t r a*t r b*m a b := by
  rw [LinearMap.map_sum₂]; refine sum_congr rfl fun r _ => ?_
  --> r : β;  x✝ : r ∈ univ
  --> ⊢ (K (∑ a, t r a • e r a)) (∑ r, ∑ a, t r a • e r a) = ∑ a, ∑ b, t r a * t r b * m a b
  rw [LinearMap.map_sum₂]; refine sum_congr rfl fun a _ => ?_
  --> a : α;  x✝ : a ∈ univ  ⊢ (K (t r a • e r a)) (∑ r, ∑ a, t r a • e r a) = ∑ b, t r a * t r b * m a b
  rw [map_sum, Fintype.sum_eq_single r]
  --> ⊢ (K (t r a • e r a)) (∑ a, t r a • e r a) = ∑ b, t r a * t r b * m a b
  · rw [map_sum]; refine sum_congr rfl fun b _ => ?_; simp [h]; /-> b : α;  x✝ : b ∈ univ  ⊢ t r b * (t r a * m a b) = t r a * t r b * m a b -/ ring
  --> ⊢ ∀ (x : β), x ≠ r → (K (t r a • e r a)) (∑ a, t x a • e x a) = 0
  · intro s n; /-> s : β;  n : s ≠ r  ⊢ (K (t r a • e r a)) (∑ a, t s a • e s a) = 0 -/ simp [h, n.symm]
def CS5 : Submodule ℝ W where
  carrier := {f | Sm5 f ∧ HasCompactSupport (ew f)}
  add_mem' a b := ⟨a.1.add b.1, a.2.add b.2⟩
  zero_mem' := ⟨contDiff_const (c := 0), .zero⟩
  smul_mem' c f a := ⟨a.1.const_smul c, a.2.mul_left (f := fun _ => c)⟩
def PS5 : Submodule ℝ W where
  carrier := {f | Pa5 f}
  add_mem' a b i j n e x := by simp [a i j n e x, b i j n e x, add_comm]
  zero_mem' i j n e x := by simp
  smul_mem' c f a i j n e x := by simp [a i j n e x]
lemma dense3 {f} (s : Sm5 f) (p : Pa5 f) : f ∈ closure ((CS5 ⊓ PS5 : Submodule ℝ W) : Set W) := by
  have := map_mem_closure (t := ((CS5 ⊓ PS5 : Submodule ℝ W) : Set W)) ((sm_ct 12⁻¹).comp (Ph5_ct sp0)) (dense2 s) fun g h =>
    Submodule.smul_mem _ _ ⟨CS5.sum_mem fun p _ => CS5.smul_mem _ ⟨h.1.comp (contDiff_pi.2 fun i => contDiff_apply ℝ Space (p i)),
      h.2.comp_homeomorph ⟨⟨fun x : X5 => x ∘ p, fun x => x ∘ p.symm, fun x => by ext1; simp, fun x => by ext1; simp⟩, continuous_pi fun i => continuous_apply _, continuous_pi fun i => continuous_apply _⟩⟩, Ph5_pa g⟩
  --> this : ((fun f => 12⁻¹ • f) ∘ Ph5 sp0) f ∈ closure ↑(CS5 ⊓ PS5)
  rwa [Function.comp_apply, p.ph, smul_smul, inv_mul_cancel₀ (by norm_num), one_smul] at this

end Q end
-- Fa
set_option maxRecDepth 10000 set_option maxHeartbeats 800000 noncomputable section namespace Q open MeasureTheory Real Finset Filter Topology
lemma f_core (F : Facts) : (((0 : ℝ) < Numerics.nr0) ∧ ((0 : ℝ) < Numerics.nr1)) := F.1
lemma f_tabs (F : Facts) : (∀ s : ℕ, s < (2 : ℕ) → (∀ k : ℕ, k < (3 : ℕ) → (∀ i : ℕ, i < ((Numerics.gn s k) + (1 : ℕ)) → (∀ j : ℕ, j < (Numerics.cn s) → (((Nat.cast (Numerics.loN s k i j) : ℝ) ≤ (Numerics.lo s k i j)) ∧ ((Numerics.hi s k i j) ≤ (Nat.cast (Numerics.hiN s k i j) : ℝ))))))) := F.2.1
lemma f_dpos (F : Facts) : (∀ s : ℕ, s < (2 : ℕ) → (∀ n : ℕ, n < (3 : ℕ) → (∀ k : ℕ, k < (3 : ℕ) → (∀ i : ℕ, i < ((Numerics.gn s k) + (1 : ℕ)) → ((0 : ℝ) < ((Numerics.Dn s n k i) + (0.00000008 : ℝ))))))) := F.2.2.1
lemma f_box (F : Facts) : (∀ s : ℕ, s < (2 : ℕ) → (∀ k : ℕ, k < (3 : ℕ) → (((0 : ℕ) < (Numerics.gn s k)) ∧ ((∀ n : ℕ, n < (3 : ℕ) → (((Numerics.gr s k (0 : ℕ)) ≤ (Numerics.Rn n k)) ∧ ((Numerics.Rn n k) ≤ (Numerics.gr s k (Numerics.gn s k))))) ∧ (∀ j : ℕ, j < (Numerics.cn s) → (((Numerics.gr s k (0 : ℕ)) ≤ (Numerics.cC s j k)) ∧ ((Numerics.cC s j k) ≤ (Numerics.gr s k (Numerics.gn s k))))))))) := F.2.2.2.1
lemma f_face (F : Facts) : (∀ s : ℕ, s < (2 : ℕ) → (∀ k : ℕ, k < (3 : ℕ) → (((Numerics.face s k (0 : ℕ)) ≤ (0 : ℝ)) ∧ ((Numerics.face s k (Numerics.gn s k)) ≤ (0 : ℝ))))) := F.2.2.2.2.1
lemma f_spM (F : Facts) : (∀ s : ℕ, s < (2 : ℕ) → ((((50 : ℕ) * ((Numerics.cn s) / (50 : ℕ))) = (Numerics.cn s)) ∧ (∀ k : ℕ, k < (3 : ℕ) → (∀ i : ℕ, i < ((Numerics.gn s k) + (1 : ℕ)) → (∀ j : ℕ, j < (Numerics.cn s) → (((Numerics.hiN s k i j) ≤ (Numerics.spM s j)) ∧ (((Numerics.spQ s k i j) = (1 : ℕ)) ∨ ((Numerics.hiN s k i j) ≤ (Numerics.spR s j))))))))) := F.2.2.2.2.2.1
lemma f_spL (F : Facts) : (∀ s : ℕ, s < (2 : ℕ) → (∀ a : ℕ, a < ((Numerics.gn s (0 : ℕ)) + (1 : ℕ)) → (∀ b : ℕ, b < ((Numerics.gn s (1 : ℕ)) + (1 : ℕ)) → (∀ c : ℕ, c < ((Numerics.gn s (2 : ℕ)) + (1 : ℕ)) → (((Numerics.Wf s (Numerics.D3 s (0 : ℕ) a b c) (Numerics.D3 s (1 : ℕ) a b c) (Numerics.D3 s (2 : ℕ) a b c)) * (281474976710656 : ℝ)) ≤ (Nat.cast (Numerics.spS (0 : ℕ) s a b c) : ℝ)))))) := F.2.2.2.2.2.2.1
lemma f_spH (F : Facts) : (∀ s : ℕ, s < (2 : ℕ) → (∀ a : ℕ, a < ((Numerics.gn s (0 : ℕ)) + (1 : ℕ)) → (∀ b : ℕ, b < ((Numerics.gn s (1 : ℕ)) + (1 : ℕ)) → (∀ c : ℕ, c < ((Numerics.gn s (2 : ℕ)) + (1 : ℕ)) → ((Nat.cast ((Numerics.spS (1 : ℕ) s a b c) + (Numerics.spE s a b)) : ℝ) ≤ ((Numerics.tau s) * (1152921504606846976 : ℝ))))))) := F.2.2.2.2.2.2.2.1
lemma f_st0 (F : Facts) : (((Numerics.cn (0 : ℕ)) = (2000 : ℕ)) ∧ (((0 : ℝ) < (Numerics.tau1 (0 : ℕ))) ∧ (Numerics.psd (2000 : ℕ) fun i j : ℕ => (Numerics.St0 i j)))) := F.2.2.2.2.2.2.2.2.1
lemma f_st1 (F : Facts) : (((Numerics.cn (1 : ℕ)) = (1200 : ℕ)) ∧ (((0 : ℝ) < (Numerics.tau1 (1 : ℕ))) ∧ (Numerics.psd (1200 : ℕ) fun i j : ℕ => (Numerics.St1 i j)))) := F.2.2.2.2.2.2.2.2.2.1
lemma f_vl (F : Facts) : (Numerics.psd (8 : ℕ) fun i j : ℕ => ((Numerics.dl i j) - (Numerics.Gv i j))) := F.2.2.2.2.2.2.2.2.2.2.1
lemma f_small (F : Facts) : (∀ g : ℕ, g < (5 : ℕ) → (((0 : ℝ) < (Numerics.aa g)) ∧ ((∀ k : ℕ, k < (90 : ℕ) → ((Numerics.loc g k) < (850 : ℕ))) ∧ (Numerics.psd (180 : ℕ) fun i j : ℕ => (Numerics.Sma g i j))))) := F.2.2.2.2.2.2.2.2.2.2.2.1
lemma f_sec (F : Facts) : (∀ t : ℕ, t < (11 : ℕ) → (((0 : ℝ) ≤ (Numerics.ad t)) ∧ (((((80.0 : ℝ) / (77 : ℝ)) * (Numerics.kap (Numerics.cs t))) ≤ (Numerics.ke t)) ∧ (Numerics.psd (1700 : ℕ) fun i j : ℕ => (Numerics.Sec t i j))))) := F.2.2.2.2.2.2.2.2.2.2.2.2.1
lemma f_blocked (F : Facts) : (((Numerics.kk (9 : ℕ)) = (Numerics.kk (5 : ℕ))) ∧ ((Numerics.kk (10 : ℕ)) = (Numerics.kk (7 : ℕ)))) := F.2.2.2.2.2.2.2.2.2.2.2.2.2.1
lemma f_state (F : Facts) : (∀ a : ℕ, a < (3 : ℕ) → (∀ b : ℕ, b < (3 : ℕ) → ((Numerics.rho) ≤ ((((Nat.cast a : ℝ) * ((Numerics.ee ((((3 : ℕ) * a) + b) - (3 : ℕ)) (0 : ℕ)) - (Numerics.kk ((((3 : ℕ) * a) + b) - (3 : ℕ))))) + ((Nat.cast b : ℝ) * ((Numerics.ee ((((3 : ℕ) * a) + b) - (1 : ℕ)) (1 : ℕ)) - (Numerics.kk ((((3 : ℕ) * a) + b) - (1 : ℕ)))))) - ((((5.0 : ℝ) - (Nat.cast a : ℝ)) - (Nat.cast b : ℝ)) * (Numerics.kk (((3 : ℕ) * a) + b))))))) := F.2.2.2.2.2.2.2.2.2.2.2.2.2.2.1
lemma f_nsym (F : Facts) : (∀ g : ℕ, g < (5 : ℕ) → (∀ k : ℕ, k < (90 : ℕ) → (∀ l : ℕ, l < (90 : ℕ) → ((Numerics.Ng g k l) = (Numerics.Ng g l k))))) := F.2.2.2.2.2.2.2.2.2.2.2.2.2.2.2.1
lemma f_sys (F : Facts) : (∀ s : ℕ, s < (7 : ℕ) → (((0 : ℝ) < (Numerics.eta (s / (2 : ℕ)))) ∧ (Numerics.psd (520 : ℕ) fun i j : ℕ => ((((Numerics.act s (i / (130 : ℕ))) * (Numerics.Sys s i j)) * (Numerics.act s (j / (130 : ℕ)))) + ((Numerics.dl i j) * ((1 : ℝ) - (Numerics.act s (i / (130 : ℕ))))))))) := F.2.2.2.2.2.2.2.2.2.2.2.2.2.2.2.2.1
lemma f_pair (F : Facts) : (∀ i : ℕ, i < (126 : ℕ) → (∀ j : ℕ, j < (126 : ℕ) → ((((Numerics.p1 (Numerics.ix i j)) = i) ∧ ((Numerics.p2 (Numerics.ix i j)) = j)) ∨ (((Numerics.p1 (Numerics.ix i j)) = j) ∧ ((Numerics.p2 (Numerics.ix i j)) = i))))) := F.2.2.2.2.2.2.2.2.2.2.2.2.2.2.2.2.2.1
lemma f_fup (F : Facts) : (∀ b : ℕ, b < (60 : ℕ) → (∀ c : ℕ, c < (40 : ℕ) → ((Numerics.psd (48 : ℕ) fun p q : ℕ => (Numerics.fU b c p q)) ∧ (((Numerics.fk b c (1 : ℕ) (0 : ℕ) (1 : ℕ)) < (0 : ℝ)) ∧ (((Numerics.fk b c (1 : ℕ) (1 : ℕ) (1 : ℕ)) < (0 : ℝ)) ∧ (((Numerics.fk b c (0 : ℕ) (1 : ℕ) (1 : ℕ)) < (0 : ℝ)) ∧ (((0 : ℝ) < (Numerics.fk b c (2 : ℕ) (1 : ℕ) (1 : ℕ))) ∧ (∀ s : ℕ, s < (2 : ℕ) → ((((2 : ℝ) * ((Numerics.fk b c (0 : ℕ) (0 : ℕ) (0 : ℕ)) + ((Numerics.fk b c (1 : ℕ) (0 : ℕ) (0 : ℕ)) * (Numerics.fgv b ((c / (2 : ℕ)) + s))))) * (Numerics.fk b c (2 : ℕ) (1 : ℕ) (1 : ℕ))) < ((Numerics.fhi) * ((Numerics.fk b c (1 : ℕ) (0 : ℕ) (1 : ℕ)) ^ (2 : ℕ)))))))))))) := F.2.2.2.2.2.2.2.2.2.2.2.2.2.2.2.2.2.2.1
lemma f_fupv (F : Facts) : (((0 : ℝ) < (Numerics.fhi)) ∧ (∀ b : ℕ, b < (60 : ℕ) → (((Numerics.fgv b (0 : ℕ)) < (0 : ℝ)) ∧ (((5 : ℝ) < (Numerics.fgv b (20 : ℕ))) ∧ (∀ u : ℕ, u < (20 : ℕ) → ((((Numerics.fk b ((2 : ℕ) * u) (0 : ℕ) (0 : ℕ) (1 : ℕ)) + ((Numerics.fk b ((2 : ℕ) * u) (1 : ℕ) (0 : ℕ) (1 : ℕ)) * (Numerics.fgv b u))) < (0 : ℝ)) ∧ ((0 : ℝ) < ((Numerics.fk b (((2 : ℕ) * u) + (1 : ℕ)) (0 : ℕ) (0 : ℕ) (1 : ℕ)) + ((Numerics.fk b (((2 : ℕ) * u) + (1 : ℕ)) (1 : ℕ) (0 : ℕ) (1 : ℕ)) * (Numerics.fgv b (u + (1 : ℕ)))))))))))) := F.2.2.2.2.2.2.2.2.2.2.2.2.2.2.2.2.2.2.2.1
lemma f_flow (F : Facts) : (∀ b : ℕ, b < (60 : ℕ) → (((Numerics.fv b (0 : ℕ)) < (0 : ℝ)) ∧ (((5 : ℝ) < (Numerics.fv b (30 : ℕ))) ∧ (∀ u : ℕ, u < (30 : ℕ) → (∀ s : ℕ, s < (2 : ℕ) → ((Numerics.psd (24 : ℕ) fun p q : ℕ => (Numerics.fL b u (Numerics.fv b (u + s)) p q)) ∧ ((Numerics.flo) ≤ ((-(2 : ℝ)) * (∑ i ∈ Finset.range (3 : ℕ), (((Numerics.fm b u i) ^ (2 : ℕ)) * ((Numerics.fb b i (0 : ℕ)) + ((Numerics.fb b i (1 : ℕ)) * (Numerics.fv b (u + s)))))))))))))) := F.2.2.2.2.2.2.2.2.2.2.2.2.2.2.2.2.2.2.2.2.1
lemma f_fends (F : Facts) : (((0 : ℝ) < (Numerics.UM (0 : ℕ) (0 : ℕ) (0 : ℕ))) ∧ (((Numerics.UM (2 : ℕ) (0 : ℕ) (0 : ℕ)) < ((Numerics.feg (60 : ℕ)) * (Numerics.UM (0 : ℕ) (0 : ℕ) (0 : ℕ)))) ∧ (((Numerics.feg (0 : ℕ)) < (Numerics.rho)) ∧ (Numerics.psd (15 : ℕ) fun k l : ℕ => (((Numerics.fM (0 : ℕ) k l) + (Numerics.fM (1 : ℕ) k l)) + (((Numerics.rho) - (Numerics.feg (0 : ℕ))) * (Numerics.fM (2 : ℕ) k l))))))) := F.2.2.2.2.2.2.2.2.2.2.2.2.2.2.2.2.2.2.2.2.2.1
lemma f_fnum (F : Facts) : (((0.02345 : ℝ) ≤ (Numerics.flo)) ∧ ((Numerics.fhi) < (0.1844 : ℝ))) := F.2.2.2.2.2.2.2.2.2.2.2.2.2.2.2.2.2.2.2.2.2.2.1
macro "ux" l:(Lean.Parser.Tactic.location)? : tactic => `(tactic| simp only [Numerics.Ti_1m,Numerics.Ti_1s,Numerics.Ti_1a,Numerics.Ti_1b,Numerics.St0_1m,Numerics.St0_1s,Numerics.St0_1a,Numerics.St0_1b,Numerics.St1_1m,Numerics.St1_1s,Numerics.St1_1a,Numerics.St1_1b,Numerics.Gi_1m,Numerics.Gi_1s,Numerics.Gi_1a,Numerics.Gi_1b,Numerics.Rin_1m,Numerics.Rin_1s,Numerics.Rin_1a,Numerics.Rin_1b,Numerics.Hxx_1m,Numerics.Hxx_1s,Numerics.Hxx_1a,Numerics.Hxx_1b,Numerics.Nl_1m,Numerics.Nl_1s,Numerics.Nl_1a,Numerics.Nl_1b,Numerics.Sma_1m,Numerics.Sma_1s,Numerics.Sma_1a,Numerics.Sma_1b,Numerics.Sma_2m,Numerics.Sma_2s,Numerics.Sma_2a,Numerics.Sma_2b,Numerics.Sma_3m,Numerics.Sma_3s,Numerics.Sma_3a,Numerics.Sma_3b,Numerics.Hv_1m,Numerics.Hv_1s,Numerics.Hv_1a,Numerics.Hv_1b,Numerics.Hv_2m,Numerics.Hv_2s,Numerics.Hv_2a,Numerics.Hv_2b,Numerics.Hc_1m,Numerics.Hc_1s,Numerics.Hc_1a,Numerics.Hc_1b,Numerics.HL_1m,Numerics.HL_1s,Numerics.HL_1a,Numerics.HL_1b,Numerics.HLam_1m,Numerics.HLam_1s,Numerics.HLam_1a,Numerics.HLam_1b,Numerics.Sec_1m,Numerics.Sec_1s,Numerics.Sec_1a,Numerics.Sec_1b,Numerics.Sec_2m,Numerics.Sec_2s,Numerics.Sec_2a,Numerics.Sec_2b,Numerics.Ki_1m,Numerics.Ki_1s,Numerics.Ki_1a,Numerics.Ki_1b,Numerics.Si_1m,Numerics.Si_1s,Numerics.Si_1a,Numerics.Si_1b,Numerics.Slot_1m,Numerics.Slot_1s,Numerics.Slot_1a,Numerics.Slot_1b,Numerics.Slot_2m,Numerics.Slot_2s,Numerics.Slot_2a,Numerics.Slot_2b,Numerics.Slot_3m,Numerics.Slot_3s,Numerics.Slot_3a,Numerics.Slot_3b,Numerics.GamQ_1m,Numerics.GamQ_1s,Numerics.GamQ_1a,Numerics.GamQ_1b,Numerics.Sys_1m,Numerics.Sys_1s,Numerics.Sys_1a,Numerics.Sys_1b,Numerics.Sys_2m,Numerics.Sys_2s,Numerics.Sys_2a,Numerics.Sys_2b] $[$l]?)

end Q end
-- Fn
set_option maxRecDepth 10000 set_option maxHeartbeats 800000 noncomputable section namespace Q open MeasureTheory Real Finset Filter Topology
section open Numerics
lemma spG_eq (w s a b c n : ℕ) : ∀ j x y z r, spG w s a b c j n x y z r = r+∑ t ∈ range n, if x/2^t%2+y/2^t%2+z/2^t%2 = 3 then spT w s 0 a (j+t)*spT w s 1 b (j+t)*spT w s 2 c (j+t) else 0 := by
  induction n with
  --> ⊢ ∀ (j x y z r : ℕ), spG w s a b c j 0 x y z r = r + ∑ t ∈ range 0, …
  | zero => intros; rw [spG]; /-> ⊢ (if 0 = 0 then r✝ else if x✝ = 0 ∨ y✝ = 0 ∨ z✝ = 0 then r✝ else spG w s a b c (j✝ + 1) (0 - 1) (x✝ / 2) (y✝ / 2) (z✝ / 2) (if x✝ % 2 + y✝ % 2 + z✝ % 2 = 3 then r✝ + spT w s 0 a j✝ * spT w s 1 b j✝ * spT w s 2 c j✝ else r✝)) = r✝ + ∑ t ∈ range 0, if x✝ / 2 ^ t % 2 + y✝ / 2 ^ t % 2 + z✝ / 2 ^ t % 2 = 3 then spT w s 0 a (j✝ + t) * spT w s 1 b (j✝ + t) * spT w s 2 c (j✝ + t) else 0 -/ simp
  | succ n ih =>
    --> ih : ∀ (j x y z r : ℕ), spG w s a b c j n x y z r = r + ∑ t ∈ range n, if x / 2 ^ t % 2 + y / 2 ^ t % 2 + z / 2 ^ t % 2 = 3 then spT w s 0 a (j + t) * spT w s 1 b (j + t) * spT w s 2 c (j + t) else 0
    --> ⊢ ∀ (j x y z r : ℕ), spG w s a b c j (n + 1) x y z r = r + ∑ t ∈ range (n + 1), …
    intro j x y z r
    --> j x y z r : ℕ
    rw [spG, if_neg (by omega)]
    --> ⊢ (if x = 0 ∨ y = 0 ∨ z = 0 then r else spG w s a b c (j + 1) (n + 1 - 1) (x / 2) (y / 2) (z / 2) (if x % 2 + y % 2 + z % 2 = 3 then r + spT w s 0 a j * spT w s 1 b j * spT w s 2 c j else r)) = …
    by_cases h : x = 0 ∨ y = 0 ∨ z = 0
    --> h : x = 0 ∨ y = 0 ∨ z = 0
    · rw [if_pos (by tauto), sum_eq_zero, add_zero]
      --> ⊢ ∀ x_1 ∈ range (n + 1), (if x / 2 ^ x_1 % 2 + y / 2 ^ x_1 % 2 + z / 2 ^ x_1 % 2 = 3 then spT w s 0 a (j + x_1) * spT w s 1 b (j + x_1) * spT w s 2 c (j + x_1) else 0) = 0
      intro t _
      --> t : ℕ;  a✝ : t ∈ range (n + 1)
      --> ⊢ (if x / 2 ^ t % 2 + y / 2 ^ t % 2 + z / 2 ^ t % 2 = 3 then spT w s 0 a (j + t) * spT w s 1 b (j + t) * spT w s 2 c (j + t) else 0) = 0
      rw [if_neg]
      --> ⊢ ¬x / 2 ^ t % 2 + y / 2 ^ t % 2 + z / 2 ^ t % 2 = 3
      rcases h with h | h | h <;> rw [h, Nat.zero_div] <;> omega
    --> h : ¬(x = 0 ∨ y = 0 ∨ z = 0)
    · rw [if_neg (by tauto), Nat.add_sub_cancel, ih, sum_range_succ']
      simp only [Nat.div_div_eq_div_mul, pow_succ', pow_zero, Nat.div_one, add_zero, show ∀ t, j+1+t = j+(t+1) from fun t => by omega]
      split_ifs <;> ring
lemma spS_eq (w s a b c : ℕ) : spS w s a b c = ∑ j ∈ range (50*(cn s/50)), if spB w s 0 a j+spB w s 1 b j+spB w s 2 c j = 3 then spT w s 0 a j*spT w s 1 b j*spT w s 2 c j else 0 := by
  unfold spS
  --> ⊢ ∑ B ∈ range (cn s / 50), spG w s a b c (50 * B) 50 (spK w s 0 a B) (spK w s 1 b B) (spK w s 2 c B) 0 = …
  induction cn s/50 with
  --> ⊢ ∑ B ∈ range 0, … = ∑ j ∈ range (50 * 0), …
  | zero => simp
  | succ n ih =>
    --> n : ℕ
    --> ih : ∑ B ∈ range n, spG w s a b c (50 * B) 50 (spK w s 0 a B) (spK w s 1 b B) (spK w s 2 c B) 0 = ∑ j ∈ range (50 * n), if spB w s 0 a j + spB w s 1 b j + spB w s 2 c j = 3 then spT w s 0 a j * spT w s 1 b j * spT w s 2 c j else 0
    --> ⊢ ∑ B ∈ range (n + 1), … = ∑ j ∈ range (50 * (n + 1)), …
    rw [sum_range_succ, ih, Nat.mul_succ 50 n, sum_range_add, spG_eq, zero_add]
    refine congrArg _ (sum_congr rfl fun t h => ?_)
    --> t : ℕ;  h : t ∈ range 50
    --> ⊢ (if spK w s 0 a n / 2 ^ t % 2 + spK w s 1 b n / 2 ^ t % 2 + spK w s 2 c n / 2 ^ t % 2 = 3 then spT w s 0 a (50 * n + t) * spT w s 1 b (50 * n + t) * spT w s 2 c (50 * n + t) else 0) = if spB w s 0 a (50 * n + t) + spB w s 1 b (50 * n + t) + spB w s 2 c (50 * n + t) = 3 then spT w s 0 a (50 * n + t) * spT w s 1 b (50 * n + t) * spT w s 2 c (50 * n + t) else 0
    have := mem_range.1 h
    --> this : t < 50
    simp only [spB, show (50*n+t)/50 = n by omega, show (50*n+t)%50 = t by omega]
lemma f_nodeL (F : Facts) : ∀ s < 2, ∀ a < gn s 0+1, ∀ b < gn s 1+1, ∀ c < gn s 2+1, Wf s (D3 s 0 a b c) (D3 s 1 a b c) (D3 s 2 a b c)*281474976710656 ≤ ((∑ j ∈ range (cn s), loN s 0 a j*loN s 1 b j*loN s 2 c j : ℕ) : ℝ) := by
  intro s hs a p b q c r
  --> s : ℕ;  hs : s < 2;  a : ℕ;  p : a < gn s 0 + 1;  b : ℕ;  q : b < gn s 1 + 1;  c : ℕ
  --> r : c < gn s 2 + 1
  refine (f_spL F s hs a p b q c r).trans (Nat.cast_le.2 ?_)
  --> ⊢ spS 0 s a b c ≤ ∑ j ∈ range (cn s), loN s 0 a j * loN s 1 b j * loN s 2 c j
  rw [spS_eq, (f_spM F s hs).1]
  --> ⊢ (∑ j ∈ range (cn s), if spB 0 s 0 a j + spB 0 s 1 b j + spB 0 s 2 c j = 3 then spT 0 s 0 a j * spT 0 s 1 b j * spT 0 s 2 c j else 0) ≤ …
  exact sum_le_sum fun j _ => by split_ifs <;> simp [spT]
lemma f_nodeH (F : Facts) : ∀ s < 2, ∀ a < gn s 0+1, ∀ b < gn s 1+1, ∀ c < gn s 2+1, ((∑ j ∈ range (cn s), hiN s 0 a j*hiN s 1 b j*hiN s 2 c j : ℕ) : ℝ) ≤ tau s*1152921504606846976 := by
  intro s hs a p b q c r
  --> s : ℕ;  hs : s < 2;  a : ℕ;  p : a < gn s 0 + 1;  b : ℕ;  q : b < gn s 1 + 1;  c : ℕ
  --> r : c < gn s 2 + 1
  refine le_trans (Nat.cast_le.2 ?_) (f_spH F s hs a p b q c r)
  --> ⊢ ∑ j ∈ range (cn s), hiN s 0 a j * hiN s 1 b j * hiN s 2 c j ≤ spS 1 s a b c + spE s a b
  rw [spS_eq, (f_spM F s hs).1, spE, if_neg (by omega), ← sum_add_distrib]
  --> ⊢ … ≤ ∑ x ∈ range (cn s), ((if spB 1 s 0 a x + spB 1 s 1 b x + spB 1 s 2 c x = 3 then spT 1 s 0 a x * spT 1 s 1 b x * spT 1 s 2 c x else 0) + hiN s 0 a x * hiN s 1 b x * if spQ s 0 a x + spQ s 1 b x = 2 then spR s x else spM s x)
  refine sum_le_sum fun j h => ?_
  --> j : ℕ;  h : j ∈ range (cn s)
  --> ⊢ … ≤ (if spB 1 s 0 a j + spB 1 s 1 b j + spB 1 s 2 c j = 3 then spT 1 s 0 a j * spT 1 s 1 b j * spT 1 s 2 c j else 0) + hiN s 0 a j * hiN s 1 b j * if spQ s 0 a j + spQ s 1 b j = 2 then spR s j else spM s j
  obtain ⟨A, B⟩ := (f_spM F s hs).2 2 (by omega) c r j (mem_range.1 h)
  --> A : hiN s 2 c j ≤ spM s j;  B : spQ s 2 c j = 1 ∨ hiN s 2 c j ≤ spR s j
  have A' := Nat.mul_le_mul_left (hiN s 0 a j*hiN s 1 b j) A
  --> A' : hiN s 0 a j * hiN s 1 b j * hiN s 2 c j ≤ hiN s 0 a j * hiN s 1 b j * spM s j
  have B' := B.imp id (Nat.mul_le_mul_left (hiN s 0 a j*hiN s 1 b j))
  --> B' : spQ s 2 c j = 1 ∨ hiN s 0 a j * hiN s 1 b j * hiN s 2 c j ≤ hiN s 0 a j * hiN s 1 b j * spR s j
  have e0 : spQ s 0 a j = spB 1 s 0 a j := by rw [spQ]
  have e1 : spQ s 1 b j = spB 1 s 1 b j := by rw [spQ]
  have e2 : spQ s 2 c j = spB 1 s 2 c j := by rw [spQ]
  simp only [spT, one_ne_zero, if_false]
  --> ⊢ … ≤ (if … then hiN s 0 a j * hiN s 1 b j * hiN s 2 c j else 0) + …
  split_ifs <;> omega
end

end Q end
-- Cr
set_option maxRecDepth 10000 set_option maxHeartbeats 800000 noncomputable section namespace Q open MeasureTheory Real Finset Filter Topology
section
open Numerics
def Nu (n : ℕ) : Ga := ⟨Nuc n, Nua n, Nux n, Nuy n, Nuz n, by norm_num [Nua]⟩
def Om (s j : ℕ) : Ga := ⟨Omc s j, Oma s j, Omx s j, Omy s j, Omz s j, exp_pos _⟩
def Pv : BF V := S.compl₁₂ (mu (Nu 2).v) (mu (Nu 2).v)
lemma Pv_hi (f g) : HI (fun x => exp (-1.2*(Nu 2).q x)*(ev f x*ev g x)) (Pv f g) :=
  (S_hi (mu (Nu 2).v f) (mu (Nu 2).v g)).cg (fun x => by
    --> ⊢ ev ((mu (Nu 2).v) f) x * ev ((mu (Nu 2).v) g) x = rexp (-1.2 * (Nu 2).q x) * (ev f x * ev g x)
    rw [show -1.2*(Nu 2).q x = -(Nu 2).a*(Nu 2).q x+ -(Nu 2).a*(Nu 2).q x by rw [show (Nu 2).a = 0.6 from rfl]; ring, exp_add]
    --> ⊢ … = rexp (-(Nu 2).a * (Nu 2).q x) * rexp (-(Nu 2).a * (Nu 2).q x) * (ev f x * ev g x)
    simp only [ev_mu, ev_v, Ga.f, show (Nu 2).c = 1 by norm_num [Nu, Nuc]]; ring) rfl
lemma Nu_q (n x) : (Nu n).q x = ∑ k : Fin 3, (x k-Rn n k)^2 := by simp [Fin.sum_univ_three, Ga.q, Rn, Nu]
lemma Om_f (s j x c) : exp c*(Om s j).f x = ∏ k : Fin 3, exp (c/3)*exp (-Oma s j*(x k-cC s j k)^2) := by
  simp only [Ga.f, show (Om s j).c = 1 by norm_num [Om, Omc], one_mul, Fin.prod_univ_three, ← exp_add]
  --> ⊢ rexp (c + -(Om s j).a * (Om s j).q x) = rexp (c / 3 + -Oma s j * (x.ofLp 0 - cC s j ↑0) ^ 2 + (c / 3 + -Oma s j * (x.ofLp 1 - cC s j ↑1) ^ 2) + (c / 3 + -Oma s j * (x.ofLp 2 - cC s j ↑2) ^ 2))
  congr 1; simp [Om, Ga.q, Omx, Omy, Omz]; /-> ⊢ c + -(Oma s j * ((x.ofLp 0 - cC s j 0) ^ 2 + (x.ofLp 1 - cC s j 1) ^ 2 + (x.ofLp 2 - cC s j 2) ^ 2)) = c / 3 + -(Oma s j * (x.ofLp 0 - cC s j 0) ^ 2) + (c / 3 + -(Oma s j * (x.ofLp 1 - cC s j 1) ^ 2)) + (c / 3 + -(Oma s j * (x.ofLp 2 - cC s j 2) ^ 2)) -/ ring
def av3 (t : Fin 3 → ℝ) (i : Fin 3 → ℕ) (F : ℕ → ℕ → ℕ → ℝ) := av (t 0) (i 0) fun a => av (t 1) (i 1) fun b => av (t 2) (i 2) fun c => F a b c
lemma av3_sum (t i n) (F : ℕ → ℕ → ℕ → ℕ) : av3 t i (fun a b c => ((∑ j ∈ range n, F 0 a j*F 1 b j*F 2 c j : ℕ) : ℝ)) = ∑ j ∈ range n, ∏ k : Fin 3, av (t k) (i k) fun a => F k a j := by
  simp only [av3, av, Nat.cast_sum, mul_sum, ← sum_add_distrib, Fin.prod_univ_three]
  exact sum_congr rfl fun j _ => by simp; /-> j : ℕ;  x✝ : j ∈ range n  ⊢ (long) -/ ring
lemma av3_m {s} {x : Fin 3 → ℝ} {t : Fin 3 → ℝ} {i : Fin 3 → ℕ} (h : ∀ k : Fin 3, Ax (gr s k) (gn s k) (x k) (t k) (i k)) {F G : ℕ → ℕ → ℕ → ℝ} (l : ∀ a < gn s 0+1, ∀ b < gn s 1+1, ∀ c < gn s 2+1, F a b c ≤ G a b c) : av3 t i F ≤ av3 t i G :=
  (h 0).m fun a u => (h 1).m fun b v => (h 2).m fun c w => l a u b v c w
lemma crH (F : Facts) {s} (hs : s < 2) (x) : ∑ j ∈ range (cn s), exp (cl s j-cb s j)*(Om s j).f x ≤ tau s := by
  rcases (cn s).eq_zero_or_pos with z | z
  --> z : cn s = 0
  · have := f_nodeH F s hs 0 (by omega) 0 (by omega) 0 (by omega); /-> this : ↑(∑ j ∈ range (cn s), hiN s 0 0 j * hiN s 1 0 j * hiN s 2 0 j) ≤ tau s * 1152921504606846976 -/ simpa [z] using this
  --> z : cn s > 0
  have B (k : Fin 3) := f_box F s hs k k.2
  --> B : ∀ (k : Fin 3), 0 < gn s ↑k ∧ (∀ n < 3, gr s (↑k) 0 ≤ Rn n ↑k ∧ Rn n ↑k ≤ gr s (↑k) (gn s ↑k)) ∧ ∀ j < cn s, gr s (↑k) 0 ≤ cC s j ↑k ∧ cC s j ↑k ≤ gr s (↑k) (gn s ↑k)
  let y (k : Fin 3) := max (gr s k 0) (min (x k) (gr s k (gn s k)))
  choose t i h using fun k : Fin 3 => ax_ex (gr s k) (x := y k) (B k).1 (le_max_left _ _) (max_le (((B k).2.2 0 z).1.trans ((B k).2.2 0 z).2) (min_le_right _ _))
  --> t : Fin 3 → ℝ;  i : Fin 3 → ℕ;  h : ∀ (k : Fin 3), Ax (gr s ↑k) (gn s ↑k) (y k) (t k) (i k)
  have A := av3_m h (f_nodeH F s hs)
  --> A : (av3 t i fun a b c => ↑(∑ j ∈ range (cn s), hiN s 0 a j * hiN s 1 b j * hiN s 2 c j)) ≤ av3 t i fun a b c => tau s * 1152921504606846976
  rw [av3_sum t i _ (hiN s)] at A
  --> A : (∑ j ∈ range (cn s), ∏ k, av (t k) (i k) fun a => ↑(hiN s (↑k) a j)) ≤ …
  have : ∑ j ∈ range (cn s), (∏ _k : Fin 3, (1048576:ℝ))*(exp (cl s j-cb s j)*(Om s j).f x) ≤ _ := le_trans (sum_le_sum fun j hj => ?_) A
  --> this : ∑ j ∈ range (cn s), (∏ _k, 1048576) * (rexp (cl s j - cb s j) * (Om s j).f x) ≤ av3 t i fun a b c => tau s * 1152921504606846976
  · rw [← mul_sum] at this; simp only [av3, av, Fin.prod_univ_three] at this; linarith
  --> j : ℕ;  hj : j ∈ range (cn s)
  --> ⊢ (∏ _k, 1048576) * (rexp (cl s j - cb s j) * (Om s j).f x) ≤ ∏ k, av (t k) (i k) fun a => ↑(hiN s (↑k) a j)
  rw [Om_f, ← prod_mul_distrib]; rw [mem_range] at hj
  --> hj : j < cn s
  --> ⊢ ∏ x_1, 1048576 * (rexp ((cl s j - cb s j) / 3) * rexp (-Oma s j * (x.ofLp x_1 - cC s j ↑x_1) ^ 2)) ≤ …
  refine prod_le_prod (fun _ _ => by positivity) fun k _ => le_trans ?_ ((h k).m fun a u => (f_tabs F s hs k k.2 a u j hj).2)
  --> k : Fin 3;  x✝ : k ∈ univ
  --> ⊢ 1048576 * (rexp ((cl s j - cb s j) / 3) * rexp (-Oma s j * (x.ofLp k - cC s j ↑k) ^ 2)) ≤ av (t k) (i k) fun a => hi s (↑k) a j
  have p : 0 ≤ Oma s j := (exp_pos _).le
  have a := (h k).hi (cC s j k) ((cl s j-cb s j)/3) p
  --> a : rexp ((cl s j - cb s j) / 3) * rexp (-Oma s j * (y k - cC s j ↑k) ^ 2) ≤ av (t k) (i k) fun j_1 => rexp ((cl s j - cb s j) / 3) * rexp (-(Oma s j * (gr s (↑k) j_1 - cC s j ↑k) ^ 2) + Oma s j * (gh2 (gr s ↑k) j_1 / 4))
  have b : (y k-cC s j k)^2 ≤ (x k-cC s j k)^2 := by
    obtain ⟨u, v⟩ := (B k).2.2 j hj
    --> u : gr s (↑k) 0 ≤ cC s j ↑k;  v : cC s j ↑k ≤ gr s (↑k) (gn s ↑k)
    clear a A; simp only [y, max_def, min_def]; /-> ⊢ ((if gr s (↑k) 0 ≤ if x.ofLp k ≤ gr s (↑k) (gn s ↑k) then x.ofLp k else gr s (↑k) (gn s ↑k) then if x.ofLp k ≤ gr s (↑k) (gn s ↑k) then x.ofLp k else gr s (↑k) (gn s ↑k) else gr s (↑k) 0) - cC s j ↑k) ^ 2 ≤ (x.ofLp k - cC s j ↑k) ^ 2 -/ split_ifs <;> nlinarith
  have c : exp ((cl s j-cb s j)/3)*exp (-Oma s j*(x k-cC s j k)^2) ≤ exp ((cl s j-cb s j)/3)*exp (-Oma s j*(y k-cC s j k)^2) := by
    gcongr _*exp ?_; /-> ⊢ -Oma s j * (x.ofLp k - cC s j ↑k) ^ 2 ≤ -Oma s j * (y k - cC s j ↑k) ^ 2 -/ nlinarith only [p, b]
  simp only [av, hi, qq, hh, gh2] at a ⊢; linarith only [a, c]
lemma Wf_tan (s) {A B C : ℝ} (a : 0 ≤ A) (b : 0 ≤ B) (c : 0 ≤ C) : ∃ u v w : ℝ, 0 ≤ u ∧ 0 ≤ v ∧ 0 ≤ w ∧ ∀ a b c : ℝ, 0 < a+0.00000025 → 0 < b+0.00000025 → 0 < c+0.00000025 → Wf s A B C+u*(A-a)+v*(B-b)+w*(C-c) ≤ Wf s a b c := by
  obtain ⟨u, u0, hu⟩ := isq_tan (A := A+0.00000025) (by positivity)
  --> u : ℝ;  u0 : 0 ≤ u;  hu : ∀ (a : ℝ), 0 < a → (√(A + 25e-8))⁻¹ - u * (a - (A + 25e-8)) ≤ (√a)⁻¹
  obtain ⟨v, v0, hv⟩ := isq_tan (A := B+0.00000025) (by positivity)
  --> v : ℝ;  v0 : 0 ≤ v;  hv : ∀ (a : ℝ), 0 < a → (√(B + 25e-8))⁻¹ - v * (a - (B + 25e-8)) ≤ (√a)⁻¹
  obtain ⟨w, w0, hw⟩ := isq_tan (A := C+0.00000025) (by positivity)
  --> w : ℝ;  w0 : 0 ≤ w;  hw : ∀ (a : ℝ), 0 < a → (√(C + 25e-8))⁻¹ - w * (a - (C + 25e-8)) ≤ (√a)⁻¹
  refine ⟨4.4*u, 4.4*v, 1.1*w+2.4*exp (-1.2*C), by positivity, by positivity, by positivity, fun a b c p q r => ?_⟩
  --> a b c : ℝ;  p : 0 < a + 25e-8;  q : 0 < b + 25e-8;  r : 0 < c + 25e-8
  --> ⊢ Wf s A B C + 4.4 * u * (A - a) + 4.4 * v * (B - b) + (1.1 * w + 2.4 * rexp (-1.2 * C)) * (C - c) ≤ Wf s a b c
  simp only [Wf, div_eq_mul_inv]; /-> ⊢ 1.1 * (4 * (√(A + 25e-8))⁻¹ + 4 * (√(B + 25e-8))⁻¹ + 1 * (√(C + 25e-8))⁻¹) + 2 * rexp (-1.2 * C) - kap s + 4.4 * u * (A - a) + 4.4 * v * (B - b) + … ≤ 1.1 * (4 * (√(a + 25e-8))⁻¹ + 4 * (√(b + 25e-8))⁻¹ + 1 * (√(c + 25e-8))⁻¹) + 2 * rexp (-1.2 * c) - kap s -/ linarith [hu _ p, hv _ q, hw _ r, exp_tan (-1.2*C) (-1.2*c)]
lemma crL (F : Facts) {s} (hs : s < 2) (x) : Wf s ((Nu 0).q x) ((Nu 1).q x) ((Nu 2).q x) ≤ ∑ j ∈ range (cn s), exp (cl s j)*(Om s j).f x := by
  have B (k : Fin 3) := f_box F s hs k k.2
  --> B : ∀ (k : Fin 3), 0 < gn s ↑k ∧ (∀ n < 3, gr s (↑k) 0 ≤ Rn n ↑k ∧ Rn n ↑k ≤ gr s (↑k) (gn s ↑k)) ∧ ∀ j < cn s, gr s (↑k) 0 ≤ cC s j ↑k ∧ cC s j ↑k ≤ gr s (↑k) (gn s ↑k)
  obtain ⟨u, v, w, u0, v0, w0, W⟩ := Wf_tan s ((Nu 0).q0 x) ((Nu 1).q0 x) ((Nu 2).q0 x)
  --> u v w : ℝ;  u0 : 0 ≤ u;  v0 : 0 ≤ v;  w0 : 0 ≤ w
  --> W : ∀ (a b c : ℝ), 0 < a + 25e-8 → 0 < b + 25e-8 → 0 < c + 25e-8 → Wf s ((Nu 0).q x) ((Nu 1).q x) ((Nu 2).q x) + u * ((Nu 0).q x - a) + v * ((Nu 1).q x - b) + w * ((Nu 2).q x - c) ≤ Wf s a b c
  generalize Wf s ((Nu 0).q x) ((Nu 1).q x) ((Nu 2).q x) = Z at *
  --> Z : ℝ
  --> W : ∀ (a b c : ℝ), 0 < a + 25e-8 → 0 < b + 25e-8 → 0 < c + 25e-8 → Z + u * ((Nu 0).q x - a) + v * ((Nu 1).q x - b) + w * ((Nu 2).q x - c) ≤ Wf s a b c
  --> ⊢ Z ≤ ∑ j ∈ range (cn s), rexp (cl s j) * (Om s j).f x
  by_cases I : ∀ k : Fin 3, gr s k 0 ≤ x k ∧ x k ≤ gr s k (gn s k)
  swap
  --> I : ¬∀ (k : Fin 3), gr s (↑k) 0 ≤ x.ofLp k ∧ x.ofLp k ≤ gr s (↑k) (gn s ↑k)
  · obtain ⟨k, I⟩ := not_forall.1 I
    --> k : Fin 3;  I : ¬(gr s (↑k) 0 ≤ x.ofLp k ∧ x.ofLp k ≤ gr s (↑k) (gn s ↑k))
    obtain ⟨i, a, b⟩ : ∃ i, face s k i ≤ 0 ∧ ∀ n < 3, (gr s k i-Rn n k)^2 ≤ (x k-Rn n k)^2 := by
      rcases not_and_or.1 I with I | I
      --> I : ¬gr s (↑k) 0 ≤ x.ofLp k
      · exact ⟨_, (f_face F s hs k k.2).1, fun n h => by nlinarith [((B k).2.1 n h).1]⟩
      --> I : ¬x.ofLp k ≤ gr s (↑k) (gn s ↑k)
      · exact ⟨_, (f_face F s hs k k.2).2, fun n h => by nlinarith [((B k).2.1 n h).2]⟩
    have c (n) (h : n < 3) : 0 ≤ (Nu n).q x-(gr s k i-Rn n k)^2 := by
      rw [Nu_q, sub_nonneg]; /-> ⊢ (gr s (↑k) i - Rn n ↑k) ^ 2 ≤ ∑ k, (x.ofLp k - Rn n ↑k) ^ 2 -/ exact (b n h).trans (single_le_sum (f := fun k : Fin 3 => (x k-Rn n k)^2) (fun _ _ => sq_nonneg _) (mem_univ k))
    have := (W _ _ _ (by positivity) (by positivity) (by positivity)).trans a
    --> this : Z + u * ((Nu 0).q x - (gr s (↑k) i - Rn 0 ↑k) ^ 2) + v * ((Nu 1).q x - (gr s (↑k) i - Rn 1 ↑k) ^ 2) + w * ((Nu 2).q x - (gr s (↑k) i - Rn 2 ↑k) ^ 2) ≤ 0
    refine le_trans (b := 0) ?_ (sum_nonneg fun j _ => by rw [Om_f]; /-> j : ℕ;  x✝ : j ∈ range (cn s)  ⊢ 0 ≤ ∏ k, rexp (cl s j / 3) * rexp (-Oma s j * (x.ofLp k - cC s j ↑k) ^ 2) -/ positivity)
    --> ⊢ Z ≤ 0
    linarith [mul_nonneg u0 (c 0 (by omega)), mul_nonneg v0 (c 1 (by omega)), mul_nonneg w0 (c 2 (by omega))]
  --> I : ∀ (k : Fin 3), gr s (↑k) 0 ≤ x.ofLp k ∧ x.ofLp k ≤ gr s (↑k) (gn s ↑k)
  choose t i h using fun k : Fin 3 => ax_ex (gr s k) (B k).1 (I k).1 (I k).2
  --> t : Fin 3 → ℝ;  i : Fin 3 → ℕ;  h : ∀ (k : Fin 3), Ax (gr s ↑k) (gn s ↑k) (x.ofLp k) (t k) (i k)
  have A := av3_m h (F := fun a b c => (Z+u*((Nu 0).q x-D3 s 0 a b c)+v*((Nu 1).q x-D3 s 1 a b c)+w*((Nu 2).q x-D3 s 2 a b c))*281474976710656) (G := fun a b c => ((∑ j ∈ range (cn s), loN s 0 a j*loN s 1 b j*loN s 2 c j : ℕ) : ℝ)) fun a p b q c r => by
    --> a : ℕ;  p : a < gn s 0 + 1;  b : ℕ;  q : b < gn s 1 + 1;  c : ℕ;  r : c < gn s 2 + 1
    --> ⊢ (Z + u * ((Nu 0).q x - D3 s 0 a b c) + v * ((Nu 1).q x - D3 s 1 a b c) + w * ((Nu 2).q x - D3 s 2 a b c)) * 281474976710656 ≤ ↑(∑ j ∈ range (cn s), loN s 0 a j * loN s 1 b j * loN s 2 c j)
    have d (n) (h : n < 3) : 0 < D3 s n a b c+0.00000025 := by
      have := f_dpos F s hs n h
      --> this : ∀ k < 3, ∀ i < gn s k + 1, 0 < Dn s n k i + 8e-8
      unfold D3; /-> ⊢ 0 < Dn s n 0 a + Dn s n 1 b + Dn s n 2 c + 25e-8 -/ linarith [this 0 (by omega) a p, this 1 (by omega) b q, this 2 (by omega) c r]
    exact (mul_le_mul_of_nonneg_right (W _ _ _ (d 0 (by omega)) (d 1 (by omega)) (d 2 (by omega))) (by norm_num)).trans (f_nodeL F s hs a p b q c r)
  --> A : (av3 t i fun a b c => (Z + u * ((Nu 0).q x - D3 s 0 a b c) + v * ((Nu 1).q x - D3 s 1 a b c) + w * ((Nu 2).q x - D3 s 2 a b c)) * 281474976710656) ≤ av3 t i fun a b c => ↑(∑ j ∈ range (cn s), loN s 0 a j * loN s 1 b j * loN s 2 c j)
  rw [av3_sum t i _ (loN s)] at A
  --> A : … ≤ ∑ j ∈ range (cn s), ∏ k, av (t k) (i k) fun a => ↑(loN s (↑k) a j)
  have c (n) : 0 ≤ (Nu n).q x-av3 t i (D3 s n) := by
    have := sum_le_sum (s := univ) fun (k : Fin 3) _ => (show av (t k) (i k) (Dn s n k) ≤ _ from (h k).sq (Rn n k))
    --> this : ∑ i_1, av (t i_1) (i i_1) (Dn s n ↑i_1) ≤ ∑ i, (x.ofLp i - Rn n ↑i) ^ 2
    rw [← Nu_q] at this; simp only [Fin.sum_univ_three, av3, av, D3, Fin.val_zero, Fin.val_one, Fin.val_two] at this ⊢; /-> this : (1 - t 0) * Dn s n 0 (i 0) + t 0 * Dn s n 0 (i 0 + 1) + ((1 - t 1) * Dn s n 1 (i 1) + t 1 * Dn s n 1 (i 1 + 1)) + ((1 - t 2) * Dn s n 2 (i 2) + t 2 * Dn s n 2 (i 2 + 1)) ≤ (Nu n).q x  ⊢ (long) -/ linarith only [this]
  have : _ ≤ ∑ j ∈ range (cn s), (∏ _k : Fin 3, (65536:ℝ))*(exp (cl s j)*(Om s j).f x) := A.trans (sum_le_sum fun j hj => ?_)
  --> this : (av3 t i fun a b c => (Z + u * ((Nu 0).q x - D3 s 0 a b c) + v * ((Nu 1).q x - D3 s 1 a b c) + w * ((Nu 2).q x - D3 s 2 a b c)) * 281474976710656) ≤ ∑ j ∈ range (cn s), (∏ _k, 65536) * (rexp (cl s j) * (Om s j).f x)
  · have d := add_nonneg (add_nonneg (mul_nonneg u0 (c 0)) (mul_nonneg v0 (c 1))) (mul_nonneg w0 (c 2))
    --> d : 0 ≤ u * ((Nu 0).q x - av3 t i (D3 s 0)) + v * ((Nu 1).q x - av3 t i (D3 s 1)) + w * ((Nu 2).q x - av3 t i (D3 s 2))
    rw [← mul_sum] at this; simp only [av3, av, Fin.prod_univ_three] at this d; linarith only [this, d]
  --> j : ℕ;  hj : j ∈ range (cn s)
  --> ⊢ (∏ k, av (t k) (i k) fun a => ↑(loN s (↑k) a j)) ≤ (∏ _k, 65536) * (rexp (cl s j) * (Om s j).f x)
  rw [Om_f, ← prod_mul_distrib]; rw [mem_range] at hj
  --> hj : j < cn s
  --> ⊢ … ≤ ∏ x_1, 65536 * (rexp (cl s j / 3) * rexp (-Oma s j * (x.ofLp x_1 - cC s j ↑x_1) ^ 2))
  refine prod_le_prod (fun k _ => (h k).nn _) fun k _ => ((h k).m fun a u => (f_tabs F s hs k k.2 a u j hj).1).trans ?_
  --> k : Fin 3;  x✝ : k ∈ univ
  --> ⊢ (av (t k) (i k) fun a => lo s (↑k) a j) ≤ 65536 * (rexp (cl s j / 3) * rexp (-Oma s j * (x.ofLp k - cC s j ↑k) ^ 2))
  have a := (h k).lo (cC s j k) (cl s j/3) (b := Oma s j) (exp_pos _).le
  --> a : (av (t k) (i k) fun j_1 => rexp (cl s j / 3) * rexp (-(Oma s j * (gr s (↑k) j_1 - cC s j ↑k) ^ 2) - gh2 (fun j_2 => Oma s j * (gr s (↑k) j_2 - cC s j ↑k) ^ 2) j_1 / 8)) ≤ rexp (cl s j / 3) * rexp (-Oma s j * (x.ofLp k - cC s j ↑k) ^ 2)
  simp only [av, lo, qq, gh2] at a ⊢; linarith only [a]
lemma crude (F : Facts) {s} (hs : s < 2) (f : V) : 1.1*(4*Vn (Nu 0) f f+4*Vn (Nu 1) f f+Vn (Nu 2) f f)+2*Pv f f-kap s*S f f ≤ (tau s+0.0198)*T f f+∑ j ∈ range (cn s), exp (cl s j)*(S (Om s j).v f^2/Q.vol (Oma s j)) := by
  choose u a b using fun j => poinc (Om s j) (by norm_num [Om, Omc]) f
  --> u : ℕ → ℝ
  --> a : ∀ (j : ℕ), HI (fun x => (Om s j).f x * (ev f x * ev f x) - (Om s j).f x / (Om s j).a * (1 / 2 * ∑ k, (dk k) f x * (dk k) f x)) (u j)
  --> b : ∀ (j : ℕ), u j ≤ (S (Om s j).v) f ^ 2 / vol (Om s j).a
  choose w c d using fun n => f.hardy (Nu n)
  --> w : ℕ → ℝ;  c : ∀ (n : ℕ), HI (fun x => ((Nu n).q x)⁻¹ * (ev f x * ev f x)) (w n)
  --> d : ∀ (n : ℕ), w n ≤ 8 * (T f) f
  have v (n) := (Vn_hi (Nu n) f f).sub ((c n).mul 0.00025)
  --> v : ∀ (n : ℕ), HI (fun x => (√((Nu n).q x))⁻¹ * (ev f x * ev f x) - 25e-5 * (((Nu n).q x)⁻¹ * (ev f x * ev f x))) (((Vn (Nu n)) f) f - 25e-5 * w n)
  have := ((((((v 0).mul 4.4).add ((v 1).mul 4.4)).add ((v 2).mul 1.1)).add ((Pv_hi f f).mul 2)).sub ((S_hi f f).mul (kap s))).le (((T_hi f f).mul (tau s)).add (HI.sum (range (cn s)) fun j => (a j).mul (exp (cl s j)))) fun x => ?_
  --> this : 4.4 * (((Vn (Nu 0)) f) f - 25e-5 * w 0) + 4.4 * (((Vn (Nu 1)) f) f - 25e-5 * w 1) + 1.1 * (((Vn (Nu 2)) f) f - 25e-5 * w 2) + 2 * (Pv f) f - kap s * (S f) f ≤ tau s * (T f) f + ∑ i ∈ range (cn s), rexp (cl s i) * u i
  · have e := sum_le_sum (s := range (cn s)) fun j _ => mul_le_mul_of_nonneg_left (show u j ≤ S (Om s j).v f^2/Q.vol (Oma s j) from b j) (exp_pos (cl s j)).le
    --> e : ∑ i ∈ range (cn s), rexp (cl s i) * u i ≤ ∑ i ∈ range (cn s), rexp (cl s i) * ((S (Om s i).v) f ^ 2 / vol (Oma s i))
    linarith [d 0, d 1, d 2]
  --> x : Space  ⊢ (long)
  have p : 0 ≤ 1/2*∑ k, dk k f x*dk k f x := by simp only [← sq]; /-> ⊢ 0 ≤ 1 / 2 * ∑ x_1, (dk x_1) f x ^ 2 -/ positivity
  have q := mul_self_nonneg (ev f x)
  --> q : 0 ≤ ev f x * ev f x  ⊢ (long)
  generalize 1/2*∑ k, dk k f x*dk k f x = P at p ⊢; generalize ev f x*ev f x = R at q ⊢
  --> P : ℝ;  p : 0 ≤ P;  R : ℝ;  q : 0 ≤ R
  --> ⊢ 4.4 * ((√((Nu 0).q x))⁻¹ * R - 25e-5 * (((Nu 0).q x)⁻¹ * R)) + 4.4 * ((√((Nu 1).q x))⁻¹ * R - 25e-5 * (((Nu 1).q x)⁻¹ * R)) + 1.1 * ((√((Nu 2).q x))⁻¹ * R - 25e-5 * (((Nu 2).q x)⁻¹ * R)) + 2 * (rexp (-1.2 * (Nu 2).q x) * R) - kap s * R ≤ tau s * P + ∑ i ∈ range (cn s), rexp (cl s i) * ((Om s i).f x * R - (Om s i).f x / (Om s i).a * P)
  have e (n) := mul_le_mul_of_nonneg_right (soft ((Nu n).q0 x)) q
  --> e : ∀ (n : ℕ), (√((Nu n).q x))⁻¹ * R ≤ ((√((Nu n).q x + 25e-8))⁻¹ + 25e-5 * ((Nu n).q x)⁻¹) * R
  rw [sum_congr rfl (g := fun j => exp (cl s j)*(Om s j).f x*R-exp (cl s j-cb s j)*(Om s j).f x*P) fun j _ => by rw [exp_sub, show (Om s j).a = exp (cb s j) from rfl]; ring, sum_sub_distrib, ← sum_mul, ← sum_mul]
  --> ⊢ … ≤ tau s * P + ((∑ i ∈ range (cn s), rexp (cl s i) * (Om s i).f x) * R - (∑ i ∈ range (cn s), rexp (cl s i - cb s i) * (Om s i).f x) * P)
  have l := crL F hs x; simp only [Wf, div_eq_mul_inv] at l
  --> l : 1.1 * (4 * (√((Nu 0).q x + 25e-8))⁻¹ + 4 * (√((Nu 1).q x + 25e-8))⁻¹ + 1 * (√((Nu 2).q x + 25e-8))⁻¹) + 2 * rexp (-1.2 * (Nu 2).q x) - kap s ≤ ∑ j ∈ range (cn s), rexp (cl s j) * (Om s j).f x
  linarith [e 0, e 1, e 2, mul_le_mul_of_nonneg_right l q, mul_le_mul_of_nonneg_right (crH F hs x) p]
end

end Q end
-- Tb
set_option maxRecDepth 10000 set_option maxHeartbeats 800000 noncomputable section namespace Q open MeasureTheory Real Finset Filter Topology
section
open Numerics
lemma lf_d {n k x} (h : k < n) : lf n (fun j => dl k j) x = x k := lf_dl h
lemma qf_g {n x} {r : ℕ → ℝ} : qf n (fun i j => dl i j*r i) x = ∑ i ∈ range n, r i*x i^2 := qf_dg
lemma qf_d {n x} : qf n (fun i j => dl i j) x = ∑ i ∈ range n, x i^2 := qf_dl
macro "qs" "[" a:Lean.Parser.Tactic.simpLemma,* "]" l:(Lean.Parser.Tactic.location)? : tactic => `(tactic| ((try simp only [$a,*] $[$l]?); (try ux $[$l]?); (try simp only [qf_cg, qf_add, qf_sub, qf_mul, qf_div, qf_sum, qf_rk, qf_g, qf_d, lf_add, lf_sub, lf_mul, lf_div, lf_sum] $[$l]?)))
def PG (n : ℕ) : Ga := ⟨Pc n, Pa n, Px n, Py n, Pz n, exp_pos _⟩
def pp (n : ℕ) := (PG n).v
def xx (f : V) (k : ℕ) := S (pp k) f
def VV : BF V := ∑ n ∈ range 3, Zn n • Vn (Nu n)
lemma VV_s (f g) : VV f g = ∑ n ∈ range 3, Zn n*Vn (Nu n) f g := by simp [VV]
lemma VV_eq (f g) : VV f g = 4*Vn (Nu 0) f g+4*Vn (Nu 1) f g+Vn (Nu 2) f g := by norm_num [VV_s, sum_range_succ, Zn]
lemma VV_sy (f g) : VV f g = VV g f := by simp only [VV_s, Vn, Wt.sy _ f g]
lemma Pv_sy (f g) : Pv f g = Pv g f := S_sy _ _
lemma Sm_eq (i j) : Sm i j = S (pp i) (pp j) := (S_v (PG i) (PG j)).symm
lemma Tm_eq (i j) : Tm i j = T (pp i) (pp j) := (T_v (PG i) (PG j)).symm
lemma Gm_eq (i j) : Gm i j = G (pp i) (pp j) := (G_v (PG i) (PG j)).symm
lemma Rm_eq (n i j) : Rm n i j = Rr (Nu n) (pp i) (pp j) := (Rr_v (Nu n) (PG i) (PG j)).symm
lemma Vm_eq (i j) : Vm i j = VV (pp i) (pp j) := by simp only [VV_s, pp, Vn_v]; /-> ⊢ Vm i j = ∑ x ∈ range 3, Zn x * (((PG i).mul (PG j)).c * vol ((PG i).mul (PG j)).a * pot ((PG i).mul (PG j)).a (dd ((PG i).mul (PG j)) (Nu x))) -/ rfl
lemma prb_eq (i j) : prb (Pc i) (Pa i) (Px i) (Py i) (Pz i) (Pc j) (Pa j) (Px j) (Py j) (Pz j) = Pv (pp i) (pp j) := by
  simp only [Pv, pp, LinearMap.compl₁₂_apply, mu_v, S_v]; /-> ⊢ … = ov ((Nu 2).mul (PG i)) ((Nu 2).mul (PG j)) -/ rfl
def cv (a : ℕ) := lc 26 pp (Cc a)
lemma cv_on (F : Facts) : S (cv 0) (cv 0) = 1 ∧ S (cv 0) (cv 1) = 0 ∧ S (cv 1) (cv 1) = 1 := by
  have n (x : ℕ → ℝ) (c : ℝ) : lc 26 pp (fun i => x i/c) = c⁻¹ • lc 26 pp x := by simp only [lc, smul_sum, smul_smul, div_eq_inv_mul]
  have m (f : V) (c) (h : S f f = c) (k : 0 < c) : S ((√c)⁻¹ • f) ((√c)⁻¹ • f) = 1 := by
    simp only [map_smul, LinearMap.smul_apply, smul_eq_mul, h, ← mul_assoc, ← mul_inv, mul_self_sqrt k.le, inv_mul_cancel₀ k.ne']
  have a : cv 0 = _ := n (fun i => cd i 0) √nr0
  --> a : cv 0 = (√nr0)⁻¹ • lc 26 pp fun i => cd i 0
  have b : cv 1 = _ := n U1 √nr1
  --> b : cv 1 = (√nr1)⁻¹ • lc 26 pp U1
  have h : S (cv 0) (cv 0) = 1 := by rw [a]; /-> ⊢ (S ((√nr0)⁻¹ • lc 26 pp fun i => cd i 0)) ((√nr0)⁻¹ • lc 26 pp fun i => cd i 0) = 1 -/ exact m _ _ (by simp only [nr0, Sm_eq, lc_b]) (f_core F).1
  refine ⟨h, ?_, by rw [b]; /-> ⊢ (S ((√nr1)⁻¹ • lc 26 pp U1)) ((√nr1)⁻¹ • lc 26 pp U1) = 1 -/ exact m _ _ (by simp only [nr1, Sm_eq, lc_b]) (f_core F).2⟩
  --> ⊢ (S (cv 0)) (cv 1) = 0
  have u : lc 26 pp U1 = lc 26 pp (fun i => cd i 1)-o01 • cv 0 := by simp only [cv, lc, U1, Cc, if_true, sub_smul, sum_sub_distrib, smul_sum, smul_smul]
  have o : S (cv 0) (lc 26 pp fun i => cd i 1) = o01 := by simp only [cv, lc_b, o01, Sm_eq, Cc, if_true]
  simp [b, u, h, o]
def Qp : V →ₗ[ℝ] V := LinearMap.id-∑ a ∈ range 2, (S (cv a)).smulRight (cv a)
lemma Qp_eq (f) : Qp f = f-lc 2 cv fun a => S (cv a) f := by simp [Qp, lc]
def qB (n : ℕ) (M : ℕ → ℕ → ℝ) (l : ℕ → V) : BF V := ∑ i ∈ range n, ∑ j ∈ range n, (S (l i)).smulRight (M i j • S (l j))
lemma qB_b (n M l f g) : qB n M l f g = ∑ i ∈ range n, ∑ j ∈ range n, S (l i) f*M i j*S (l j) g := by simp [qB, mul_assoc]
lemma qB_q (n M l f) : qB n M l f f = qf n M fun k => S (l k) f := qB_b ..
def Gam (s : ℕ) : BF V := (aa s)⁻¹ • G+qB 90 (Ng s) fun k => pp (loc s k)
lemma Gam_q (s f) : Gam s f f = (aa s)⁻¹*G f f+qf 90 (Ng s) fun k => S (pp (loc s k)) f := by simp [Gam, qB_q]
def FF (k : ℕ) := lc 850 pp (Fc k)
def zz (f : V) (k : ℕ) := S (FF k) f
lemma Nl_le (f) : qf 15 (fun i j => Nl i j) (zz f) ≤ S f f := by
  qs [Nl]; refine baz _ fun m => ?_
  --> m : ℕ → ℝ  ⊢ 2 * lf 15 m (zz f) - qf 15 (fun k l => GF k l) m ≤ (S f) f
  have e k l : GF k l = S (FF k) (FF l) := by
    conv_rhs => rw [FF, FF, lc_r]
    --> ⊢ GF k l = lf 850 (fun j => (S (lc 850 pp (Fc k))) (pp j)) (Fc l)
    simp only [lc_l, GF, FS, Sm_eq, lf]
  simp only [e, lc_q]; have := cs2 S S_sy S_nn (lc 15 FF m) f; /-> this : 2 * (S (lc 15 FF m)) f - (S (lc 15 FF m)) (lc 15 FF m) ≤ (S f) f  ⊢ 2 * lf 15 m (zz f) - (S (lc 15 FF m)) (lc 15 FF m) ≤ (S f) f -/ rwa [lc_l S f] at this
def Du (i : ℕ) : Ga := ⟨Duc i, Dua i, Dux i, Duy i, Duz i, lt_max_of_lt_right (by norm_num)⟩
lemma vl_le (F : Facts) (f) : ∑ k ∈ range 8, zz f k^2 ≤ Pv f f := by
  let D k := lc 850 (fun i => (Du i).v) (Fv k)
  have a k (h : k < 8) : FF k = mu (Nu 2).v (D k) := by
    simp only [FF, D, lc, map_sum, map_smul, mu_v]; refine sum_congr rfl fun i _ => ?_
    --> i : ℕ;  x✝ : i ∈ range 850  ⊢ Fc k i • pp i = Fv k i • ((Nu 2).mul (Du i)).v
    by_cases p : Pa i < 0.65
    --> p : Pa i < 0.65
    · simp [Fv, Fc, h, p, z0]
    --> p : ¬Pa i < 0.65
    have d : dva i = Pa i-0.6 := max_eq_left (by linarith)
    have d0 : Pa i-0.6 ≠ 0 := by intro; /-> a✝ : Pa i - 0.6 = 0  ⊢ False -/ linarith
    have d1 : Pa i ≠ 0 := by intro; /-> a✝ : Pa i = 0  ⊢ False -/ linarith
    have m x y : Q.mid 0.6 (dva i) x ((Pa i*y-0.6*x)/dva i) = y := by
      rw [Q.mid, d, mul_div_cancel₀ _ d0]; /-> ⊢ (0.6 * x + (Pa i * y - 0.6 * x)) / (0.6 + (Pa i - 0.6)) = y -/ simp [d1]
    have q x : ((Nu 2).mul (Du i)).q x = (PG i).q x := by simp only [Ga.q, Ga.mul, Nu, Du, Nua, Dua, Dux, Duy, Duz, m, PG]
    have A : ((Nu 2).mul (Du i)).a = (PG i).a := by show 0.6+dva i = Pa i; rw [d]; /-> ⊢ 0.6 + (Pa i - 0.6) = Pa i -/ ring
    have c : ((Nu 2).mul (Du i)).c ≠ 0 := by simp [Ga.mul, Nu, Du, Nuc, Duc, z1]
    have e : Fv k i = Fc k i*((PG i).c/((Nu 2).mul (Du i)).c) := rfl
    refine V.ext fun x => ?_
    --> x : Space  ⊢ ev (Fc k i • pp i) x = ev (Fv k i • ((Nu 2).mul (Du i)).v) x
    simp only [map_smul, Pi.smul_apply, smul_eq_mul, pp, ev_v, Ga.f, q, A, e]; /-> ⊢ Fc k i * ((PG i).c * rexp (-(PG i).a * (PG i).q x)) = Fc k i * ((PG i).c / ((Nu 2).mul (Du i)).c) * (((Nu 2).mul (Du i)).c * rexp (-(PG i).a * (PG i).q x)) -/ field_simp
  have b k (h : k < 8) : S (D k) (mu (Nu 2).v f) = zz f k := by
    rw [zz, a k h, ← (S_hi _ _).2, ← (S_hi _ _).2]; simp only [ev_mu]; congr 1; ext; /-> x✝ : Space  ⊢ ev (D k) x✝ * (ev (Nu 2).v x✝ * ev f x✝) = ev (Nu 2).v x✝ * ev (D k) x✝ * ev f x✝ -/ ring
  have e k l : Gv k l = S (D k) (D l) := by simp only [D, lc_b, S_v]; /-> ⊢ Gv k l = ∑ x ∈ range 850, ∑ x_1 ∈ range 850, Fv k x * ov (Du x) (Du x_1) * Fv l x_1 -/ rfl
  have h := psq (f_vl F) (zz f); simp only [qf_sub, qf_d, e, lc_q] at h
  --> h : 0 ≤ ∑ i ∈ range 8, zz f i ^ 2 - (S (lc 8 D (zz f))) (lc 8 D (zz f))
  have := cs2 S S_sy S_nn (lc 8 D (zz f)) (mu (Nu 2).v f)
  --> this : 2 * (S (lc 8 D (zz f))) ((mu (Nu 2).v) f) - (S (lc 8 D (zz f))) (lc 8 D (zz f)) ≤ (S ((mu (Nu 2).v) f)) ((mu (Nu 2).v) f)
  rw [lc_l S (mu _ f), scr fun k h => by rw [b k h, ← sq]] at this
  --> this : 2 * ∑ i ∈ range 8, zz f i ^ 2 - (S (lc 8 D (zz f))) (lc 8 D (zz f)) ≤ (S ((mu (Nu 2).v) f)) ((mu (Nu 2).v) f)
  change _ ≤ Pv f f at this; /-> this : 2 * ∑ i ∈ range 8, zz f i ^ 2 - (S (lc 8 D (zz f))) (lc 8 D (zz f)) ≤ (Pv f) f -/ linarith
lemma HI.lea {α} [MeasureSpace α] {f g : α → ℝ} {a b} (h : HI f a) (k : HI g b) (l : ∀ᵐ x, f x ≤ g x) : a ≤ b :=
  h.2 ▸ k.2 ▸ integral_mono_ae h.1 k.1 l
lemma q_ae (N : Ga) : ∀ᵐ x, 0 < N.q x := by
  filter_upwards [(Set.countable_singleton (!₂[N.x,N.y,N.z] : Space)).ae_notMem volume] with x h
  --> x : Space;  h : x ∉ {!₂[N.x, N.y, N.z]}
  contrapose! h; rw [Ga.q] at h
  --> h : (x.ofLp 0 - N.x) ^ 2 + (x.ofLp 1 - N.y) ^ 2 + (x.ofLp 2 - N.z) ^ 2 ≤ 0  ⊢ x ∈ {!₂[N.x, N.y, N.z]}
  have := sq_nonneg (x 0-N.x); have := sq_nonneg (x 1-N.y); have := sq_nonneg (x 2-N.z)
  --> this✝¹ : 0 ≤ (x.ofLp 0 - N.x) ^ 2;  this✝ : 0 ≤ (x.ofLp 1 - N.y) ^ 2;  this : 0 ≤ (x.ofLp 2 - N.z) ^ 2
  rw [Set.mem_singleton_iff]; ext i; /-> i : Fin 3  ⊢ x.ofLp i = !₂[N.x, N.y, N.z].ofLp i -/ fin_cases i <;> simp <;> rw [← sub_eq_zero, ← sq_eq_zero_iff] <;> linarith
lemma amg {r : ℝ} (h : 0 < r) (u f : ℝ) : 2*(u*f)-r*(u*u) ≤ r⁻¹*(f*f) := by
  rw [le_inv_mul_iff₀ h]; /-> ⊢ r * (2 * (u * f) - r * (u * u)) ≤ f * f -/ nlinarith [sq_nonneg (r*u-f)]
lemma Ri_le (f) : qf 850 (fun i j => Ri i j) (xx f) ≤ VV f f := by
  rw [VV_s]; qs [Ri]; refine sum_le_sum fun n _ => mul_le_mul_of_nonneg_left ?_ (by unfold Zn; /-> n : ℕ;  x✝ : n ∈ range 3  ⊢ 0 ≤ if n < 2 then 4.0 else 1.0 -/ split_ifs <;> norm_num)
  --> n : ℕ;  x✝ : n ∈ range 3  ⊢ qf 850 (fun i j => Rin n i j) (xx f) ≤ ((Vn (Nu n)) f) f
  qs [Rin]; refine baz _ fun m => ?_
  --> m : ℕ → ℝ  ⊢ 2 * lf 850 m (xx f) - qf 850 (fun k l => Rm n k l) m ≤ ((Vn (Nu n)) f) f
  simp only [Rm_eq, lc_q]; rw [show lf 850 m (xx f) = S (lc 850 pp m) f from (lc_l S f).symm]
  --> ⊢ 2 * (S (lc 850 pp m)) f - ((Rr (Nu n)) (lc 850 pp m)) (lc 850 pp m) ≤ ((Vn (Nu n)) f) f
  exact (((S_hi _ _).mul 2).sub (Rr_hi _ _ _)).lea (Vn_hi _ _ _) ((q_ae (Nu n)).mono fun x h => amg (sqrt_pos.2 h) _ _)
end

end Q end
-- One
set_option maxRecDepth 10000 set_option maxHeartbeats 800000 noncomputable section namespace Q open MeasureTheory Real Finset Filter Topology
section
open Numerics
lemma galer (K : BF V) (sy : ∀ f g, K f g = K g f) (df : ∀ f, K f f = 0 → f = 0) (n : ℕ) (f : V) : ∃ x, ∀ m, K (lc n pp m) (f-lc n pp x) = 0 := by
  let L : (ℕ → ℝ) →ₗ[ℝ] V := ∑ i ∈ range n, (LinearMap.proj i).smulRight (pp i)
  have e x : L x = lc n pp x := by simp [L, lc]
  let W := LinearMap.range L
  have : FiniteDimensional ℝ W := by
    have := FiniteDimensional.span_of_finite ℝ ((range n).finite_toSet.image pp)
    --> this : FiniteDimensional ℝ ↥(Submodule.span ℝ (pp '' ↑(range n)))
    refine Submodule.finiteDimensional_of_le (S₂ := Submodule.span ℝ (pp '' range n)) ?_
    --> ⊢ W ≤ Submodule.span ℝ (pp '' ↑(range n))
    rintro _ ⟨x, rfl⟩; rw [e]; /-> x : ℕ → ℝ  ⊢ lc n pp x ∈ Submodule.span ℝ (pp '' ↑(range n)) -/ exact sum_mem fun i h => Submodule.smul_mem _ _ (Submodule.subset_span ⟨i, h, rfl⟩)
  let A : W →ₗ[ℝ] Module.Dual ℝ W := K.compl₁₂ W.subtype W.subtype
  have i : Function.Injective A := (injective_iff_map_eq_zero A).2 fun a h => Subtype.ext (df a (LinearMap.congr_fun h a))
  obtain ⟨⟨_, x, rfl⟩, h⟩ := (LinearMap.injective_iff_surjective_of_finrank_eq_finrank Subspace.dual_finrank_eq.symm).1 i (K f ∘ₗ W.subtype)
  --> x : ℕ → ℝ;  h : A ⟨L x, ⋯⟩ = K f ∘ₗ W.subtype
  refine ⟨x, fun m => ?_⟩
  --> m : ℕ → ℝ
  have : K (L x) (L m) = K f (L m) := LinearMap.congr_fun h ⟨L m, m, rfl⟩
  rw [← e, ← e, map_sub, sy, ← this, sy, sub_self]
lemma Gr_gen (n : ℕ) (B M W : ℕ → ℕ → ℝ) (x : ℕ → ℝ) :
    qf n (fun i j => ∑ k ∈ range n, (∑ l ∈ range n, B k l*W i l)*((∑ l ∈ range n, M k l*∑ p ∈ range n, B l p*W j p)-2*W j k)) x =
    qf n M (fun k => lf n (fun j => B k j) fun l => lf n (fun j => W j l) x)-2*qf n B fun l => lf n (fun j => W j l) x := by
  have a (U Y : ℕ → ℕ → ℝ) : qf n (fun i j => ∑ k ∈ range n, U i k*Y j k) x = ∑ k ∈ range n, lf n (fun j => U j k) x*lf n (fun j => Y j k) x := by
    simp only [qf, lf, Finset.sum_mul_sum]
    --> ⊢ ∑ x_1 ∈ range n, ∑ x_2 ∈ range n, (x x_1 * ∑ k ∈ range n, U x_1 k * Y x_2 k) * x x_2 = ∑ x_1 ∈ range n, ∑ i ∈ range n, ∑ j ∈ range n, U i x_1 * x i * (Y j x_1 * x j)
    simp only [Finset.mul_sum, Finset.sum_mul]
    --> ⊢ ∑ x_1 ∈ range n, ∑ x_2 ∈ range n, ∑ i ∈ range n, x x_1 * (U x_1 i * Y x_2 i) * x x_2 = …
    symm; rw [Finset.sum_comm]; refine Finset.sum_congr rfl fun i _ => ?_
    --> i : ℕ;  x✝ : i ∈ range n
    --> ⊢ ∑ x_1 ∈ range n, … = ∑ x_1 ∈ range n, ∑ i_1 ∈ range n, x i * (U i i_1 * Y x_1 i_1) * x x_1
    rw [Finset.sum_comm]; /-> ⊢ ∑ y ∈ range n, ∑ x_1 ∈ range n, U i x_1 * x i * (Y y x_1 * x y) = … -/ exact Finset.sum_congr rfl fun j _ => Finset.sum_congr rfl fun k _ => by ring
  have b (c : ℕ → ℝ) (U : ℕ → ℕ → ℝ) : lf n (fun j => ∑ l ∈ range n, c l*U j l) x = lf n c fun l => lf n (fun j => U j l) x := by
    simp only [lf, Finset.mul_sum, Finset.sum_mul, mul_assoc]; /-> ⊢ ∑ x_1 ∈ range n, ∑ x_2 ∈ range n, c x_2 * (U x_1 x_2 * x x_1) = ∑ x_1 ∈ range n, ∑ i ∈ range n, c x_1 * (U i x_1 * x i) -/ exact Finset.sum_comm
  have c (u v : ℕ → ℝ) : lf n (fun j => u j-2*v j) x = lf n u x-2*lf n v x := by
    simp only [lf, Finset.mul_sum, sub_mul, mul_assoc, Finset.sum_sub_distrib]
  have d (A : ℕ → ℕ → ℝ) (y : ℕ → ℝ) : qf n A y = ∑ k ∈ range n, y k*lf n (fun j => A k j) y := by
    simp only [qf, lf, Finset.mul_sum, mul_assoc]
  rw [a, d, d, Finset.mul_sum, ← Finset.sum_sub_distrib]
  --> ⊢ ∑ k ∈ range n, lf n (fun j => ∑ l ∈ range n, B k l * W j l) x * lf n (fun j => … - 2 * W j k) x = ∑ x_1 ∈ range n, (((lf n (fun j => B x_1 j) fun l => lf n (fun j => W j l) x) * lf n (fun j => M x_1 j) …) - 2 * (lf n (fun j => W j x_1) x * lf n (fun j => B x_1 j) fun l => lf n (fun j => W j l) x))
  refine Finset.sum_congr rfl fun k _ => ?_
  --> k : ℕ;  x✝ : k ∈ range n
  --> ⊢ … = ((lf n (fun j => B k j) fun l => lf n (fun j => W j l) x) * lf n (fun j => M k j) …) - 2 * (lf n (fun j => W j k) x * lf n (fun j => B k j) fun l => lf n (fun j => W j l) x)
  rw [c]; simp only [b]; /-> ⊢ (lf n (B k) fun l => lf n (fun j => W j l) x) * ((lf n (M k) fun l => lf n (B l) fun l => lf n (fun j => W j l) x) - 2 * lf n (fun j => W j k) x) = … -/ ring
lemma Gr_q (m : ℕ → ℝ) : qf 850 (fun i j => Gr i j) m = qf 850 (fun i j => Gm i j) m-qf 850 (fun k l => Ti k l) fun k => lf 850 (fun j => Sm k j+1.5*Gm k j) m := by
  have h := Gr_gen 850 (fun k l => BB 0 k l) (fun k l => Tm k l+3*Sm k l+2.25*Gm k l) (fun j k => Sm k j+1.5*Gm k j) m
  have e (y) : qf 850 (fun k l => Ti k l) y = 2*qf 850 (fun k l => BB 0 k l) y-qf 850 (fun k l => Tm k l+3*Sm k l+2.25*Gm k l) fun k => lf 850 (fun j => BB 0 k j) y := by
    simp only [Ti]; ux; /-> ⊢ qf 850 (fun k l => 2 * BB 0 k l - if k < l then 0.0 else (if k = l then 0.5 else 1.0) * ∑ k_1 ∈ range 850, BB 0 k_1 k * ∑ l_1 ∈ range 850, (Tm k_1 l_1 + 3 * Sm k_1 l_1 + 2.25 * Gm k_1 l_1 + (Tm l_1 k_1 + 3 * Sm l_1 k_1 + 2.25 * Gm l_1 k_1)) * BB 0 l_1 l) y = … -/ simp only [qf_sub, qf_mul, qf_cg]
  rw [e]; simp only [Gr]; rw [qf_add]; simp only [GrY, GrX, GrW, GrM, GrB]
  rw [h]; ring
def Gres (g : V) := G g g-qf 850 (fun i j => Ti i j) fun k => S (pp k) g+1.5*G (pp k) g
section
variable {d : V} (hd : ∀ m, T (lc 850 pp m) d+1.5*S (lc 850 pp m) d = 0)
include hd
lemma Gres_le (g) : 2*S g d-Gres g ≤ T d d := by
  suffices (qf 850 (fun i j => Ti i j) fun k => S (pp k) g+1.5*G (pp k) g) ≤ T d d-2*S g d+G g g by unfold Gres; /-> this : (qf 850 (fun i j => Ti i j) fun k => (S (pp k)) g + 1.5 * (G (pp k)) g) ≤ (T d) d - 2 * (S g) d + (G g) g  ⊢ 2 * (S g) d - ((G g) g - qf 850 (fun i j => Ti i j) fun k => (S (pp k)) g + 1.5 * (G (pp k)) g) ≤ (T d) d -/ linarith
  simp only [Ti]; ux; simp only [qf_sub, qf_mul, qf_cg]; refine baz _ fun m => ?_
  --> m : ℕ → ℝ
  --> ⊢ (2 * lf 850 m …) - qf 850 (fun k l => Tm k l + 3 * Sm k l + 2.25 * Gm k l) m ≤ (T d) d - 2 * (S g) d + (G g) g
  have e : (lf 850 m fun k => S (pp k) g+1.5*G (pp k) g) = S (lc 850 pp m) g+1.5*G (lc 850 pp m) g := by
    simp only [lc_l, lf, mul_sum, ← sum_add_distrib]; /-> ⊢ ∑ x ∈ range 850, m x * ((S (pp x)) g + 1.5 * (G (pp x)) g) = ∑ x ∈ range 850, (m x * (S (pp x)) g + 1.5 * (m x * (G (pp x)) g)) -/ exact sc fun i => by ring
  simp only [e, qf_add, qf_mul, Sm_eq, Tm_eq, Gm_eq, lc_q]
  --> ⊢ 2 * ((S (lc 850 pp m)) g + 1.5 * (G (lc 850 pp m)) g) - ((T (lc 850 pp m)) (lc 850 pp m) + 3 * (S (lc 850 pp m)) (lc 850 pp m) + 2.25 * (G (lc 850 pp m)) (lc 850 pp m)) ≤ (T d) d - 2 * (S g) d + (G g) g
  have h := hd m; generalize lc 850 pp m = u at *
  --> u : V;  e : (lf 850 m fun k => (S (pp k)) g + 1.5 * (G (pp k)) g) = (S u) g + 1.5 * (G u) g
  --> h : (T u) d + 1.5 * (S u) d = 0
  --> ⊢ 2 * ((S u) g + 1.5 * (G u) g) - ((T u) u + 3 * (S u) u + 2.25 * (G u) u) ≤ (T d) d - 2 * (S g) d + (G g) g
  have := G_ineq (g-(1.5:ℝ) • u) (d+u); simp [S_sy g u, G_sy g u, T_sy d u] at this; /-> this : 2 * ((S g) d + (S u) g - 1.5 * ((S u) d + (S u) u)) ≤ (T d) d + (T u) d + ((T u) d + (T u) u) + ((G g) g - 1.5 * (G u) g - 1.5 * ((G u) g - 1.5 * (G u) u)) -/ linarith
lemma step1 {s n} (t : 0 < tau1 s) (h : ∀ x, Gres (lc n (fun j => (Om s j).v) x) ≤ ∑ j ∈ range n, tau1 s*Q.vol (Oma s j)/exp (cl s j)*x j^2) :
    ∑ j ∈ range n, exp (cl s j)*(S (Om s j).v d^2/Q.vol (Oma s j)) ≤ tau1 s*T d d := by
  let x j := exp (cl s j)*S (Om s j).v d/Q.vol (Oma s j)/tau1 s
  refine le_of_eq_of_le ?_ (mul_le_mul_of_nonneg_left ((sub_le_sub_left (h x) _).trans (Gres_le hd _)) t.le)
  --> ⊢ … = tau1 s * (2 * (S (lc n (fun j => (Om s j).v) x)) d - ∑ j ∈ range n, tau1 s * vol (Oma s j) / rexp (cl s j) * x j ^ 2)
  simp only [lc_l, mul_sum, ← sum_sub_distrib]; refine sc fun j => ?_
  --> j : ℕ  ⊢ … = tau1 s * (2 * (x j * (S (Om s j).v) d) - …)
  have : 0 < Oma s j := exp_pos _
  have : 0 < Q.vol (Oma s j) := by unfold Q.vol; /-> ⊢ 0 < π / Oma s j * √(π / Oma s j) -/ positivity
  simp only [x]; field_simp; /-> ⊢ (S (Om s j).v) d ^ 2 = (S (Om s j).v) d ^ 2 * (2 - 1) -/ ring
lemma step2 (F : Facts) {s} (hs : s < 2) : 1.1*VV d d+2*Pv d d-kap s*S d d ≤ (tau s+tau1 s+0.0198)*T d d := by
  suffices ∑ j ∈ range (cn s), exp (cl s j)*(S (Om s j).v d^2/Q.vol (Oma s j)) ≤ tau1 s*T d d by have := crude F hs d; rw [VV_eq]; linarith
  have g s i j : Numerics.cou (Omc s i) (Oma s i) (Omx s i) (Omy s i) (Omz s i) (Omc s j) (Oma s j) (Omx s j) (Omy s j) (Omz s j)/(2*π) = G (Om s i).v (Om s j).v := (G_v (Om s i) (Om s j)).symm
  have a k j : Sw0 k j = S (pp k) (Om 0 j).v+1.5*G (pp k) (Om 0 j).v := by rw [pp, S_v, G_v]; /-> ⊢ Sw0 k j = ov (PG k) (Om 0 j) + 1.5 * (cou (PG k) (Om 0 j) / (2 * π)) -/ rfl
  have b k j : Sw1 k j = S (pp k) (Om 1 j).v+1.5*G (pp k) (Om 1 j).v := by rw [pp, S_v, G_v]; /-> ⊢ Sw1 k j = ov (PG k) (Om 1 j) + 1.5 * (cou (PG k) (Om 1 j) / (2 * π)) -/ rfl
  have v : Numerics.vol = Q.vol := rfl
  interval_cases s
  --> hs : 0 < 2
  --> ⊢ ∑ j ∈ range (cn 0), rexp (cl 0 j) * ((S (Om 0 j).v) d ^ 2 / vol (Oma 0 j)) ≤ tau1 0 * (T d) d
  on_goal 1 => obtain ⟨n, t, h⟩ := f_st0 F
  on_goal 2 => obtain ⟨n, t, h⟩ := f_st1 F
  --> n : cn 0 = 2000;  t : 0 < tau1 0;  h : psd 2000 fun i j => St0 i j
  all_goals
    rw [n]; refine step1 hd t fun x => ?_
    replace h := psq h x; qs [St0, St1, g] at h; simp only [a, b, lf_add, lf_mul, ← lc_r, lc_q, v] at h; unfold Gres; linarith
lemma Gi_le : qf 850 (fun i j => Gi i j) (xx d) ≤ T d d := by
  qs [Gi]; refine baz _ fun m => ?_
  --> m : ℕ → ℝ  ⊢ 2 * lf 850 m (xx d) - qf 850 (fun k l => Gr k l) m ≤ (T d) d
  have := Gres_le hd (lc 850 pp m); rw [lc_l] at this
  --> this : 2 * ∑ j ∈ range 850, m j * (S (pp j)) d - Gres (lc 850 pp m) ≤ (T d) d
  rw [Gr_q]; simp only [lf_add, lf_mul]; simp only [Sm_eq, Gm_eq, lc_q, ← lc_r]; /-> ⊢ 2 * lf 850 m (xx d) - ((G (lc 850 pp m)) (lc 850 pp m) - qf 850 (fun k l => Ti k l) fun k => (S (pp k)) (lc 850 pp m) + 1.5 * (G (pp k)) (lc 850 pp m)) ≤ (T d) d -/ exact this
end
lemma smallb (F : Facts) {s} (hs : s < 5) (g f : V) : 0 ≤ 2*S g f+Gam s g g+aa s*T f f+qf 90 (fun i j => Lam s i j) fun k => T (pp (loc s k)) f := by
  obtain ⟨a, -, h⟩ := f_small F s hs
  --> a : 0 < aa s;  h : psd 180 fun i j => Sma s i j
  set y := cat 90 (fun k => T (pp (loc s k)) f) fun k => S (pp (loc s k)) g
  have i0 k (h : k < 90) : lf 180 (fun j => I0 k j) y = T (pp (loc s k)) f := (lf_d (by omega)).trans (cat_l h)
  have i1 k (h : k < 90) : lf 180 (fun j => I1 k j) y = S (pp (loc s k)) g := (lf_d (by omega)).trans (cat_r k)
  replace h := psq h y; qs [Sma] at h
  --> h : 0 ≤ ((2 * ∑ x ∈ range 90, lf 180 (fun i => Wr s x i) y * (lf 180 (fun j => I1 x j) y + aa s * lf 180 (fun j => I0 x j) y) - aa s * qf 90 (fun k l => Tm (loc s k) (loc s l)) fun k => lf 180 (fun j => Wr s k j) y) + qf 90 (fun k l => Ng s k l) fun k => lf 180 (fun j => I1 k j) y) + qf 90 (fun k l => Lam s k l) fun k => lf 180 (fun j => I0 k j) y
  simp only [Tm_eq, lc_q, qf_x i0, qf_x i1] at h
  --> h : 0 ≤ (… - aa s * (T (lc 90 (fun i => pp (loc s i)) …)) (lc 90 (fun i => pp (loc s i)) fun k => lf 180 (fun j => Wr s k j) y) + qf 90 (fun k l => Ng s k l) fun i => (S (pp (loc s i))) g) + qf 90 (fun k l => Lam s k l) fun i => (T (pp (loc s i))) f
  set u := lc 90 (fun k => pp (loc s k)) fun k => lf 180 (fun j => Wr s k j) y with hu
  rw [show ∑ k ∈ range 90, _ = S u g+aa s*T u f by
    simp only [hu, lc_l, mul_sum, ← sum_add_distrib]; refine scr (f := fun k => lf 180 (fun j => Wr s k j) y*(lf 180 (fun j => I1 k j) y+aa s*lf 180 (fun j => I0 k j) y)) fun k h => by rw [i0 k h, i1 k h]; ring] at h
  --> h : 0 ≤ (2 * ((S u) g + aa s * (T u) f) - aa s * (T u) u + …) + …
  have := mul_le_mul_of_nonneg_left (G_ineq ((aa s)⁻¹ • g) (u-f)) a.le
  --> this : aa s * (2 * (S ((aa s)⁻¹ • g)) (u - f)) ≤ aa s * ((T (u - f)) (u - f) + (G ((aa s)⁻¹ • g)) ((aa s)⁻¹ • g))
  have e : aa s*(2*S ((aa s)⁻¹ • g) (u-f)) = 2*(S u g-S g f) := by simp [S_sy g u]; /-> ⊢ aa s * (2 * ((aa s)⁻¹ * ((S u) g - (S g) f))) = 2 * ((S u) g - (S g) f) -/ field_simp
  rw [e, mul_add] at this; simp [a.ne', T_sy f u] at this; rw [Gam_q]; /-> this : 2 * ((S u) g - (S g) f) ≤ aa s * ((T u) u - (T u) f - ((T u) f - (T f) f)) + (aa s)⁻¹ * (G g) g  ⊢ 0 ≤ 2 * (S g) f + ((aa s)⁻¹ * (G g) g + qf 90 (Ng s) fun k => (S (pp (loc s k))) g) + aa s * (T f) f + … -/ linarith
lemma gs_lt (t) : gs t < 5 := by unfold gs; /-> ⊢ (if t = 5 ∨ t = 9 then 0 else if t = 7 ∨ t = 10 then 1 else if t = 2 then 2 else if t = 6 then 3 else 4) < 5 -/ split_ifs <;> omega
lemma oneb (F : Facts) {t} (ht : t < 11) (f g : V) : dl t 8*qf 15 Lz (zz f)+∑ a ∈ range 2, ee t a*S (cv a) f^2 ≤
    T f f-VV f f-Pv f f+ke t*S f f+∑ w ∈ range 8, mult t w*qf 130 (Ww w) (xx f)+2*S g (Qp f)+Gam (gs t) g g := by
  obtain ⟨x, hd⟩ := galer (T+(1.5:ℝ) • S) (fun f g => by simp [T_sy f g, S_sy f g]) (fun f h => S_def (by simp at h; linarith [T_nn f, S_nn f])) 850 f
  --> x : ℕ → ℝ;  hd : ∀ (m : ℕ → ℝ), ((T + 1.5 • S) (lc 850 pp m)) (f - lc 850 pp x) = 0
  simp only [LinearMap.add_apply, LinearMap.smul_apply, smul_eq_mul] at hd
  --> hd : ∀ (m : ℕ → ℝ), (T (lc 850 pp m)) (f - lc 850 pp x) + 1.5 * (S (lc 850 pp m)) (f - lc 850 pp x) = 0
  obtain ⟨u, hu⟩ : ∃ u, lc 850 pp x = u := ⟨_, rfl⟩
  obtain ⟨d, hf⟩ : ∃ d, f = u+d := ⟨f-u, by abel⟩
  rw [hu, hf, add_sub_cancel_left] at hd
  --> hd : ∀ (m : ℕ → ℝ), (T (lc 850 pp m)) d + 1.5 * (S (lc 850 pp m)) d = 0
  obtain ⟨a0, k0, h⟩ := f_sec F t ht
  --> a0 : 0 ≤ ad t;  k0 : 80.0 / 77 * kap (cs t) ≤ ke t;  h : psd 1700 fun i j => Sec t i j
  set y := cat 850 x (xx d)
  have rs k : lf 1700 (fun j => rS k j) y = S (pp k) u := (lf_cat (n := 850) (m := 850)).trans (by rw [← hu, lc_r]; /-> k : ℕ  ⊢ lf 850 (Sm k) x = lf 850 (fun j => (S (pp k)) (pp j)) x -/ simp only [← Sm_eq])
  have rd k (h : k < 850) : lf 1700 (fun j => dl (850+k) j) y = S (pp k) d := (lf_d (by omega)).trans (cat_r k)
  have rx k (h : k < 850) : lf 1700 (fun j => rX k j) y = S (pp k) f := by simp only [rX, lf_add, rs, rd k h, hf, map_add]
  have rt k (h : k < 850) : lf 1700 (fun j => rT k j) y = T (pp k) f := by
    have a := hd fun i => if i = k then 1 else 0
    --> a : (T (lc 850 pp fun i => if i = k then 1 else 0)) d + 1.5 * (S (lc 850 pp fun i => if i = k then 1 else 0)) d = 0
    simp [lc, h] at a
    --> a : (T (pp k)) d + 1.5 * (S (pp k)) d = 0
    have b : lf 1700 (fun j => if j < 850 then Tm k j else 0.0) y = T (pp k) u := (lf_cat (n := 850) (m := 850)).trans (by rw [← hu, lc_r]; /-> ⊢ lf 850 (Tm k) x = lf 850 (fun j => (T (pp k)) (pp j)) x -/ simp only [← Tm_eq])
    simp only [rT, lf_sub, lf_mul, b, rd k h, hf, map_add]; /-> ⊢ (T (pp k)) u - 1.5 * (S (pp k)) d = (T (pp k)) u + (T (pp k)) d -/ linarith
  have rc a : lf 1700 (fun j => rC a j) y = S (cv a) f := by qs [rC]; rw [cv, lc_l]; /-> ⊢ ∑ x ∈ range 26, Cc a x * lf 1700 (fun j => rX x j) y = ∑ j ∈ range 26, Cc a j * (S (pp j)) f -/ exact scr fun k h => by rw [rx k (by omega)]
  have rtc a : lf 1700 (fun j => rTC a j) y = T (cv a) f := by qs [rTC]; rw [cv, lc_l]; /-> ⊢ ∑ x ∈ range 26, Cc a x * lf 1700 (fun j => rT x j) y = ∑ j ∈ range 26, Cc a j * (T (pp j)) f -/ exact scr fun k h => by rw [rt k (by omega)]
  have rz a : lf 1700 (fun j => rZ a j) y = zz f a := by qs [rZ]; rw [zz, FF, lc_l]; /-> ⊢ ∑ x ∈ range 850, Fc a x * lf 1700 (fun j => rX x j) y = ∑ j ∈ range 850, Fc a j * (S (pp j)) f -/ exact scr fun k h => by rw [rx k h]
  have rzt a : lf 1700 (fun j => rZt a j) y = zz u a := by qs [rZt]; /-> ⊢ ∑ x ∈ range 850, Fc a x * lf 1700 (fun j => rS x j) y = zz u a -/ simp only [zz, FF, lc_l, rs]
  have tc k a : TC k a = T (pp k) (cv a) := by simp only [TC, Tm_eq, cv, lc_R]
  have tcc a b : TCC a b = T (cv a) (cv b) := by simp only [TCC, tc]; /-> ⊢ ∑ x ∈ range 26, Cc a x * (T (pp x)) (cv b) = (T (cv a)) (cv b) -/ exact (lc_l T _).symm
  have rl k (h : k < 90) : lf 1700 (fun j => rL (gs t) k j) y = T (pp (loc (gs t) k)) (Qp f) := by
    qs [rL]; simp only [rt _ ((f_small F _ (gs_lt t)).2.1 k h), rc, tc, Qp_eq, map_sub, lc_r]; /-> ⊢ (T (pp (loc (gs t) k))) f - ∑ x ∈ range 2, (T (pp (loc (gs t) k))) (cv x) * (S (cv x)) f = (T (pp (loc (gs t) k))) f - lf 2 (fun j => (T (pp (loc (gs t) k))) (cv j)) fun a => (S (cv a)) f -/ rfl
  have e1 : qf 1700 (fun i j => Hv i j) y = 2*∑ k ∈ range 8, zz u k^2-∑ k ∈ range 8, zz f k^2 := by qs [Hv]; /-> ⊢ 2 * ∑ i ∈ range 8, lf 1700 (fun j => rZt i j) y ^ 2 - ∑ i ∈ range 8, lf 1700 (fun j => rZ i j) y ^ 2 = … -/ simp only [rz, rzt]
  have e2 : qf 1700 (fun i j => Hc i j) y = T f f-T (Qp f) (Qp f) := by
    qs [Hc]; simp only [rc, rtc, tcc, lc_q, ← lc_l, Qp_eq, map_sub, LinearMap.sub_apply, T_sy f (lc _ _ _)]; /-> ⊢ 2 * (T (lc 2 cv fun j => (S (cv j)) f)) f - (T (lc 2 cv fun j => (S (cv j)) f)) (lc 2 cv fun j => (S (cv j)) f) = (T f) f - ((T f) f - (T (lc 2 cv fun j => (S (cv j)) f)) f - ((T (lc 2 cv fun j => (S (cv j)) f)) f - (T (lc 2 cv fun j => (S (cv j)) f)) (lc 2 cv fun j => (S (cv j)) f))) -/ ring
  have e3 : qf 1700 (fun i j => HL i j) y = qf 15 Lz (zz f) := by qs [HL]; /-> ⊢ (qf 15 (fun k l => Lz k l) fun k => lf 1700 (fun j => rZ k j) y) = qf 15 Lz (zz f) -/ simp only [rz]
  have e4 : qf 1700 (fun i j => HLam (gs t) i j) y = qf 90 (fun i j => Lam (gs t) i j) fun k => T (pp (loc (gs t) k)) (Qp f) := by qs [HLam]; /-> ⊢ (qf 90 (fun k l => Lam (gs t) k l) fun k => lf 1700 (fun j => rL (gs t) k j) y) = qf 90 (fun k l => Lam (gs t) k l) … -/ exact qf_x rl
  have e5 : qf 1700 (fun i j => Big t i j) y = _ := qf_cat (n := 850) (A := fun i j => Hxx i j+(1-aa (gs t))*Tm i j+ke t*Sm i j) (B := fun i j => 2*(ke t-1.5*(1-aa (gs t)))*dl i j-Hdx i j) (M := fun i j => ad t*Gi i j+1.0/7*Ri i j)
  --> e5 : qf 1700 (fun i j => Big t i j) y = qf 850 (fun i j => Hxx i j + (1 - aa (gs t)) * Tm i j + ke t * Sm i j) x + lf 850 (fun i => lf 850 (fun j => 2 * (ke t - 1.5 * (1 - aa (gs t))) * dl i j - Hdx i j) x) (xx d) + qf 850 (fun i j => ad t * Gi i j + 1.0 / 7 * Ri i j) (xx d)
  have sx k : lf 850 (fun j => Sm k j) x = xx u k := by simp only [Sm_eq, ← lc_r, hu, xx]
  let X := ∑ i ∈ range 850, ∑ l ∈ range 850, (Ri i l+Ri l i)*xx u l*xx d i
  have e6 c : lf 850 (fun i => lf 850 (fun j => c*dl i j-Hdx i j) x) (xx d) = c*S u d-X := by
    simp only [Hdx, lf_sub (x := x), lf_mul (x := x), lf_sum (x := x), sx, Rs]; conv_rhs => rw [← hu, lc_l, mul_sum, ← sum_sub_distrib]
    --> ⊢ lf 850 (fun i => c * lf 850 (fun j => dl i j) x - ∑ x ∈ range 850, (Ri i x + Ri x i) * xx u x) (xx d) = ∑ x_1 ∈ range 850, (c * (x x_1 * (S (pp x_1)) d) - ∑ l ∈ range 850, (Ri x_1 l + Ri l x_1) * xx u l * xx d x_1)
    refine scr fun i h => ?_
    --> i : ℕ;  h : i < 850
    --> ⊢ … i * xx d i = c * (x i * (S (pp i)) d) - ∑ l ∈ range 850, (Ri i l + Ri l i) * xx u l * xx d i
    simp only [lf_d h, sub_mul, sum_mul, xx, mul_assoc]
  have e7 : qf 850 (fun i j => Ri i j) (xx ((1/7:ℝ) • d-u)) = 1/49*qf 850 (fun i j => Ri i j) (xx d)-1/7*X+qf 850 (fun i j => Ri i j) (xx u) := by
    simp only [X, add_mul, sum_add_distrib]; rw [sum_comm (f := fun i l => Ri l i*xx u l*xx d i)]
    --> ⊢ … = … - 1 / 7 * (∑ x ∈ range 850, ∑ x_1 ∈ range 850, Ri x x_1 * xx u x_1 * xx d x + ∑ y ∈ range 850, ∑ x ∈ range 850, Ri y x * xx u y * xx d x) + qf 850 (fun i j => Ri i j) (xx u)
    simp only [qf, mul_sum, ← sum_add_distrib, ← sum_sub_distrib, xx, map_sub, map_smul, smul_eq_mul]; /-> ⊢ ∑ x ∈ range 850, ∑ x_1 ∈ range 850, (1 / 7 * (S (pp x)) d - (S (pp x)) u) * Ri x x_1 * (1 / 7 * (S (pp x_1)) d - (S (pp x_1)) u) = ∑ x ∈ range 850, ∑ x_1 ∈ range 850, (1 / 49 * ((S (pp x)) d * Ri x x_1 * (S (pp x_1)) d) - 1 / 7 * (Ri x x_1 * (S (pp x_1)) u * (S (pp x)) d + Ri x x_1 * (S (pp x)) u * (S (pp x_1)) d) + (S (pp x)) u * Ri x x_1 * (S (pp x_1)) u) -/ exact sc fun i => sc fun j => by ring
  rw [e6] at e5; qs [Hxx] at e5; simp only [sx] at e5; simp only [Sm_eq, Tm_eq, Vm_eq, prb_eq, lc_q, hu] at e5
  --> e5 : qf 1700 (fun i j => Big t i j) y = (7 * qf 850 (fun k l => Ri k l) fun k => xx u k) - 8 * (VV u) u - 2 * (Pv u) u + (1 - aa (gs t)) * (T u) u + ke t * (S u) u + (2 * (ke t - 1.5 * (1 - aa (gs t))) * (S u) d - X) + (ad t * qf 850 (fun i j => Gi i j) (xx d) + 1.0 / 7 * qf 850 (fun k l => Ri k l) (xx d))
  replace h := psq h y; qs [Sec] at h
  --> h : 0 ≤ (qf 1700 (fun i j => Big t i j) y + qf 1700 (fun i j => Hv i j) y + aa (gs t) * qf 1700 (fun i j => Hc i j) y - dl t 8 * qf 1700 (fun i j => HL i j) y + qf 130 (fun k l => Numerics.Wt t k l) fun k => lf 1700 (fun j => rX k j) y) - ∑ i ∈ range 2, ee t i * lf 1700 (fun j => rC i j) y ^ 2 - qf 1700 (fun i j => HLam (gs t) i j) y
  simp only [e1, e2, e3, e4, e5, rc, qf_x (n := 130) (y := xx f) fun k h => rx k (by omega), Numerics.Wt, qf_sum, qf_mul] at h
  have h1 := smallb F (gs_lt t) g (Qp f)
  --> h1 : 0 ≤ 2 * (S g) (Qp f) + ((Gam (gs t)) g) g + aa (gs t) * (T (Qp f)) (Qp f) + qf 90 (fun i j => Lam (gs t) i j) fun k => (T (pp (loc (gs t) k))) (Qp f)
  have h2 := mul_le_mul_of_nonneg_left (Gi_le hd) a0
  --> h2 : ad t * qf 850 (fun i j => Gi i j) (xx d) ≤ ad t * (T d) d
  have h3 := step2 hd F (s := cs t) (by unfold cs; /-> ⊢ (if t = 8 then 0 else 1) < 2 -/ split_ifs <;> omega)
  --> h3 : 1.1 * (VV d) d + 2 * (Pv d) d - kap (cs t) * (S d) d ≤ (tau (cs t) + tau1 (cs t) + 198e-4) * (T d) d
  have h4 := mul_le_mul_of_nonneg_right k0 (S_nn d)
  --> h4 : 80.0 / 77 * kap (cs t) * (S d) d ≤ ke t * (S d) d
  have h5 := Ri_le ((1/7:ℝ) • d-u); rw [e7] at h5
  --> h5 : 1 / 49 * qf 850 (fun i j => Ri i j) (xx d) - 1 / 7 * X + qf 850 (fun i j => Ri i j) (xx u) ≤ (VV ((1 / 7) • d - u)) ((1 / 7) • d - u)
  have h6 := vl_le F (u-d)
  --> h6 : ∑ k ∈ range 8, zz (u - d) k ^ 2 ≤ (Pv (u - d)) (u - d)
  have h7 : 2*∑ k ∈ range 8, zz u k^2 ≤ ∑ k ∈ range 8, zz (u-d) k^2+∑ k ∈ range 8, zz f k^2 := by
    rw [mul_sum, ← sum_add_distrib]; refine sum_le_sum fun k _ => ?_
    --> k : ℕ;  x✝ : k ∈ range 8  ⊢ 2 * zz u k ^ 2 ≤ zz (u - d) k ^ 2 + zz f k ^ 2
    simp only [zz, hf, map_add, map_sub]; /-> ⊢ 2 * (S (FF k)) u ^ 2 ≤ ((S (FF k)) u - (S (FF k)) d) ^ 2 + ((S (FF k)) u + (S (FF k)) d) ^ 2 -/ nlinarith only [sq_nonneg (S (FF k) d)]
  have h8 := hd x; rw [hu] at h8
  --> h8 : (T u) d + 1.5 * (S u) d = 0
  have ex (K : BF V) (sy : ∀ f g, K f g = K g f) : K f f = K u u+2*K u d+K d d := by simp [hf, sy d u]; /-> ⊢ (K u) u + (K u) d + ((K u) d + (K d) d) = (K u) u + 2 * (K u) d + (K d) d -/ ring
  simp only [map_sub, map_smul, LinearMap.sub_apply, LinearMap.smul_apply, smul_eq_mul, VV_sy d u, Pv_sy d u] at h5 h6
  --> h5 : … ≤ 1 / 7 * (1 / 7 * (VV d) d - (VV u) d) - (1 / 7 * (VV u) d - (VV u) u)
  --> h6 : ∑ k ∈ range 8, zz (u - d) k ^ 2 ≤ (Pv u) u - (Pv u) d - ((Pv u) d - (Pv d) d)
  rw [ex T T_sy, eq_neg_of_add_eq_zero_left h8] at h ⊢; rw [ex S S_sy, ex VV VV_sy, ex Pv Pv_sy]
  --> ⊢ … ≤ (T u) u + 2 * -(1.5 * (S u) d) + (T d) d - ((VV u) u + 2 * (VV u) d + (VV d) d) - ((Pv u) u + 2 * (Pv u) d + (Pv d) d) + ke t * ((S u) u + 2 * (S u) d + (S d) d) + … + 2 * (S g) (Qp f) + ((Gam (gs t)) g) g
  rw [ad] at h h2
  --> h2 : (1 - 80.0 / 77 * (tau (cs t) + tau1 (cs t) + 198e-4) - aa (gs t)) * qf 850 (fun i j => Gi i j) (xx d) ≤ (1 - 80.0 / 77 * (tau (cs t) + tau1 (cs t) + 198e-4) - aa (gs t)) * (T d) d
  have h9 := (sum_nonneg fun _ _ => sq_nonneg _).trans (vl_le F d)
  --> h9 : 0 ≤ (Pv d) d
  linarith only [h, h1, h2, h3, h4, h5, h6, h7, h9]
lemma Gam_nn (F : Facts) {s} (hs : s < 5) (g) : 0 ≤ Gam s g g := by
  have h t (h : t < 11) (e : gs t = s) : 0 ≤ Gam s g g := by
    subst e
    --> hs : gs t < 5  ⊢ 0 ≤ ((Gam (gs t)) g) g
    have := oneb F h 0 g
    --> this : dl t 8 * qf 15 Lz (zz 0) + ∑ a ∈ range 2, ee t a * (S (cv a)) 0 ^ 2 ≤ (T 0) 0 - (VV 0) 0 - (Pv 0) 0 + ke t * (S 0) 0 + ∑ w ∈ range 8, ↑(mult t w) * qf 130 (Ww w) (xx 0) + 2 * (S g) (Qp 0) + ((Gam (gs t)) g) g
    simp only [qf, zz, xx, map_zero, mul_zero, sum_const_zero, sq] at this; /-> this : 0 + 0 ≤ 0 - 0 - 0 + 0 + 0 + 0 + ((Gam (gs t)) g) g -/ linarith only [this]
  interval_cases s
  --> hs : 0 < 5;  h : ∀ t < 11, gs t = 0 → 0 ≤ ((Gam 0) g) g  ⊢ 0 ≤ ((Gam 0) g) g
  exacts [h 5 (by omega) rfl, h 7 (by omega) rfl, h 2 (by omega) rfl, h 6 (by omega) rfl, h 0 (by omega) rfl]
end

end Q end
-- Cb
set_option maxRecDepth 10000 set_option maxHeartbeats 800000 noncomputable section namespace Q open MeasureTheory Real Finset Filter Topology
set_option synthInstance.maxSize 2000
abbrev Cl := Option (Bool × Fin 2)
def mC : Cl → ℕ | none => 0 | some (s, a) => 8^(2*a.1+s.toNat)
def hsC (K : ℕ) (x : Cl) : Bool := Nat.blt 0 (K/mC x%8)
def nC (K : ℕ) (a : Fin 2) := (hsC K (some (false, a))).toNat+(hsC K (some (true, a))).toNat
def t0 (K : ℕ) := 3*nC K 0+nC K 1
def tyC (s : Bool) (K : ℕ) := if t0 K = 5 ∧ hsC K (some (s, 0)) then 9 else if t0 K = 7 ∧ hsC K (some (s, 1)) then 10 else t0 K
def syC (s t : Bool) (K : ℕ) : ℕ := if t0 K = 5 then (if s ≠ t then 0 else if hsC K (some (s, 0)) then 6 else 2) else
  if t0 K = 7 then (if s ≠ t then 1 else if hsC K (some (s, 1)) then 6 else 3) else if s = t then 6 else if t0 K = 2 then 4 else if t0 K = 6 then 5 else 6
def ioC (e s t : Bool) (K : ℕ) := if syC s t K = 0 then hsC K (some (s, 0)) else if syC s t K = 1 then hsC K (some (s, 1)) else e
def wiC (s : Bool) (K : ℕ) : Cl → ℕ | none => 8 | some (t, a) => syC s t K/2*2+a
def kdC : Cl → ℕ | none => 2 | some (_, a) => a
def icC (a : ℕ) (x : Cl) : ℕ := if kdC x = a then 1 else 0
abbrev Act (s q : ℕ) := s = 6 ∨ (q%2 = s%2 ∧ (2 ≤ s ∨ 2 ≤ q))
lemma nC_lt (K a) : nC K a < 3 := Nat.lt_succ_of_le (Nat.add_le_add (Bool.toNat_le _) (Bool.toNat_le _))
lemma ty_lt (s K) : tyC s K < 11 := by have := nC_lt K 0; have := nC_lt K 1; unfold tyC t0; /-> this✝ : nC K 0 < 3;  this : nC K 1 < 3  ⊢ (if 3 * nC K 0 + nC K 1 = 5 ∧ hsC K (some (s, 0)) = true then 9 else if 3 * nC K 0 + nC K 1 = 7 ∧ hsC K (some (s, 1)) = true then 10 else 3 * nC K 0 + nC K 1) < 11 -/ split_ifs <;> omega
lemma sy_lt (s t K) : syC s t K < 7 := by unfold syC; /-> ⊢ (if t0 K = 5 then if s ≠ t then 0 else if hsC K (some (s, 0)) = true then 6 else 2 else if t0 K = 7 then if s ≠ t then 1 else if hsC K (some (s, 1)) = true then 6 else 3 else if s = t then 6 else if t0 K = 2 then 4 else if t0 K = 6 then 5 else 6) < 7 -/ split_ifs <;> omega
lemma cb3 : ∀ y c d e : Cl, hsC (mC c+mC d+mC e) y → y ≠ none ∧ (y = c ∨ y = d ∨ y = e) := by decide +kernel
lemma cb4 : ∀ y b c d e : Cl, hsC (mC b+mC c+mC d+mC e) y → y ≠ none ∧ (y = b ∨ y = c ∨ y = d ∨ y = e) := by decide +kernel
lemma cbS : ∀ (i s t : Bool) (c d e : Cl), syC t s (mC c+mC d+mC e) = syC s t (mC c+mC d+mC e) ∧ ioC (!i) t s (mC c+mC d+mC e) = !ioC i s t (mC c+mC d+mC e) := by decide +kernel
lemma cbA : ∀ (i s t : Bool) (c d e : Cl), ioC i s t (mC c+mC d+mC e) = false → ∀ a : Fin 2, (¬Act (syC s t (mC c+mC d+mC e)) a → hsC (mC c+mC d+mC e) (some (t, a))) ∧
  (¬Act (syC s t (mC c+mC d+mC e)) (2+a) → hsC (mC c+mC d+mC e) (some (s, a))) := by decide +kernel
lemma cbG : ∀ (s t : Bool) (c d e : Cl), syC s t (mC c+mC d+mC e) = 6 ∨ Numerics.sg (syC s t (mC c+mC d+mC e)) = Numerics.gs (tyC s (mC c+mC d+mC e)) := by decide +kernel
lemma cbX : ∀ (s : Bool) (d e : Cl), syC s s (mC d+mC e) = 6 ∧ (syC s (!s) (mC d+mC e) = 6 ∨ ∃ a : Fin 2, syC s (!s) (mC d+mC e) = 4+a) := by decide +kernel
lemma cbW : ∀ (b c d e : Cl), ¬hsC (mC c+mC d+mC e) b → ¬hsC (mC b+mC d+mC e) c → ¬hsC (mC b+mC c+mC e) d → ∀ s : Bool, ∀ w < 8,
  Numerics.mult (tyC s (mC b+mC c+mC d+mC e)) w = (if wiC s (mC c+mC d+mC e) b = w then 1 else 0)+(if wiC s (mC b+mC d+mC e) c = w then 1 else 0)+
    (if wiC s (mC b+mC c+mC e) d = w then 1 else 0)+(if wiC s (mC b+mC c+mC d) e = w then 1 else 0) := by decide +kernel
lemma cbB : ∀ (s : Bool) (b c d e : Cl) (a : Fin 2), hsC (mC b+mC c+mC d+mC e) (some (s, a)) ∨ tyC s (mC b+mC c+mC d+mC e) = t0 (mC b+mC c+mC d+mC e) := by decide +kernel
lemma cbT : ∀ (a b c d e : Cl), ¬hsC (mC b+mC c+mC d+mC e) a → t0 (mC b+mC c+mC d+mC e) = t0 (mC a+mC b+mC c+mC d+mC e)-(3*icC 0 a+icC 1 a) := by decide +kernel
lemma cbN : ∀ (a b c d e : Cl), ¬hsC (mC b+mC c+mC d+mC e) a → ¬hsC (mC a+mC c+mC d+mC e) b → ¬hsC (mC a+mC b+mC d+mC e) c → ¬hsC (mC a+mC b+mC c+mC e) d →
  ∀ i : Fin 2, nC (mC a+mC b+mC c+mC d+mC e) i = icC i a+icC i b+icC i c+icC i d+icC i e := by decide +kernel
lemma cbF : ∀ (b c d e : Cl), b = none ∨ c = none ∨ d = none ∨ e = none → t0 (mC b+mC c+mC d+mC e) ≠ 8 := by decide +kernel
lemma cbP : ∀ (b c d e : Bool × Fin 2), t0 (mC b+mC c+mC d+mC e) = 8 → [b, c, d, e] ∈ [(true, (0 : Fin 2)), (true, 1), (false, 0), (false, 1)].permutations' := by decide +kernel
lemma cbC : ∑ b : Bool × Fin 2, ∑ c : Bool × Fin 2, ∑ d : Bool × Fin 2, ∑ e : Bool × Fin 2, (if t0 (mC b+mC c+mC d+mC e) = 8 then 1 else 0) = 24 := by decide +kernel
section
variable {O : Type} [Fintype O]
lemma sym4 (F : O → O → O → O → ℝ) (h1 : ∀ b c d e, F b c d e = F c b d e) (h2 : ∀ b c d e, F b c d e = F b d c e) (h3 : ∀ b c d e, F b c d e = F b c e d)
    {b c d e p q r s} (h : [b, c, d, e] ∈ [p, q, r, s].permutations') : F b c d e = F p q r s := by
  have : ∀ l ∈ [p, q, r, s].permutations', F (l.getD 0 p) (l.getD 1 p) (l.getD 2 p) (l.getD 3 p) = F p q r s := by
    simp [-List.mem_permutations', List.permutations', h1, h2, h3]
  exact this _ h
def s4 (F : O → O → O → O → ℝ) := ∑ b, ∑ c, ∑ d, ∑ e, F b c d e
variable (F H : O → O → O → O → ℝ)
lemma s4_1 : s4 (fun b c d e => F c b d e) = s4 F := sum_comm
lemma s4_2 : s4 (fun b c d e => F b d c e) = s4 F := sc fun _ => sum_comm
lemma s4_3 : s4 (fun b c d e => F b c e d) = s4 F := sc fun _ => sc fun _ => sum_comm
lemma s4_4 : s4 (fun b c d e => F d b c e) = s4 F := (s4_2 _).trans (s4_1 F)
lemma s4_5 : s4 (fun b c d e => F e b c d) = s4 F := (s4_3 _).trans (s4_4 F)
lemma s4_a : s4 (fun b c d e => F b c d e+H b c d e) = s4 F+s4 H := by simp only [s4, sum_add_distrib]
lemma s4_s : s4 (fun b c d e => F b c d e-H b c d e) = s4 F-s4 H := by simp only [s4, sum_sub_distrib]
lemma s4_m (r : ℝ) : s4 (fun b c d e => r*F b c d e) = r*s4 F := by simp only [s4, mul_sum]
lemma s4_y : s4 (fun b c d e => F b c d e+F c b d e+F d b c e+F e b c d) = 4*s4 F := by
  simp only [s4_a]; rw [s4_1 F, s4_4 F, s4_5 F]; /-> ⊢ s4 F + s4 F + s4 F + s4 F = 4 * s4 F -/ ring
lemma s5_y (F : O → O → O → O → O → ℝ) : ∑ a, s4 (fun b c d e => F a b c d e+(F b a c d e+F c a b d e+F d a b c e+F e a b c d)) = 5*∑ a, s4 (F a) := by
  have : ∑ a, s4 (fun b => F b a) = ∑ a, s4 (F a) := sum_comm
  rw [sc fun a => (s4_a ..).trans (congrArg _ (s4_y fun b => F b a)), sum_add_distrib, ← mul_sum, this]; /-> ⊢ ∑ x, s4 (F x) + 4 * ∑ a, s4 (F a) = 5 * ∑ a, s4 (F a) -/ ring
variable {F H}
lemma s4_c (h : ∀ b c d e, F b c d e = H b c d e) : s4 F = s4 H := by simp only [s4, h]
lemma s4_l (h : ∀ b c d e, F b c d e ≤ H b c d e) : s4 F ≤ s4 H := by unfold s4; gcongr; /-> b : O;  a✝³ : b ∈ univ;  c : O;  a✝² : c ∈ univ;  d : O;  a✝¹ : d ∈ univ;  e : O;  a✝ : e ∈ univ  ⊢ F b c d e ≤ H b c d e -/ apply h
structure As4 {E} [Neg E] (f : O → O → O → O → E) : Prop where
  a : ∀ b c d e, f c b d e = -f b c d e
  b : ∀ b c d e, f b d c e = -f b c d e
  c : ∀ b c d e, f b c e d = -f b c d e
lemma As4.d {E} [InvolutiveNeg E] {f : O → O → O → O → E} (h : As4 f) (b c d e) : f d b c e = f b c d e := by rw [h.a, h.b, neg_neg]
lemma As4.e {E} [InvolutiveNeg E] {f : O → O → O → O → E} (h : As4 f) (b c d e) : f e b c d = -f b c d e := by rw [h.d, h.c]
def alt (g : O → O → O → O → V) (b c d e : O) := g b c d e-g c b d e+g d b c e-g e b c d
variable (m : O → ℕ) (K : ℕ → BF V) (g : O → O → O → O → V)
lemma alt_l {f} (h : As4 f) : s4 (fun b c d e => K (m b+m c+m d+m e) (alt g b c d e) (f b c d e)) = 4*s4 fun b c d e => K (m b+m c+m d+m e) (g b c d e) (f b c d e) := by
  rw [← s4_y]; refine s4_c fun b c d e => ?_
  --> b c d e : O
  --> ⊢ … = … + ((K (m c + m b + m d + m e)) (g c b d e)) (f c b d e) + ((K (m d + m b + m c + m e)) (g d b c e)) (f d b c e) + ((K (m e + m b + m c + m d)) (g e b c d)) (f e b c d)
  rw [h.a b c, h.d b c d, h.e b c d e, show m c+m b = m b+m c by omega, show m d+m b+m c = m b+m c+m d by omega, show m e+m b+m c+m d = m b+m c+m d+m e by omega]
  --> ⊢ … = … + ((K (m b + m c + m d + m e)) (g c b d e)) (-f b c d e) + ((K (m b + m c + m d + m e)) (g d b c e)) (f b c d e) + ((K (m b + m c + m d + m e)) (g e b c d)) (-f b c d e)
  simp only [alt, map_add, map_sub, map_neg, LinearMap.add_apply, LinearMap.sub_apply]; /-> ⊢ … - … (f b c d e) + … - … (f b c d e) = ((K (m b + m c + m d + m e)) (g b c d e)) (f b c d e) + -((K (m b + m c + m d + m e)) (g c b d e)) (f b c d e) + ((K (m b + m c + m d + m e)) (g d b c e)) (f b c d e) + -((K (m b + m c + m d + m e)) (g e b c d)) (f b c d e) -/ ring
lemma alt_le (h2 : ∀ b c d e, g b d c e = -g b c d e) (h3 : ∀ b c d e, g b c e d = -g b c d e)
    (x : ∀ d e, 0 ≤ ∑ b, ∑ c, K (m b+m c+m d+m e) (g b c d e) (g c b d e)) :
    s4 (fun b c d e => K (m b+m c+m d+m e) (alt g b c d e) (alt g b c d e)) ≤ 4*s4 fun b c d e => K (m b+m c+m d+m e) (g b c d e) (g b c d e) := by
  rw [alt_l m K g (f := alt g) ⟨fun b c d e => by simp only [alt]; rw [h2 d b c, h2 e b c]; /-> b c d e : O  ⊢ g c b d e - g b c d e + -g d b c e - -g e b c d = -(g b c d e - g c b d e + g d b c e - g e b c d) -/ abel,
    fun b c d e => by simp only [alt]; rw [h2 b c d, h3 e b c d]; abel, fun b c d e => by simp only [alt]; rw [h3 b c d e, h3 c b d e]; /-> b c d e : O  ⊢ -g b c d e - -g c b d e + g e b c d - g d b c e = -(g b c d e - g c b d e + g d b c e - g e b c d) -/ abel⟩]
  --> ⊢ (4 * s4 fun b c d e => … (alt g b c d e)) ≤ 4 * s4 fun b c d e => ((K (m b + m c + m d + m e)) (g b c d e)) (g b c d e)
  let X := fun b c d e => K (m b+m c+m d+m e) (g b c d e) (g c b d e)
  have x : 0 ≤ s4 X := by
    rw [← s4_5, ← s4_5]; /-> ⊢ 0 ≤ s4 fun b c d e => X d e b c -/ exact sum_nonneg fun d _ => sum_nonneg fun e _ => x d e
  have : s4 (fun b c d e => K (m b+m c+m d+m e) (g b c d e) (alt g b c d e)) = s4 fun b c d e => K (m b+m c+m d+m e) (g b c d e) (g b c d e)-X b c d e-X b d c e-X b e c d := s4_c fun b c d e => by
    --> b c d e : O  ⊢ … = … - X b c d e - X b d c e - X b e c d
    simp only [X]
    --> ⊢ … = … - ((K (m b + m c + m d + m e)) (g b c d e)) (g c b d e) - ((K (m b + m d + m c + m e)) (g b d c e)) (g d b c e) - ((K (m b + m e + m c + m d)) (g b e c d)) (g e b c d)
    rw [h2 b c d, h2 b c e, h3 b c d e, show m b+m d+m c = m b+m c+m d by omega, show m b+m e+m c+m d = m b+m c+m d+m e by omega]
    --> ⊢ … = … - ((K (m b + m c + m d + m e)) (-g b c d e)) (g d b c e) - ((K (m b + m c + m d + m e)) (- -g b c d e)) (g e b c d)
    simp only [alt, map_add, map_sub, map_neg, LinearMap.neg_apply]; /-> ⊢ … + ((K (m b + m c + m d + m e)) (g b c d e)) (g d b c e) - ((K (m b + m c + m d + m e)) (g b c d e)) (g e b c d) = ((K (m b + m c + m d + m e)) (g b c d e)) (g b c d e) - ((K (m b + m c + m d + m e)) (g b c d e)) (g c b d e) - -((K (m b + m c + m d + m e)) (g b c d e)) (g d b c e) - - -((K (m b + m c + m d + m e)) (g b c d e)) (g e b c d) -/ ring
  rw [this]; simp only [s4_s]
  --> ⊢ 4 * (((s4 …) - s4 X - s4 fun b c d => X b d c) - s4 fun b c d e => X b e c d) ≤ 4 * s4 fun b c d e => ((K (m b + m c + m d + m e)) (g b c d e)) (g b c d e)
  have a := s4_2 X; have b := s4_3 fun b c d e => X b d c e
  --> a : (s4 fun b c d e => X b d c e) = s4 X
  --> b : (s4 fun b c d e => X b e c d) = s4 fun b c d e => X b d c e
  linarith
end

end Q end
-- Ec0
set_option maxRecDepth 10000 set_option maxHeartbeats 800000 noncomputable section namespace Q open MeasureTheory Real Finset Filter Topology
def gk (c : ℝ) (x y : Space) := exp (-c*O0.q (x-y))
def Ga.at (g : Ga) (y : Space) : Ga := ⟨1,g.a,y 0,y 1,y 2,g.pos⟩
lemma at_q (g : Ga) (x y) : (g.at y).q x = O0.q (x-y) := by simp [Ga.q, Ga.at, O0]
lemma at_f (g : Ga) (x y) : (g.at y).f x = gk g.a x y := by rw [Ga.f, at_q]; /-> ⊢ (g.at y).c * rexp (-(g.at y).a * O0.q (x - y)) = gk g.a x y -/ simp [gk, Ga.at]
lemma gk_sy (c x y) : gk c x y = gk c y x := by simp only [gk]; congr 2; simp [Ga.q, O0]; /-> ⊢ (x.ofLp 0 - y.ofLp 0) ^ 2 + (x.ofLp 1 - y.ofLp 1) ^ 2 + (x.ofLp 2 - y.ofLp 2) ^ 2 = (y.ofLp 0 - x.ofLp 0) ^ 2 + (y.ofLp 1 - x.ofLp 1) ^ 2 + (y.ofLp 2 - x.ofLp 2) ^ 2 -/ ring
lemma gk_bm (k : Ga) : BM fun p : Space × Space => gk k.a p.1 p.2 :=
  ⟨by unfold gk Ga.q; fun_prop, 1, fun p => by
    --> ⊢ |gk k.a p.1 p.2| ≤ 1
    rw [gk, abs_of_pos (exp_pos _), exp_le_one_iff]; /-> ⊢ -k.a * O0.q (p.1 - p.2) ≤ 0 -/ nlinarith [k.pos, O0.q0 (p.1-p.2)]⟩
def Ga.blur (g k : Ga) : Ga := ⟨g.c*vol (g.a+k.a), g.a*k.a/(g.a+k.a), g.x, g.y, g.z, by have := g.pos; have := k.pos; /-> this✝ : 0 < g.a;  this : 0 < k.a  ⊢ 0 < g.a * k.a / (g.a + k.a) -/ positivity⟩
lemma blur_f (g k : Ga) (y) : (g.blur k).f y = (g.mul (k.at y)).c*vol (g.a+k.a) := by
  have : dd g (k.at y) = (g.blur k).q y := by simp only [dd, Ga.q, Ga.at, Ga.blur]; /-> ⊢ (g.x - y.ofLp 0) ^ 2 + (g.y - y.ofLp 1) ^ 2 + (g.z - y.ofLp 2) ^ 2 = (y.ofLp 0 - g.x) ^ 2 + (y.ofLp 1 - g.y) ^ 2 + (y.ofLp 2 - g.z) ^ 2 -/ ring
  simp only [Ga.mul, this, Ga.f]; simp only [Ga.at, Ga.blur]; /-> ⊢ g.c * vol (g.a + k.a) * rexp (-(g.a * k.a / (g.a + k.a)) * { c := g.c * vol (g.a + k.a), a := g.a * k.a / (g.a + k.a), x := g.x, y := g.y, z := g.z, pos := ⋯ }.q y) = g.c * 1 * rexp (-(g.a * k.a / (g.a + k.a)) * { c := g.c * vol (g.a + k.a), a := g.a * k.a / (g.a + k.a), x := g.x, y := g.y, z := g.z, pos := ⋯ }.q y) * vol (g.a + k.a) -/ ring
lemma blur_hi (g k : Ga) (x) : HI (fun y => gk k.a x y*g.f y) ((g.blur k).f x) :=
  (g.mul (k.at x)).int.cg (fun y => by rw [Ga.mul_f, at_f, gk_sy]; ring) (blur_f ..).symm
lemma exKc (k : Ga) : ∃ K : V →ₗ[ℝ] V, ∀ f x, HI (fun y => gk k.a x y*ev f y) (ev (K f) x) := by
  have (f : V) : ∃ h, ∀ x, HI (fun y => gk k.a x y*ev f y) (ev h x) := by
    induction f using V.ind with
    --> g : Ga  ⊢ ∃ h, ∀ (x : Space), HI (fun y => gk k.a x y * ev g.v y) (ev h x)
    | ga g => exact ⟨(g.blur k).v, blur_hi g k⟩
    | add f g a b =>
      --> g : V;  a : ∃ h, ∀ (x : Space), HI (fun y => gk k.a x y * ev f y) (ev h x)
      --> b : ∃ h, ∀ (x : Space), HI (fun y => gk k.a x y * ev g y) (ev h x)
      --> ⊢ ∃ h, ∀ (x : Space), HI (fun y => gk k.a x y * ev (f + g) y) (ev h x)
      obtain ⟨u, a⟩ := a; obtain ⟨v, b⟩ := b
      --> u : V;  a : ∀ (x : Space), HI (fun y => gk k.a x y * ev f y) (ev u x);  v : V
      --> b : ∀ (x : Space), HI (fun y => gk k.a x y * ev g y) (ev v x)
      exact ⟨u+v, fun x => ((a x).add (b x)).cg (by simp [mul_add]) (by simp)⟩
    | smul c f a =>
      --> c : ℝ;  a : ∃ h, ∀ (x : Space), HI (fun y => gk k.a x y * ev f y) (ev h x)
      --> ⊢ ∃ h, ∀ (x : Space), HI (fun y => gk k.a x y * ev (c • f) y) (ev h x)
      obtain ⟨u, a⟩ := a
      --> u : V;  a : ∀ (x : Space), HI (fun y => gk k.a x y * ev f y) (ev u x)
      exact ⟨c • u, fun x => ((a x).mul c).cg (fun y => by simp; ring) (by simp)⟩
  choose K h using this
  --> K : V → V;  h : ∀ (f : V) (x : Space), HI (fun y => gk k.a x y * ev f y) (ev (K f) x)
  refine ⟨⟨⟨K, fun f g => V.ext fun x => ?_⟩, fun c f => V.ext fun x => ?_⟩, h⟩
  --> f g : V;  x : Space  ⊢ ev (K (f + g)) x = ev (K f + K g) x
  · simpa using (h (f+g) x).eq ((h f x).add (h g x)) (by simp [mul_add])
  --> c : ℝ;  f : V;  x : Space
  --> ⊢ ev ({ toFun := K, map_add' := ⋯ }.toFun (c • f)) x = ev ((RingHom.id ℝ) c • { toFun := K, map_add' := ⋯ }.toFun f) x
  · simpa using (h (c • f) x).eq ((h f x).mul c) (fun y => by simp; /-> y : Space  ⊢ gk k.a x y * (c * ev f y) = c * (gk k.a x y * ev f y) -/ ring)
def Kc (k : Ga) := (exKc k).choose
lemma Kc_hi (k : Ga) (f x) : HI (fun y => gk k.a x y*ev f y) (ev (Kc k f) x) := (exKc k).choose_spec f x
lemma Kc_v (k g : Ga) : Kc k g.v = (g.blur k).v := V.ext fun x => (Kc_hi k g.v x).eq (blur_hi g k x) fun _ => rfl
lemma Kc_fub {α} [MeasureSpace α] [SFinite (volume : Measure α)] {W : α → ℝ} (i : Integrable W) {p : α → Space} (m : Measurable p) (k : Ga) (w : V) {u : Space → ℝ} {v}
    (a : ∀ y, HI (fun x => gk k.a (p x) y*(W x*ev w y)) (u y)) (b : HI (fun x => W x*ev (Kc k w) (p x)) v) :
    HI (fun z : α × Space => gk k.a (p z.1) z.2*(W z.1*ev w z.2)) v ∧ HI u v := by
  have j : Integrable (fun z : α × Space => gk k.a (p z.1) z.2*(W z.1*ev w z.2)) (volume.prod volume) :=
    ((gk_bm k).comp (h := fun z : α × Space => (p z.1, z.2)) (by fun_prop)).int (i.mul_prod w.bi.2)
  have e := (integral_prod _ j).trans ((b.cg (fun x => (((Kc_hi k w (p x)).mul (W x)).cg (fun y => by dsimp only; ring) rfl).2.symm) rfl).2)
  --> e : ∫ (z : α × Space), gk k.a (p z.1) z.2 * (W z.1 * ev w z.2) ∂volume.prod volume = v
  exact ⟨⟨j, e⟩, HI.cg ⟨j.integral_prod_right, (integral_prod_symm _ j).symm.trans e⟩ (fun y => (a y).2) rfl⟩
def ecg (g h : Ga) (c : ℝ) (p : Space × Space) := gk c p.1 p.2*(g.f p.1*h.f p.2)
lemma ecg_sw (g h c p) : ecg g h c (Prod.swap p) = ecg h g c p := by simp [ecg, gk_sy c p.1, mul_comm]
def Op (g h k : Ga) : V →ₗ[ℝ] V := mu g.v ∘ₗ Kc k ∘ₗ mu h.v
lemma Op_v (g h k p : Ga) : Op g h k p.v = (((h.mul p).blur k).mul g).v := by
  simp only [Op, LinearMap.comp_apply]; /-> ⊢ (mu g.v) ((Kc k) ((mu h.v) p.v)) = (((h.mul p).blur k).mul g).v -/ rw [mu_v, Kc_v, mu_comm, mu_v]
def slc (g h k : Ga) (y : Space) : V := h.f y • (g.mul (k.at y)).v
lemma slc_f (g h k y x) : ev (slc g h k y) x = ecg g h k.a (x,y) := by
  simp [slc, ev_v, Ga.mul_f, at_f, ecg]; /-> ⊢ h.f y * (g.f x * gk k.a x y) = gk k.a x y * (g.f x * h.f y) -/ ring
lemma Op_S (g h k u w) : HI (fun p => ecg g h k.a p*(ev u p.1*ev w p.2)) (S u (Op g h k w)) ∧ HI (fun y => ev w y*S u (slc g h k y)) (S u (Op g h k w)) := by
  refine (Kc_fub (S_hi u g.v).1 measurable_id k (mu h.v w) (fun y => ((S_hi u (slc g h k y)).mul (ev w y)).cg (fun x => ?_) rfl) ((S_hi u (Op g h k w)).cg (fun x => ?_) rfl)).imp_left fun a => a.cg (fun x => ?_) rfl
  --> y x : Space
  --> ⊢ ev w y * (ev u x * ev (slc g h k y) x) = gk k.a (id x) y * (ev u x * ev g.v x * ev ((mu h.v) w) y)
  all_goals simp only [slc_f, ecg, ev_mu, ev_v, Op, LinearMap.comp_apply, id]; ring
lemma Op_Co (g h k u w) : HI (fun y => ev w y*Co u (slc g h k y)) (Co u (Op g h k w)) := by
  refine (Kc_fub (Co_hi u g.v).1 measurable_snd k (mu h.v w) (fun y => ((Co_hi u (slc g h k y)).mul (ev w y)).cg (fun x => ?_) rfl) ((Co_hi u (Op g h k w)).cg (fun x => ?_) rfl)).2
  --> y : Space;  x : Space × Space
  --> ⊢ ev w y * ((r12 x)⁻¹ * (ev u x.1 * ev (slc g h k y) x.2)) = gk k.a x.2 y * ((r12 x)⁻¹ * (ev u x.1 * ev g.v x.2) * ev ((mu h.v) w) y)
  all_goals simp only [slc_f, ecg, ev_mu, ev_v, Op, LinearMap.comp_apply, id]; ring
lemma Op_adj (g h k u w) : S (Op g h k w) u = S (Op h g k u) w := by
  rw [S_sy, S_sy _ w]
  --> ⊢ (S u) ((Op g h k) w) = (S w) ((Op h g k) u)
  exact (Op_S g h k u w).1.swap.eq (Op_S h g k w u).1 fun p => by simp [ecg_sw, mul_comm]
lemma G_Co (f g) : G f g = Co f g/(2*π) := by simp [G]; /-> ⊢ π⁻¹ * 2⁻¹ * (Co f) g = (Co f) g / (2 * π) -/ ring
lemma Gam_b (s f g) : Gam s f g = Co f g/(2*π)/Numerics.aa s+∑ i ∈ range 90, ∑ j ∈ range 90, Numerics.Ng s i j*(S (pp (Numerics.loc s i)) f*S (pp (Numerics.loc s j)) g) := by
  simp only [Gam, LinearMap.add_apply, LinearMap.smul_apply, qB_b, G_Co, smul_eq_mul]
  --> ⊢ (Numerics.aa s)⁻¹ * ((Co f) g / (2 * π)) + ∑ i ∈ range 90, ∑ j ∈ range 90, (S (pp (Numerics.loc s i))) f * Numerics.Ng s i j * (S (pp (Numerics.loc s j))) g = …
  exact congrArg₂ _ (by ring) (sc fun i => sc fun j => by ring)
lemma HI.dv {α} [MeasureSpace α] {f : α → ℝ} {u} (h : HI f u) (c : ℝ) : HI (fun x => f x/c) (u/c) := (h.mul c⁻¹).cg (fun _ => by ring) (by ring)
lemma Op_Gam (s g h k u w) : HI (fun y => ev w y*Gam s u (slc g h k y)) (Gam s u (Op g h k w)) := by
  simp only [Gam_b]
  --> ⊢ HI (fun y => ev w y * ((Co u) (slc g h k y) / (2 * π) / Numerics.aa s + ∑ i ∈ range 90, ∑ j ∈ range 90, Numerics.Ng s i j * ((S (pp (Numerics.loc s i))) u * (S (pp (Numerics.loc s j))) (slc g h k y)))) ((Co u) ((Op g h k) w) / (2 * π) / Numerics.aa s + ∑ i ∈ range 90, ∑ j ∈ range 90, Numerics.Ng s i j * ((S (pp (Numerics.loc s i))) u * (S (pp (Numerics.loc s j))) ((Op g h k) w)))
  refine ((((Op_Co g h k u w).dv _).dv _).add (HI.sum _ fun i => HI.sum _ fun j => (((Op_S g h k _ w).2.mul _).mul _))).cg (fun y => ?_) rfl
  --> y : Space
  --> ⊢ ev w y * (Co u) (slc g h k y) / (2 * π) / Numerics.aa s + ∑ i ∈ range 90, ∑ i_1 ∈ range 90, Numerics.Ng s i i_1 * ((S (pp (Numerics.loc s i))) u * (ev w y * (S (pp (Numerics.loc s i_1))) (slc g h k y))) = …
  simp only [mul_add, mul_sum]
  --> ⊢ … = ev w y * ((Co u) (slc g h k y) / (2 * π) / Numerics.aa s) + ∑ x ∈ range 90, ∑ i ∈ range 90, ev w y * (Numerics.Ng s x i * ((S (pp (Numerics.loc s x))) u * (S (pp (Numerics.loc s i))) (slc g h k y)))
  exact congrArg₂ _ (by ring) (sc fun i => sc fun j => by ring)
lemma pot_hi (g w : Ga) (h : g.c = 1) : HI (fun y => w.f y*pot g.a (g.q y)) (w.c*vol w.a*pot (g.a*w.a/(g.a+w.a)) (dd g w)) := by
  have v : vol g.a ≠ 0 := by have := g.pos; unfold vol; /-> this : 0 < g.a  ⊢ π / g.a * √(π / g.a) ≠ 0 -/ positivity
  refine (((g.cou w).fub fun y => ((g.nuc (g.at y)).mul (w.f y)).cg (fun x => by rw [at_q]; ring) rfl).dv (vol g.a)).cg (fun y => ?_) ?_
  --> y : Space  ⊢ w.f y * (g.c * vol g.a * pot g.a (dd g (g.at y))) / vol g.a = w.f y * pot g.a (g.q y)
  · rw [show dd g (g.at y) = g.q y by simp only [dd, Ga.q, Ga.at]; ring, h]; /-> ⊢ w.f y * (1 * vol g.a * pot g.a (g.q y)) / vol g.a = w.f y * pot g.a (g.q y) -/ field_simp
  --> ⊢ cou g w / vol g.a = w.c * vol w.a * pot (g.a * w.a / (g.a + w.a)) (dd g w)
  · rw [cou, h]; /-> ⊢ 1 * w.c * vol g.a * vol w.a * … / vol g.a = w.c * vol w.a * pot (g.a * w.a / (g.a + w.a)) (dd g w) -/ field_simp
lemma pot_sc (m k d : ℝ) : pot (m*k^2) d = |k| *pot m (k^2*d) := by
  rw [pot, pot, show m*k^2/π = k^2*(m/π) by ring, sqrt_mul (sq_nonneg _), sqrt_sq_eq_abs, mul_assoc m]; /-> ⊢ 2 * (|k| * √(m / π)) * Numerics.bz (m * (k ^ 2 * d)) = |k| * (2 * √(m / π) * Numerics.bz (m * (k ^ 2 * d))) -/ ring
lemma gy_hi (w : Ga) {m : ℝ} (hm : 0 < m) (k x y z : ℝ) : HI (fun r => w.f r*pot m ((k*r 0+x)^2+(k*r 1+y)^2+(k*r 2+z)^2)) (w.c*vol w.a*pot (m*w.a/(w.a+m*k^2)) ((k*w.x+x)^2+(k*w.y+y)^2+(k*w.z+z)^2)) := by
  by_cases h : k = 0
  --> h : k = 0
  · exact (w.int.mul (pot m (x^2+y^2+z^2))).cg (fun r => by simp [h, mul_comm]) (by simp [h, w.pos.ne']; /-> ⊢ pot m (x ^ 2 + y ^ 2 + z ^ 2) * (w.c * vol w.a) = w.c * vol w.a * pot m (x ^ 2 + y ^ 2 + z ^ 2) -/ ring)
  --> h : ¬k = 0
  refine ((pot_hi ⟨1,m*k^2,-x/k,-y/k,-z/k, by positivity⟩ w rfl).dv |k|).cg (fun r => ?_) ?_
  --> r : Space
  --> ⊢ w.f r * pot { c := 1, a := m * k ^ 2, x := -x / k, y := -y / k, z := -z / k, pos := ⋯ }.a ({ c := 1, a := m * k ^ 2, x := -x / k, y := -y / k, z := -z / k, pos := ⋯ }.q r) / |k| = …
  · simp only [pot_sc, Ga.q]
    --> ⊢ w.f r * (|k| * pot m (k ^ 2 * ((r.ofLp 0 - -x / k) ^ 2 + (r.ofLp 1 - -y / k) ^ 2 + (r.ofLp 2 - -z / k) ^ 2))) / |k| = …
    rw [mul_div_assoc, mul_div_cancel_left₀ _ (abs_ne_zero.2 h)]; congr 2; field_simp; /-> ⊢ (k * r.ofLp 0 - -x) ^ 2 + (k * r.ofLp 1 - -y) ^ 2 + (k * r.ofLp 2 - -z) ^ 2 = … + (k * r.ofLp 2 + z) ^ 2 -/ ring
  --> ⊢ w.c * vol w.a * pot ({ c := 1, a := m * k ^ 2, x := -x / k, y := -y / k, z := -z / k, pos := ⋯ }.a * w.a / ({ c := 1, a := m * k ^ 2, x := -x / k, y := -y / k, z := -z / k, pos := ⋯ }.a + w.a)) (dd { c := 1, a := m * k ^ 2, x := -x / k, y := -y / k, z := -z / k, pos := ⋯ } w) / |k| = w.c * vol w.a * …
  · simp only [dd]
    --> ⊢ w.c * vol w.a * pot (m * k ^ 2 * w.a / (m * k ^ 2 + w.a)) ((-x / k - w.x) ^ 2 + (-y / k - w.y) ^ 2 + (-z / k - w.z) ^ 2) / |k| = …
    rw [show m*k^2*w.a/(m*k^2+w.a) = m*w.a/(w.a+m*k^2)*k^2 by ring, pot_sc, mul_div_assoc, mul_div_cancel_left₀ _ (abs_ne_zero.2 h)]; congr 2; field_simp; /-> ⊢ (-x - k * w.x) ^ 2 + (-y - k * w.y) ^ 2 + (-z - k * w.z) ^ 2 = … + (k * w.z + z) ^ 2 -/ ring
lemma slc_Co (g h k p q l : Ga) : HI (fun y => Co (slc g h k y) (slc p q l y)) (Numerics.gy1 g.c g.a g.x g.y g.z h.c h.a h.x h.y h.z k.a p.c p.a p.x p.y p.z q.c q.a q.x q.y q.z l.a) := by
  have := g.pos; have := k.pos; have := p.pos; have := l.pos
  --> this✝² : 0 < g.a;  this✝¹ : 0 < k.a;  this✝ : 0 < p.a;  this : 0 < l.a
  refine (gy_hi (((g.blur k).mul h).mul ((p.blur l).mul q)) (m := (g.a+k.a)*(p.a+l.a)/((g.a+k.a)+(p.a+l.a))) (by positivity) (k.a/(g.a+k.a)-l.a/(p.a+l.a)) (g.a*g.x/(g.a+k.a)-p.a*p.x/(p.a+l.a)) (g.a*g.y/(g.a+k.a)-p.a*p.y/(p.a+l.a)) (g.a*g.z/(g.a+k.a)-p.a*p.z/(p.a+l.a))).cg (fun y => ?_) rfl
  --> y : Space  ⊢ (long)
  simp only [slc, map_smul, LinearMap.smul_apply, Co_v, cou, Ga.mul_f, blur_f, smul_eq_mul]
  generalize e : pot _ _ = A
  --> A : ℝ
  --> e : pot ((g.a + k.a) * (p.a + l.a) / (g.a + k.a + (p.a + l.a))) (((k.a / (g.a + k.a) - l.a / (p.a + l.a)) * y.ofLp 0 + (g.a * g.x / (g.a + k.a) - p.a * p.x / (p.a + l.a))) ^ 2 + ((k.a / (g.a + k.a) - l.a / (p.a + l.a)) * y.ofLp 1 + (g.a * g.y / (g.a + k.a) - p.a * p.y / (p.a + l.a))) ^ 2 + ((k.a / (g.a + k.a) - l.a / (p.a + l.a)) * y.ofLp 2 + (g.a * g.z / (g.a + k.a) - p.a * p.z / (p.a + l.a))) ^ 2) = A
  --> ⊢ (g.mul (k.at y)).c * vol (g.a + k.a) * h.f y * ((p.mul (l.at y)).c * vol (p.a + l.a) * q.f y) * A = q.f y * (h.f y * ((g.mul (k.at y)).c * (p.mul (l.at y)).c * vol (g.mul (k.at y)).a * vol (p.mul (l.at y)).a * pot ((g.mul (k.at y)).a * (p.mul (l.at y)).a / ((g.mul (k.at y)).a + (p.mul (l.at y)).a)) (dd (g.mul (k.at y)) (p.mul (l.at y)))))
  generalize e' : pot _ _ = B
  --> B : ℝ
  --> e' : pot ((g.mul (k.at y)).a * (p.mul (l.at y)).a / ((g.mul (k.at y)).a + (p.mul (l.at y)).a)) (dd (g.mul (k.at y)) (p.mul (l.at y))) = B
  --> ⊢ … = q.f y * (h.f y * (… * B))
  have : A = B := by rw [← e, ← e']; congr 1; simp only [dd, Ga.mul, Ga.at, mid]; generalize g.a+k.a = U; generalize p.a+l.a = W; /-> U W : ℝ  ⊢ (long) -/ ring
  rw [this, show (g.mul (k.at y)).a = g.a+k.a from rfl, show (p.mul (l.at y)).a = p.a+l.a from rfl]; /-> ⊢ … * B = q.f y * (h.f y * (… * vol (g.a + k.a) * vol (p.a + l.a) * B)) -/ ring
lemma slc_S (g h k p : Ga) (y) : S p.v (slc g h k y) = ev (((g.mul p).blur k).mul h).v y := by
  rw [← Op_v]; simp only [Op, LinearMap.comp_apply, ev_mu]
  --> ⊢ (S p.v) (slc g h k y) = ev h.v y * ev ((Kc k) ((mu g.v) p.v)) y
  exact (S_hi _ _).eq ((Kc_hi _ _ _).mul _) fun x => by simp only [slc_f, ecg, ev_mu, ev_v, gk_sy _ x]; /-> x : Space  ⊢ p.f x * (gk k.a y x * (g.f x * h.f y)) = h.f y * (gk k.a y x * (g.f x * p.f x)) -/ ring
lemma ecg_ri (g h p q : Ga) {c d e : ℝ} (he : e = c+d) (h0 : 0 ≤ e) : HI (fun x => r12 x*(ecg g h c x*ecg p q d x)) (ri (g.mul p) (h.mul q) e) :=
  (Ga.ri _ _ h0).cg (fun x => by simp only [r12, ecg, gk, Ga.mul_f, he, neg_add, add_mul, exp_add]; ring) rfl
def sw (d : ℕ) (p : Space × Space) := if d%2 = 0 then p else p.swap
lemma sw_sw (d e p) : sw d (sw e p) = sw (d+e) p := by
  unfold sw; /-> ⊢ (if d % 2 = 0 then if e % 2 = 0 then p else p.swap else (if e % 2 = 0 then p else p.swap).swap) = if (d + e) % 2 = 0 then p else p.swap -/ split_ifs <;> first | rfl | omega
lemma sw_c {d e} (h : d%2 = e%2) (p) : sw d p = sw e p := by simp [sw, h]
lemma HI.sw2 {f g : Space × Space → ℝ} {v} (d e : ℕ) (h : HI (fun x => r12 x*(f x*g (sw ((d+e)%2) x))) v) : HI (fun x => r12 x*(f (sw d x)*g (sw e x))) v := by
  have k (x) : sw e x = sw ((d+e)%2) (sw d x) := by rw [sw_sw]; /-> ⊢ sw e x = sw ((d + e) % 2 + d) x -/ exact sw_c (by omega) _
  simp only [k]
  --> ⊢ HI (fun x => r12 x * (f (sw d x) * g (sw ((d + e) % 2) (sw d x)))) v
  by_cases a : d%2 = 0
  --> a : d % 2 = 0
  · simpa only [show ∀ x, sw d x = x from fun x => if_pos a] using h
  --> a : ¬d % 2 = 0
  · simpa only [show ∀ x, sw d x = x.swap from fun x => if_neg a, r12_swap] using h.swap
lemma HI.sl {α ι} [MeasureSpace α] {w g : α → ℝ} {f : ι → α → ℝ} {v : ι → ℝ} (s : Finset ι) (c : ι → ℝ) (h : ∀ i, HI (fun x => w x*(f i x*g x)) (v i)) : HI (fun x => w x*((∑ i ∈ s, c i*f i x)*g x)) (∑ i ∈ s, c i*v i) :=
  (HI.sum s fun i => (h i).mul (c i)).cg (fun x => by rw [sum_mul, mul_sum]; exact sc fun i => by ring) rfl
lemma HI.sr {α ι} [MeasureSpace α] {w g : α → ℝ} {f : ι → α → ℝ} {v : ι → ℝ} (s : Finset ι) (c : ι → ℝ) (h : ∀ i, HI (fun x => w x*(g x*f i x)) (v i)) : HI (fun x => w x*(g x*∑ i ∈ s, c i*f i x)) (∑ i ∈ s, c i*v i) :=
  (HI.sum s fun i => (h i).mul (c i)).cg (fun x => by rw [mul_sum, mul_sum]; exact sc fun i => by ring) rfl
lemma qf_n (n M x) : qf n M x = ∑ i ∈ range n, x i*∑ j ∈ range n, x j*M i j := sc fun i => by rw [mul_sum]; exact sc fun j => by ring
section
open Numerics
def EG (g d t : ℕ) : Ga := ⟨EEc g d t, EEa g d t, EEx g d t, EEy g d t, EEz g d t, exp_pos _⟩
def EK (g t : ℕ) : Ga := ⟨1, Ec g t, 0, 0, 0, exp_pos _⟩
lemma EG_c (g t) {d e} (h : d%2 = e%2) : EG g d t = EG g e t := by simp only [EG, EEc, EEa, EEx, EEy, EEz, h]
def Yf (g d t : ℕ) := ecg (EG g d t) (EG g (d+1) t) (EK g t).a
def OP (g d t : ℕ) := Op (EG g d t) (EG g (d+1) t) (EK g t)
lemma Yf_sw (g d t p) : Yf g 0 t (sw d p) = Yf g d t p := by
  unfold sw Yf; split_ifs
  --> h✝ : d % 2 = 0
  --> ⊢ ecg (EG g 0 t) (EG g (0 + 1) t) (EK g t).a p = ecg (EG g d t) (EG g (d + 1) t) (EK g t).a p
  · rw [EG_c g t (d := d) (e := 0) (by omega), EG_c g t (d := d+1) (e := 0+1) (by omega)]
  --> h✝ : ¬d % 2 = 0
  --> ⊢ ecg (EG g 0 t) (EG g (0 + 1) t) (EK g t).a p.swap = ecg (EG g d t) (EG g (d + 1) t) (EK g t).a p
  · rw [ecg_sw, EG_c g t (d := d) (e := 0+1) (by omega), EG_c g t (d := d+1) (e := 0) (by omega)]
def Bf0 (i a : ℕ) (p : Space × Space) := ∑ k ∈ range 26, Cc a k*ecg (PG i) (PG k) 0 p
lemma Bf0_eq (i a p) : Bf0 i a p = ev (pp i) p.1*ev (cv a) p.2 := by
  simp only [Bf0, cv, lc, map_sum, Finset.sum_apply, mul_sum]; /-> ⊢ ∑ k ∈ range 26, Cc a k * ecg (PG i) (PG k) 0 p = ∑ i_1 ∈ range 26, ev (pp i) p.1 * ev (Cc a i_1 • pp i_1) p.2 -/ exact sc fun k => by simp [ecg, gk, pp, ev_v]; /-> k : ℕ  ⊢ Cc a k * ((PG i).f p.1 * (PG k).f p.2) = (PG i).f p.1 * (Cc a k * (PG k).f p.2) -/ ring
def Bf (i : ℕ) (p : Space × Space) := Bf0 (i%130) (i/130%2) (sw (i/260) p)
lemma RB_hi (i j) : HI (fun x => r12 x*(Bf i x*Bf j x)) (RB i j) := by
  refine HI.sw2 _ _ (HI.sl _ _ fun k => HI.sr _ _ fun l => ?_)
  --> k l : ℕ
  --> ⊢ HI (fun x => r12 x * (ecg (PG (i % 130)) (PG k) 0 x * ecg (PG (j % 130)) (PG l) 0 (sw ((i / 260 + j / 260) % 2) x))) (RP ((i / 260 + j / 260) % 2) (i % 130) (j % 130) k l)
  simp only [RP, sw, Nat.mod_mod]; split_ifs
  --> h✝ : (i / 260 + j / 260) % 2 = 0
  --> ⊢ HI (fun x => r12 x * (ecg (PG (i % 130)) (PG k) 0 x * ecg (PG (j % 130)) (PG l) 0 x)) (Numerics.ri (PPc (i % 130) (j % 130)) (PPa (i % 130) (j % 130)) (PPx (i % 130) (j % 130)) (PPy (i % 130) (j % 130)) (PPz (i % 130) (j % 130)) (PPc k l) (PPa k l) (PPx k l) (PPy k l) (PPz k l) 0.0)
  · exact ecg_ri (PG _) (PG _) (PG _) (PG _) (e := 0.0) (by norm_num) (by norm_num)
  --> h✝ : ¬(i / 260 + j / 260) % 2 = 0
  --> ⊢ HI (fun x => r12 x * (ecg (PG (i % 130)) (PG k) 0 x * ecg (PG (j % 130)) (PG l) 0 x.swap)) (Numerics.ri (PPc (i % 130) l) (PPa (i % 130) l) (PPx (i % 130) l) (PPy (i % 130) l) (PPz (i % 130) l) (PPc k (j % 130)) (PPa k (j % 130)) (PPx k (j % 130)) (PPy k (j % 130)) (PPz k (j % 130)) 0.0)
  · simp only [ecg_sw]; /-> ⊢ HI (fun x => r12 x * (ecg (PG (i % 130)) (PG k) 0 x * ecg (PG l) (PG (j % 130)) 0 x)) … -/ exact ecg_ri (PG _) (PG _) (PG _) (PG _) (e := 0.0) (by norm_num) (by norm_num)
lemma RL_hi (g i u) : HI (fun x => r12 x*(Bf i x*Yf g (u/56) (u%56) x)) (RL g i u) := by
  simp only [← Yf_sw g (u/56)]
  --> ⊢ HI (fun x => r12 x * (Bf i x * Yf g 0 (u % 56) (sw (u / 56) x))) (RL g i u)
  refine HI.sw2 _ _ (HI.sl _ _ fun k => ?_)
  --> k : ℕ
  --> ⊢ HI (fun x => r12 x * (ecg (PG (i % 130)) (PG k) 0 x * Yf g 0 (u % 56) (sw ((i / 260 + u / 56) % 2) x))) (RL0 g ((i / 260 + u / 56) % 2) (u % 56) (i % 130) k)
  simp only [Yf_sw]
  --> ⊢ HI (fun x => r12 x * (ecg (PG (i % 130)) (PG k) 0 x * Yf g ((i / 260 + u / 56) % 2) (u % 56) x)) …
  exact ecg_ri (PG _) (PG _) (EG ..) (EG ..) (e := (EK g (u%56)).a) (zero_add _).symm (EK ..).pos.le
lemma RG_hi (g u v) : HI (fun x => r12 x*(Yf g (u/56) (u%56) x*Yf g (v/56) (v%56) x)) (RG g u v) :=
  ecg_ri (EG ..) (EG ..) (EG ..) (EG ..) rfl (add_pos (EK g (u%56)).pos (EK g (v%56)).pos).le
def HgG (g d t k : ℕ) := (((EG g (d+1) t).mul (PG k)).blur (EK g t)).mul (EG g d t)
lemma OP_cv (g d t a) : OP g d t (cv a) = lc 26 (fun k => (HgG g d t k).v) (Cc a) := by
  simp only [cv, lc, map_sum, map_smul, OP, pp, Op_v, HgG]
lemma HP_eq (g a d t i) : HP g a d t i = S (pp i) (OP g d t (cv a)) := by
  rw [OP_cv, lc_R]; simp only [pp, S_v]; /-> ⊢ HP g a d t i = ∑ x ∈ range 26, Cc a x * ov (PG i) (HgG g d t x) -/ exact sc fun k => rfl
lemma HH_eq (g a d t e u) : HH g a d t e u = S (OP g d t (cv a)) (OP g e u (cv a)) := by
  simp only [OP_cv, lc_b, S_v]; /-> ⊢ HH g a d t e u = ∑ x ∈ range 26, ∑ x_1 ∈ range 26, Cc a x * ov (HgG g d t x) (HgG g e u x_1) * Cc a x_1 -/ exact sc fun k => sc fun l => rfl
lemma HC_eq (g a d t b) : HC g a d t b = S (cv b) (OP g d t (cv a)) := by
  simp only [HC, HP_eq]; /-> ⊢ ∑ x ∈ range 26, Cc b x * (S (pp x)) ((OP g d t) (cv a)) = (S (cv b)) ((OP g d t) (cv a)) -/ exact (lc_l ..).symm
lemma Gam_sy (F : Facts) {s} (h : s < 5) (f g) : Gam s f g = Gam s g f := by
  rw [Gam_b, Gam_b, Co_sy, sum_comm]
  --> ⊢ (Co g) f / (2 * π) / aa s + ∑ y ∈ range 90, ∑ x ∈ range 90, Ng s x y * ((S (pp (loc s x))) f * (S (pp (loc s y))) g) = (Co g) f / (2 * π) / aa s + ∑ i ∈ range 90, ∑ j ∈ range 90, Ng s i j * ((S (pp (loc s i))) g * (S (pp (loc s j))) f)
  exact congrArg _ (scr fun i a => scr fun j b => by rw [f_nsym F s h i a j b]; /-> i : ℕ;  a : i < 90;  j : ℕ;  b : j < 90  ⊢ Ng s j i * ((S (pp (loc s j))) f * (S (pp (loc s i))) g) = Ng s j i * … -/ ring)
def SL (g t : ℕ) := slc (EG g 0 t) (EG g 1 t) (EK g t)
end

end Q end
-- Ec
set_option maxRecDepth 10000 set_option maxHeartbeats 800000 noncomputable section namespace Q open MeasureTheory Real Finset Filter Topology
section
open Numerics
def LG (g t k : ℕ) := (((EG g 0 t).mul (PG (loc g k))).blur (EK g t)).mul (EG g 1 t)
lemma LG_eq (g t k) : Lgc g t k = (LG g t k).c ∧ Lga g t k = (LG g t k).a ∧ Lgx g t k = (LG g t k).x ∧ Lgy g t k = (LG g t k).y ∧ Lgz g t k = (LG g t k).z := by
  simp only [Lgc, Lga, Lgx, Lgy, Lgz, LG, Ga.mul, Ga.blur, EG, EK, PG, and_self, true_and, and_true]
  all_goals (repeat' apply And.intro) <;> rfl
lemma SL_Co (g t u) : HI (fun y => Co (SL g t y) (SL g u y)) (gy1 (EEc g 0 t) (EEa g 0 t) (EEx g 0 t) (EEy g 0 t) (EEz g 0 t) (EEc g 1 t) (EEa g 1 t) (EEx g 1 t) (EEy g 1 t) (EEz g 1 t) (Ec g t) (EEc g 0 u) (EEa g 0 u) (EEx g 0 u) (EEy g 0 u) (EEz g 0 u) (EEc g 1 u) (EEa g 1 u) (EEx g 1 u) (EEy g 1 u) (EEz g 1 u) (Ec g u)) := by
  have := slc_Co (EG g 0 t) (EG g 1 t) (EK g t) (EG g 0 u) (EG g 1 u) (EK g u)
  --> this : HI (fun y => (Co (slc (EG g 0 t) (EG g 1 t) (EK g t) y)) (slc (EG g 0 u) (EG g 1 u) (EK g u) y)) (gy1 (EG g 0 t).c (EG g 0 t).a (EG g 0 t).x (EG g 0 t).y (EG g 0 t).z (EG g 1 t).c (EG g 1 t).a (EG g 1 t).x (EG g 1 t).y (EG g 1 t).z (EK g t).a (EG g 0 u).c (EG g 0 u).a (EG g 0 u).x (EG g 0 u).y (EG g 0 u).z (EG g 1 u).c (EG g 1 u).a (EG g 1 u).x (EG g 1 u).y (EG g 1 u).z (EK g u).a)
  exact this
lemma GamI_hi (g t u) : HI (fun y => Gam g (SL g t y) (SL g u y)) (GamI g t u) := by
  have e (t k y) : S (pp (loc g k)) (SL g t y) = ev (LG g t k).v y := slc_S ..
  simp only [Gam_b, e, GamI, LG_eq]
  refine (((SL_Co g t u).dv _).dv _).add (HI.sum _ fun i => HI.sum _ fun j => HI.mul ?_ _)
  --> i j : ℕ
  --> ⊢ HI (fun y => ev (LG g t i).v y * ev (LG g u j).v y) (Numerics.ov (LG g t i).c (LG g t i).a (LG g t i).x (LG g t i).y (LG g t i).z (LG g u j).c (LG g u j).a (LG g u j).x (LG g u j).y (LG g u j).z)
  exact (S_hi _ _).cg (fun _ => rfl) (S_v (LG g t i) (LG g u j))
lemma GamC_eq (g a t u) : GamC g a t u = Gam g (OP g 0 t (cv a)) (OP g 0 u (cv a)) ∨ t < u := by
  refine (le_or_gt u t).imp_left fun h => ?_
  --> h : u ≤ t  ⊢ GamC g a t u = ((Gam g) ((OP g 0 t) (cv a))) ((OP g 0 u) (cv a))
  simp only [GamC, Gam_b, HP_eq]
  --> ⊢ (∑ k ∈ range 26, ∑ l ∈ range 26, Cc a k * GH0 g t u k l * Cc a l) / aa g + ∑ x ∈ range 90, ∑ x_1 ∈ range 90, (S (pp (loc g x))) ((OP g 0 t) (cv a)) * Ng g x x_1 * (S (pp (loc g x_1))) ((OP g 0 u) (cv a)) = (Co ((OP g 0 t) (cv a))) ((OP g 0 u) (cv a)) / (2 * π) / aa g + ∑ i ∈ range 90, ∑ j ∈ range 90, Ng g i j * ((S (pp (loc g i))) ((OP g 0 t) (cv a)) * (S (pp (loc g j))) ((OP g 0 u) (cv a)))
  refine congrArg₂ _ (congrArg (· / _) ?_) (sc fun i => sc fun j => by ring)
  --> ⊢ ∑ k ∈ range 26, … = …
  simp only [OP_cv, lc_b, Co_v, GH0, if_pos h, sum_div]
  --> ⊢ ∑ x ∈ range 26, ∑ x_1 ∈ range 26, Cc a x * (Numerics.cou (Hgc g 0 t x) (Hga g 0 t x) (Hgx g 0 t x) (Hgy g 0 t x) (Hgz g 0 t x) (Hgc g 0 u x_1) (Hga g 0 u x_1) (Hgx g 0 u x_1) (Hgy g 0 u x_1) (Hgz g 0 u x_1) / (2 * π)) * Cc a x_1 = ∑ x ∈ range 26, ∑ i ∈ range 26, Cc a x * cou (HgG g 0 t x) (HgG g 0 u i) * Cc a i / (2 * π)
  refine sc fun k => sc fun l => ?_
  --> k l : ℕ
  --> ⊢ Cc a k * (Numerics.cou (Hgc g 0 t k) (Hga g 0 t k) (Hgx g 0 t k) (Hgy g 0 t k) (Hgz g 0 t k) (Hgc g 0 u l) (Hga g 0 u l) (Hgx g 0 u l) (Hgy g 0 u l) (Hgz g 0 u l) / (2 * π)) * Cc a l = Cc a k * cou (HgG g 0 t k) (HgG g 0 u l) * Cc a l / (2 * π)
  show _*(cou (HgG g 0 t k) (HgG g 0 u l)/(2*π))*_ = _
  --> ⊢ Cc a k * (cou (HgG g 0 t k) (HgG g 0 u l) / (2 * π)) * Cc a l = …
  ring
def GO (g d : ℕ) (x : ℕ → ℝ) : V →ₗ[ℝ] V := ∑ t ∈ range 56, x t • OP g d t
lemma GO_ap (g d x f) : GO g d x f = lc 56 (fun t => OP g d t f) x := by simp only [GO, lc, LinearMap.sum_apply, LinearMap.smul_apply]
lemma GO_adj (g x u w) : S (GO g 0 x w) u = S (GO g 1 x u) w := by
  simp only [GO_ap, lc_l]; /-> ⊢ ∑ j ∈ range 56, x j * (S ((OP g 0 j) w)) u = ∑ j ∈ range 56, x j * (S ((OP g 1 j) u)) w -/ exact sc fun t => by rw [OP, Op_adj, OP, EG_c g t (d := 1+1) (e := 0) rfl]
structure ONB (κ : Type) [DecidableEq κ] where
  b : Fin 2 ⊕ κ → V
  c : ∀ a, b (.inl a) = cv a
  on : ∀ i j, S (b i) (b j) = if i = j then 1 else 0
lemma bes {ι} [Fintype ι] [DecidableEq ι] (K : BF V) (sy : ∀ f g, K f g = K g f) (nn : ∀ f, 0 ≤ K f f) (b u : ι → V) (on : ∀ i j, S (b i) (b j) = if i = j then 1 else 0) (s : Space → V) (r)
    (h1 : HI (fun y => K (s y) (s y)) r) (h2 : ∀ l, HI (fun y => ev (b l) y*K (u l) (s y)) (K (u l) (u l))) : ∑ l, K (u l) (u l) ≤ r := by
  have h3 := HI.sum univ fun k => HI.sum univ fun l => (S_hi (b k) (b l)).mul (K (u l) (u k))
  --> h3 : HI (fun x => ∑ i, ∑ i_1, (K (u i_1)) (u i) * (ev (b i) x * ev (b i_1) x)) (∑ i, ∑ i_1, (K (u i_1)) (u i) * (S (b i)) (b i_1))
  have := (((HI.sum univ h2).mul 2).sub h3).le h1 fun y => by
    --> y : Space
    --> ⊢ 2 * ∑ i, ev (b i) y * (K (u i)) (s y) - ∑ i, ∑ i_1, (K (u i_1)) (u i) * (ev (b i) y * ev (b i_1) y) ≤ (K (s y)) (s y)
    refine le_of_eq_of_le ?_ (cs2 K sy nn (∑ l, ev (b l) y • u l) (s y))
    --> ⊢ … = 2 * (K (∑ l, ev (b l) y • u l)) (s y) - (K (∑ l, ev (b l) y • u l)) (∑ l, ev (b l) y • u l)
    simp only [map_sum, map_smul, LinearMap.sum_apply, LinearMap.smul_apply, smul_eq_mul]
    --> ⊢ … = 2 * ∑ i, ev (b i) y * (K (u i)) (s y) - ∑ x, ev (b x) y * ∑ x_1, ev (b x_1) y * (K (u x_1)) (u x)
    exact congrArg _ (sc fun k => by rw [mul_sum]; /-> k : ι  ⊢ ∑ i, (K (u i)) (u k) * (ev (b k) y * ev (b i) y) = ∑ i, ev (b k) y * (ev (b i) y * (K (u i)) (u k)) -/ exact sc fun l => by ring)
  --> this : 2 * ∑ i, (K (u i)) (u i) - ∑ i, ∑ i_1, (K (u i_1)) (u i) * (S (b i)) (b i_1) ≤ r
  simp only [on, mul_ite, mul_one, mul_zero, sum_ite_eq, mem_univ, if_true] at this
  --> this : 2 * ∑ i, (K (u i)) (u i) - ∑ i, (K (u i)) (u i) ≤ r
  linarith
lemma GamM_e (F : Facts) {g} (hg : g < 5) (t u) : GamM g t u = GamI g t u-∑ a ∈ range 2, Gam g (OP g 0 t (cv a)) (OP g 0 u (cv a)) := by
  have sy := Gam_sy F hg
  --> sy : ∀ (f g_1 : V), ((Gam g) f) g_1 = ((Gam g) g_1) f
  by_cases h : u ≤ t
  --> h : u ≤ t
  · simp only [GamM, Gam0, if_pos h, fun a => (GamC_eq g a t u).resolve_right (by omega)]
  --> h : ¬u ≤ t
  · simp only [GamM, Gam0, if_neg h, if_pos (show t ≤ u by omega), fun a => (GamC_eq g a u t).resolve_right (by omega)]
    --> ⊢ GamI g u t - ∑ x ∈ range 2, ((Gam g) ((OP g 0 u) (cv x))) ((OP g 0 t) (cv x)) = …
    rw [(GamI_hi g u t).eq (GamI_hi g t u) fun y => sy _ _]
    --> ⊢ GamI g t u - … = …
    exact congrArg _ (sc fun a => sy _ _)
lemma lc_hi (K : BF V) (s : ℕ → Space → V) (M : ℕ → ℕ → ℝ) (n x) (h : ∀ t u, HI (fun y => K (s t y) (s u y)) (M t u)) : HI (fun y => K (lc n (fun t => s t y) x) (lc n (fun t => s t y) x)) (qf n M x) := by
  simp only [← lc_q, qf_n]; /-> ⊢ HI (fun y => ∑ i ∈ range n, x i * ∑ j ∈ range n, x j * (K (s i y)) (s j y)) (∑ i ∈ range n, x i * ∑ j ∈ range n, x j * M i j) -/ exact HI.sum _ fun t => (HI.sum _ fun u => (h t u).mul _).mul _
lemma GO_hi (g x v w) : HI (fun y => ev w y*Gam g v (lc 56 (fun t => SL g t y) x)) (Gam g v (GO g 0 x w)) := by
  have h (t) : HI (fun y => ev w y*Gam g v (SL g t y)) (Gam g v (OP g 0 t w)) := by
    simp only [SL, OP, Nat.zero_add]; /-> ⊢ HI (fun y => ev w y * ((Gam g) v) (slc (EG g 0 t) (EG g 1 t) (EK g t) y)) (((Gam g) v) ((Op (EG g 0 t) (EG g 1 t) (EK g t)) w)) -/ exact Op_Gam g (EG g 0 t) (EG g 1 t) (EK g t) v w
  simp only [GO_ap, lc_R, mul_sum, mul_left_comm (ev w _)]; /-> ⊢ HI (fun y => ∑ x_1 ∈ range 56, x x_1 * (ev w y * ((Gam g) v) (SL g x_1 y))) (∑ j ∈ range 56, x j * ((Gam g) v) ((OP g 0 j) w)) -/ exact HI.sum _ fun t => (h t).mul (x t)
lemma GamM_le (F : Facts) {κ} [DecidableEq κ] [Fintype κ] (B : ONB κ) {g} (hg : g < 5) (nn : ∀ f, 0 ≤ Gam g f f) (x) :
    ∑ l, Gam g (GO g 0 x (B.b (.inr l))) (GO g 0 x (B.b (.inr l))) ≤ qf 56 (fun t u => GamM g t u) x := by
  simp only [GamM_e F hg, qf_sub, qf_sum, lc_q, ← GO_ap]
  --> ⊢ … ≤ qf 56 (fun i j => GamI g i j) x - ∑ x_1 ∈ range 2, ((Gam g) ((GO g 0 x) (cv x_1))) ((GO g 0 x) (cv x_1))
  have := bes (Gam g) (Gam_sy F hg) nn B.b (fun l => GO g 0 x (B.b l)) B.on (fun y => lc 56 (fun t => SL g t y) x) _ (lc_hi (Gam g) (SL g) (fun t u => GamI g t u) 56 x (GamI_hi g)) fun l => GO_hi g x _ _
  --> this : ∑ l, ((Gam g) ((GO g 0 x) (B.b l))) ((GO g 0 x) (B.b l)) ≤ qf 56 (fun t u => GamI g t u) x
  simp only [Fintype.sum_sum_type, B.c] at this
  --> this : ∑ x_1, ((Gam g) ((GO g 0 x) (cv ↑x_1))) ((GO g 0 x) (cv ↑x_1)) + ∑ a₂, ((Gam g) ((GO g 0 x) (B.b (Sum.inr a₂)))) ((GO g 0 x) (B.b (Sum.inr a₂))) ≤ qf 56 (fun t u => GamI g t u) x
  rw [sum_range]; /-> ⊢ … ≤ qf 56 (fun i j => GamI g i j) x - ∑ i, ((Gam g) ((GO g 0 x) (cv ↑i))) ((GO g 0 x) (cv ↑i)) -/ linarith
end

end Q end
-- Two
set_option maxRecDepth 10000 set_option maxHeartbeats 800000 noncomputable section namespace Q open MeasureTheory Real Finset Filter Topology
lemma r12_ae : ∀ᵐ p : Space × Space, 0 < r12 p := by
  refine (Measure.ae_prod_iff_ae_ae (measurableSet_lt measurable_const (by unfold r12 Ga.q; fun_prop))).2 (.of_forall fun x => (q_ae (O0.at x)).mono fun y h => ?_)
  --> x y : Space;  h : 0 < (O0.at x).q y  ⊢ 0 < r12 (x, y)
  rw [← r12_swap]; rw [at_q] at h; /-> h : 0 < O0.q (y - x)  ⊢ 0 < r12 (x, y).swap -/ exact sqrt_pos.2 h
lemma HI.pr {f g : Space → ℝ} {u v} (h : HI f u) (k : HI g v) : HI (fun p : Space × Space => f p.1*g p.2) (u*v) :=
  ⟨h.1.mul_prod k.1, by rw [← h.2, ← k.2]; exact integral_prod_mul f g⟩
lemma s112 {M} [AddCommMonoid M] (f : ℕ → ℕ → ℕ → M) : ∑ u ∈ range 112, f u (u/56) (u%56) = ∑ t ∈ range 56, f (56*0+t) 0 t+∑ t ∈ range 56, f (56*1+t) 1 t := by
  rw [sum_range_add _ 56 56]
  --> ⊢ ∑ x ∈ range 56, f x (x / 56) (x % 56) + ∑ x ∈ range 56, f (56 + x) ((56 + x) / 56) ((56 + x) % 56) = …
  refine congrArg₂ _ ?_ ?_ <;> refine sum_congr rfl fun t h => ?_ <;> rw [mem_range] at h <;> congr 1 <;> omega
section
open Numerics
variable {κ : Type} [DecidableEq κ] [Fintype κ] (B : ONB κ)
abbrev Mt (κ : Type) := Fin 2 ⊕ κ → Fin 2 ⊕ κ → ℝ
def ONB.v (c : Fin 2 ⊕ κ → ℝ) : V := ∑ k, c k • B.b k
lemma ONB.r (K : BF V) (f c) : K f (B.v c) = ∑ k, c k*K f (B.b k) := by simp only [ONB.v, map_sum, map_smul, smul_eq_mul]
lemma ONB.co (k c) : S (B.b k) (B.v c) = c k := by simp only [B.r, B.on, mul_ite, mul_one, mul_zero, sum_ite_eq, mem_univ, if_true]
lemma ONB.neg (c : _ → ℝ) : B.v (fun k => -c k) = -B.v c := by simp only [ONB.v, neg_smul, sum_neg_distrib]
def Coul (M : Mt κ) := ∑ l, ∑ k, ∑ l', ∑ k', M k l*M k' l'*Co (mu (B.b k) (B.b k')) (mu (B.b l) (B.b l'))
def pf (M : Mt κ) (p : Space × Space) := ∑ l, ∑ k, M k l*(ev (B.b k) p.1*ev (B.b l) p.2)
lemma pf_sw (M : Mt κ) (p) : pf B (fun k l => M l k) (Prod.swap p) = pf B M p := by
  rw [pf, sum_comm]; /-> ⊢ ∑ y, ∑ x, M x y * (ev (B.b y) p.swap.1 * ev (B.b x) p.swap.2) = pf B M p -/ exact sc fun k => sc fun l => by simp [mul_comm]
lemma Coul_hi (M) : HI (fun p => (r12 p)⁻¹*(pf B M p*pf B M p)) (Coul B M) := by
  refine (HI.sum _ fun l => HI.sum _ fun k => HI.sum _ fun l' => HI.sum _ fun k' => (Co_hi _ _).mul _).cg (fun p => ?_) rfl
  --> p : Space × Space
  --> ⊢ ∑ i, ∑ i_1, ∑ i_2, ∑ i_3, M i_1 i * M i_3 i_2 * ((r12 p)⁻¹ * (ev ((mu (B.b i_1)) (B.b i_3)) p.1 * ev ((mu (B.b i)) (B.b i_2)) p.2)) = (r12 p)⁻¹ * (pf B M p * pf B M p)
  simp only [pf, sum_mul]; simp only [mul_sum, ev_mu]
  --> ⊢ ∑ x, ∑ x_1, ∑ x_2, ∑ x_3, M x_1 x * M x_3 x_2 * ((r12 p)⁻¹ * (ev (B.b x_1) p.1 * ev (B.b x_3) p.1 * (ev (B.b x) p.2 * ev (B.b x_2) p.2))) = ∑ x, ∑ x_1, ∑ x_2, ∑ i, (r12 p)⁻¹ * (M x_1 x * (ev (B.b x_1) p.1 * ev (B.b x) p.2) * (M i x_2 * (ev (B.b i) p.1 * ev (B.b x_2) p.2)))
  exact sc fun _ => sc fun _ => sc fun _ => sc fun _ => by ring
lemma Coul_tr (M : Mt κ) : Coul B (fun k l => -M l k) = Coul B M :=
  (Coul_hi ..).swap.eq (Coul_hi ..) fun p => by
    --> ⊢ (r12 p.swap)⁻¹ * (pf B (fun k l => -M l k) p.swap * pf B (fun k l => -M l k) p.swap) = (r12 p)⁻¹ * (pf B M p * pf B M p)
    rw [r12_swap, pf_sw B fun k l => -M k l]; /-> ⊢ (r12 p)⁻¹ * (pf B (fun k l => -M k l) p * pf B (fun k l => -M k l) p) = (r12 p)⁻¹ * (pf B M p * pf B M p) -/ simp only [pf, neg_mul, sum_neg_distrib, mul_neg, neg_neg]
lemma pf_hi (M : Mt κ) {Y : Space × Space → ℝ} {A : V → V} (h : ∀ u w, HI (fun p => Y p*(ev u p.1*ev w p.2)) (S u (A w))) :
    HI (fun p => Y p*pf B M p) (∑ l, S (A (B.b l)) (B.v fun k => M k l)) := by
  simp only [B.r, S_sy (A _), pf, mul_sum, mul_left_comm (Y _) (M _ _)]
  --> ⊢ HI (fun p => ∑ x, ∑ x_1, M x_1 x * (Y p * (ev (B.b x_1) p.1 * ev (B.b x) p.2))) (∑ x, ∑ x_1, M x_1 x * (S (B.b x_1)) (A (B.b x)))
  exact HI.sum _ fun l => HI.sum _ fun k => (h ..).mul _
def Fq (M : Mt κ) (q : ℕ) : V := if q/2%2 = 0 then B.v fun k => M k (.inl (Fin.ofNat 2 q)) else B.v fun k => M (.inl (Fin.ofNat 2 q)) k
def xM (M : Mt κ) (i : ℕ) := xx (Fq B M (i/130)) (i%130)
lemma Bf_hi (M i) : HI (fun p => Bf i p*pf B M p) (xM B M i) := by
  have (M : Mt κ) (i) (a : Fin 2) : HI (fun p => Bf0 i a p*pf B M p) (xx (B.v fun k => M k (.inl a)) i) := by
    refine (pf_hi B M (Y := Bf0 i a) (A := fun w => S (cv a) w • pp i) fun u w => ((S_hi u (pp i)).pr (S_hi (cv a) w)).cg (fun p => by rw [Bf0_eq]; ring) (by simp [mul_comm])).cg (fun _ => rfl) ?_
    --> ⊢ ∑ l, (S ((S (cv ↑a)) (B.b l) • pp i)) (B.v fun k => M k l) = xx (B.v fun k => M k (Sum.inl a)) i
    simp only [map_smul, LinearMap.smul_apply, smul_eq_mul]
    --> ⊢ ∑ x, (S (cv ↑a)) (B.b x) * (S (pp i)) (B.v fun k => M k x) = xx (B.v fun k => M k (Sum.inl a)) i
    simp only [← B.c, B.on, ite_mul, one_mul, zero_mul, sum_ite_eq, mem_univ, if_true, xx]
  simp only [Bf, xM, Fq, sw, show i/130/2 = i/260 by omega]; split_ifs
  --> h✝ : i / 260 % 2 = 0
  --> ⊢ HI (fun p => Bf0 (i % 130) (i / 130 % 2) p * pf B M p) (xx (B.v fun k => M k (Sum.inl (Fin.ofNat 2 (i / 130)))) (i % 130))
  · exact this M _ (Fin.ofNat 2 _)
  --> h✝ : ¬i / 260 % 2 = 0
  --> ⊢ HI (fun p => Bf0 (i % 130) (i / 130 % 2) p.swap * pf B M p) (xx (B.v fun k => M (Sum.inl (Fin.ofNat 2 (i / 130))) k) (i % 130))
  · exact (this (fun k l => M l k) _ (Fin.ofNat 2 _)).swap.cg (fun p => by rw [pf_sw]; rfl) rfl
def pG (g : ℕ) (c : ℕ → ℝ) (M : Mt κ) := ∑ l, S (GO g 0 c (B.b l)) (B.v fun k => M k l)
lemma pG_hi (g c M) : HI (fun p => (∑ t ∈ range 56, c t*Yf g 0 t p)*pf B M p) (pG B g c M) := by
  refine pf_hi B M fun u w => ?_
  --> u w : V
  --> ⊢ HI (fun p => (∑ t ∈ range 56, c t * Yf g 0 t p) * (ev u p.1 * ev w p.2)) ((S u) ((GO g 0 c) w))
  simp only [GO_ap, lc_R, sum_mul, mul_assoc]
  --> ⊢ HI (fun p => ∑ x ∈ range 56, c x * (Yf g 0 x p * (ev u p.1 * ev w p.2))) (∑ j ∈ range 56, c j * (S u) ((OP g 0 j) w))
  exact HI.sum _ fun t => (Op_S ..).1.mul _
lemma Coul_ge (g M) (c : ℕ → ℝ) : qf 520 (fun i j => Ki i j) (fun k => xM B M k-∑ u ∈ range 112, RL g k u*c u) ≤
    Coul B M+qf 112 (fun u v => RG g u v) c-2*(pG B g (fun t => c (56*0+t)) M+pG B g (fun t => c (56*1+t)) fun k l => M l k) := by
  qs [Ki]
  --> ⊢ ((2 * qf 520 (fun i j => bi i j) …) - qf 520 (fun k l => RB k l) fun k => lf 520 (fun j => bi k j) fun k => xM B M k - ∑ u ∈ range 112, RL g k u * c u) ≤ …
  refine baz _ fun m => ?_
  --> m : ℕ → ℝ  ⊢ (2 * lf 520 m …) - qf 520 (fun k l => RB k l) m ≤ …
  let y := fun p => ∑ u ∈ range 112, c u*Yf g (u/56) (u%56) p
  let b := fun p => ∑ i ∈ range 520, m i*Bf i p
  have h1 := HI.sl (range 520) m fun i => HI.sr (range 520) m fun j => RB_hi i j
  --> h1 : HI (fun x => r12 x * ((∑ i ∈ range 520, m i * Bf i x) * ∑ i ∈ range 520, m i * Bf i x)) (∑ i ∈ range 520, m i * ∑ i_1 ∈ range 520, m i_1 * RB i i_1)
  have h2 := HI.sl (range 520) m fun i => HI.sr (range 112) c fun j => RL_hi g i j
  --> h2 : HI (fun x => r12 x * ((∑ i ∈ range 520, m i * Bf i x) * ∑ i ∈ range 112, c i * Yf g (i / 56) (i % 56) x)) (∑ i ∈ range 520, m i * ∑ i_1 ∈ range 112, c i_1 * RL g i i_1)
  have h3 := HI.sl (range 112) c fun i => HI.sr (range 112) c fun j => RG_hi g i j
  --> h3 : HI (fun x => r12 x * ((∑ i ∈ range 112, c i * Yf g (i / 56) (i % 56) x) * ∑ i ∈ range 112, c i * Yf g (i / 56) (i % 56) x)) (∑ i ∈ range 112, c i * ∑ i_1 ∈ range 112, c i_1 * RG g i i_1)
  have h4 : HI (fun p => b p*pf B M p) _ := (HI.sum (range 520) fun i => (Bf_hi B M i).mul (m i)).cg (fun p => by simp only [b, sum_mul, mul_assoc]) rfl
  --> h4 : HI (fun p => b p * pf B M p) (∑ i ∈ range 520, m i * xM B M i)
  have h5 : HI (fun p => y p*pf B M p) _ := ((pG_hi B g (fun t => c (56*0+t)) M).add (pG_hi B g (fun t => c (56*1+t)) fun k l => M l k).swap).cg (fun p => by
    --> p : Space × Space
    --> ⊢ (∑ t ∈ range 56, c (56 * 0 + t) * Yf g 0 t p) * pf B M p + (∑ t ∈ range 56, c (56 * 1 + t) * Yf g 0 t p.swap) * pf B (fun k l => M l k) p.swap = y p * pf B M p
    rw [pf_sw, ← add_mul]; simp only [y]; rw [s112 fun u d t => c u*Yf g d t p]; simp only [← Yf_sw g 1]; rfl) rfl
  --> h5 : HI (fun p => y p * pf B M p) (pG B g (fun t => c (56 * 0 + t)) M + pG B g (fun t => c (56 * 1 + t)) fun k l => M l k)
  have := (((h4.add h5).mul 2).sub ((h1.add (h2.mul 2)).add h3)).lea (Coul_hi B M) (r12_ae.mono fun p h => by
    --> p : Space × Space;  h : 0 < r12 p
    --> ⊢ 2 * (b p * pf B M p + y p * pf B M p) - (r12 p * ((∑ i ∈ range 520, m i * Bf i p) * ∑ i ∈ range 520, m i * Bf i p) + 2 * (r12 p * ((∑ i ∈ range 520, m i * Bf i p) * ∑ i ∈ range 112, c i * Yf g (i / 56) (i % 56) p)) + r12 p * ((∑ i ∈ range 112, c i * Yf g (i / 56) (i % 56) p) * ∑ i ∈ range 112, c i * Yf g (i / 56) (i % 56) p)) ≤ (r12 p)⁻¹ * (pf B M p * pf B M p)
    have := amg h (b p+y p) (pf B M p); simp only [b, y] at this ⊢; linarith)
  --> this : 2 * (∑ i ∈ range 520, m i * xM B M i + (pG B g (fun t => c (56 * 0 + t)) M + pG B g (fun t => c (56 * 1 + t)) fun k l => M l k)) - (∑ i ∈ range 520, m i * ∑ i_1 ∈ range 520, m i_1 * RB i i_1 + 2 * ∑ i ∈ range 520, m i * ∑ i_1 ∈ range 112, c i_1 * RL g i i_1 + ∑ i ∈ range 112, c i * ∑ i_1 ∈ range 112, c i_1 * RG g i i_1) ≤ Coul B M
  simp only [qf_n, lf, mul_sub, sum_sub_distrib, mul_comm (RL ..)]; /-> ⊢ 2 * ∑ x ∈ range 520, m x * xM B M x - 2 * ∑ x ∈ range 520, m x * ∑ x_1 ∈ range 112, c x_1 * RL g x x_1 - ∑ i ∈ range 520, m i * ∑ j ∈ range 520, m j * RB i j ≤ Coul B M + ∑ i ∈ range 112, c i * ∑ j ∈ range 112, c j * RG g i j - … -/ linarith
lemma pG_eq (g c) (M : Mt κ) : pG B g c M = ∑ l, S (GO g 0 c (B.b (.inr l))) (Qp (B.v fun k => M k (.inr l)))+
    ∑ a : Fin 2, (S (GO g 0 c (cv a)) (B.v fun k => M k (.inl a))+S (GO g 1 c (cv a)) (B.v fun k => M (.inl a) k)-
      ∑ b : Fin 2, S (cv b) (GO g 1 c (cv a))*S (cv b) (B.v fun k => M (.inl a) k)) := by
  have e (a : Fin 2) (c) : S (cv a) (B.v c) = c (.inl a) := by rw [← B.c, B.co]
  simp only [Qp_eq, map_sub, lc_R, sum_range, e, pG, Fintype.sum_sum_type, B.r S (GO g 1 c _), B.c, GO_adj g c (cv _), S_sy (cv _) (GO g 1 c _)]
  simp only [Fin.sum_univ_two, sum_sub_distrib, sum_add_distrib]; ring
def Wq (w : ℕ) (f : V) := qf 130 (Ww w) (xx f)-eta (w/2)*S f f
lemma Wq_0 (w) : Wq w 0 = 0 := by simp [Wq, qf, xx]
lemma Wq_n (w f) : Wq w (-f) = Wq w f := by simp [Wq, qf, xx]
def gM (s : ℕ) (M : Mt κ) (u : ℕ) := lf 520 (fun j => gm s u j) (xM B M)
lemma xM_dl (M) {q k} (h : q < 4) (l : k < 130) : lf 520 (fun j => dl (130*q+k) j) (xM B M) = S (pp k) (Fq B M q) := by
  rw [lf_d (by omega), xM, show (130*q+k)/130 = q by omega, show (130*q+k)%130 = k by omega, xx]
lemma xC_eq (M) {q} (h : q < 4) (b) : lf 520 (fun j => xC q b j) (xM B M) = S (cv b) (Fq B M q) := by
  qs [xC]; rw [cv, lc_l]; /-> ⊢ ∑ x ∈ range 26, Cc b x * lf 520 (fun j => dl (130 * q + x) j) (xM B M) = ∑ j ∈ range 26, Cc b j * (S (pp j)) (Fq B M q) -/ exact scr fun l k => by rw [xM_dl B M h (by omega)]
lemma Si_le (f) : qf 130 (fun i j => Si i j) (xx f) ≤ S f f := by
  qs [Si]; refine baz _ fun m => ?_
  --> m : ℕ → ℝ  ⊢ 2 * lf 130 m (xx f) - qf 130 (fun k l => Sm k l) m ≤ (S f) f
  simp only [Sm_eq, lc_q]
  --> ⊢ 2 * lf 130 m (xx f) - (S (lc 130 pp m)) (lc 130 pp m) ≤ (S f) f
  have := cs2 S S_sy S_nn (lc 130 pp m) f
  --> this : 2 * (S (lc 130 pp m)) f - (S (lc 130 pp m)) (lc 130 pp m) ≤ (S f) f
  rwa [lc_l] at this
lemma Slot_le (s M) (he : 0 < eta (s/2)) (q) (h : q < 4) : qf 520 (fun i j => Slot s q i j) (xM B M) ≤
    2*(S (GO (sg s) ((q/2+0)%2) (fun t => gM B s M (56*0+t)) (cv (q%2))) (Fq B M q)+S (GO (sg s) ((q/2+1)%2) (fun t => gM B s M (56*1+t)) (cv (q%2))) (Fq B M q))
    -2*∑ b ∈ range 2, S (cv b) (GO (sg s) 1 (fun t => gM B s M (56*(1-q/2)+t)) (cv (q%2)))*S (cv b) (Fq B M q)-Wq (s/2*2+q%2) (Fq B M q) := by
  set H := lc 112 (fun u => OP (sg s) ((q/2+u/56)%2) (u%56) (cv (q%2))) (gM B s M) with hH
  have e1 : qf 130 (fun i j => Si i j) (fun k => lf 520 (fun j => rH s q k j) (xM B M)) = qf 130 (fun i j => Si i j) (xx (eta (s/2) • Fq B M q+H)) := qf_x fun k l => by
    --> k : ℕ;  l : k < 130  ⊢ lf 520 (fun j => rH s q k j) (xM B M) = xx (eta (s / 2) • Fq B M q + H) k
    qs [rH]; simp only [xM_dl B M h l, xx, map_add, map_smul, hH, lc_R, HP_eq]
    --> ⊢ eta (s / 2) * (S (pp k)) (Fq B M q) + ∑ x ∈ range 112, (S (pp k)) ((OP (sg s) ((q / 2 + x / 56) % 2) (x % 56)) (cv (q % 2))) * lf 520 (fun j => gm s x j) (xM B M) = eta (s / 2) • (S (pp k)) (Fq B M q) + ∑ j ∈ range 112, gM B s M j * (S (pp k)) ((OP (sg s) ((q / 2 + j / 56) % 2) (j % 56)) (cv (q % 2)))
    exact congrArg _ (sc fun u => mul_comm ..)
  have e2 (b) : lf 520 (fun j => rQ s q b j) (xM B M) = S (cv b) (GO (sg s) 1 (fun t => gM B s M (56*(1-q/2)+t)) (cv (q%2))) := by
    qs [rQ]; simp only [HC_eq, GO_ap, lc_R]; /-> ⊢ ∑ x ∈ range 56, (S (cv b)) ((OP (sg s) 1 x) (cv (q % 2))) * lf 520 (fun j => gm s (56 * (1 - q / 2) + x) j) (xM B M) = ∑ j ∈ range 56, gM B s M (56 * (1 - q / 2) + j) * (S (cv b)) ((OP (sg s) 1 j) (cv (q % 2))) -/ exact sc fun u => mul_comm ..
  have e3 (W) : qf 130 W (fun k => lf 520 (fun j => dl (130*q+k) j) (xM B M)) = qf 130 W (xx (Fq B M q)) := qf_x fun k l => xM_dl B M h l
  have e4 : GO (sg s) ((q/2+0)%2) (fun t => gM B s M (56*0+t)) (cv (q%2))+GO (sg s) ((q/2+1)%2) (fun t => gM B s M (56*1+t)) (cv (q%2)) = H := by
    simp only [GO_ap]; /-> ⊢ ((lc 56 (fun t => (OP (sg s) ((q / 2 + 0) % 2) t) (cv (q % 2))) fun t => gM B s M (56 * 0 + t)) + lc 56 (fun t => (OP (sg s) ((q / 2 + 1) % 2) t) (cv (q % 2))) fun t => gM B s M (56 * 1 + t)) = H -/ exact (s112 fun u d t => gM B s M u • OP (sg s) ((q/2+d)%2) t (cv (q%2))).symm
  rw [← LinearMap.add_apply, ← map_add, e4]
  --> ⊢ … ≤ 2 * (S H) (Fq B M q) - … - Wq (s / 2 * 2 + q % 2) (Fq B M q)
  qs [Slot]
  simp only [e1, e2, e3, xC_eq B M h, HH_eq, lc_q, Wq, show (s/2*2+q%2)/2 = s/2 by omega]
  have : (qf 130 (fun i j => Si i j) (xx (eta (s/2) • Fq B M q+H))-S H H)/eta (s/2) ≤ 2*S H (Fq B M q)+eta (s/2)*S (Fq B M q) (Fq B M q) := by
    have := Si_le (eta (s/2) • Fq B M q+H)
    --> this : qf 130 (fun i j => Si i j) (xx (eta (s / 2) • Fq B M q + H)) ≤ (S (eta (s / 2) • Fq B M q + H)) (eta (s / 2) • Fq B M q + H)
    simp only [map_add, map_smul, LinearMap.add_apply, LinearMap.smul_apply, smul_eq_mul, S_sy (Fq B M q) H] at this
    --> this : … ≤ eta (s / 2) * (eta (s / 2) * (S (Fq B M q)) (Fq B M q) + (S H) (Fq B M q)) + (eta (s / 2) * (S H) (Fq B M q) + (S H) H)
    rw [div_le_iff₀ he]; /-> ⊢ … - (S H) H ≤ (2 * (S H) (Fq B M q) + …) * eta (s / 2) -/ linarith
  change (_-S H H)/_-_-qf 130 (Ww _) _ ≤ _
  linarith
def Half (s : ℕ) (g : κ → V) (M : Mt κ) := ∑ a : Fin 2, Wq (s/2*2+a) (B.v fun k => M k (.inl a))+∑ l, (2*S (g l) (Qp (B.v fun k => M k (.inr l)))+Gam (sg s) (g l) (g l))
def gG (s e : ℕ) (M : Mt κ) (l : κ) := GO (sg s) 0 (fun t => gM B s M (56*e+t)) (B.b (.inr l))
lemma Pen_eq (s) (M : Mt κ) (an : s/2 = 1 → ∀ k l, M l k = -M k l) : pnl s*qf 520 (fun i j => Pen i j) (xM B M) = 0 := by
  unfold pnl; split_ifs with h
  swap; /-> h : ¬s / 2 = 1  ⊢ 0.0 * qf 520 (fun i j => Pen i j) (xM B M) = 0 -/ rw [z0, zero_mul]
  --> h : s / 2 = 1  ⊢ 10000000.0 * qf 520 (fun i j => Pen i j) (xM B M) = 0
  refine mul_eq_zero_of_right _ ?_
  --> ⊢ qf 520 (fun i j => Pen i j) (xM B M) = 0
  have e (k) (l : k < 260) : lf 520 (fun j => rA k j) (xM B M) = 0 := by
    qs [rA]; rw [lf_d (by omega), lf_d (by omega), xM, xM, Fq, Fq, if_pos (by omega), if_neg (by omega),
      show (260+k)%130 = k%130 by omega, show Fin.ofNat 2 ((260+k)/130) = Fin.ofNat 2 (k/130) from Fin.ext (by simp only [Fin.val_ofNat]; /-> ⊢ (260 + k) / 130 % 2 = k / 130 % 2 -/ omega),
      funext fun m => an h m (.inl (Fin.ofNat 2 (k/130))), B.neg]
    --> ⊢ xx (B.v fun k_1 => M k_1 (Sum.inl (Fin.ofNat 2 (k / 130)))) (k % 130) + xx (-B.v fun m => M m (Sum.inl (Fin.ofNat 2 (k / 130)))) (k % 130) = 0
    simp only [xx, map_neg, add_neg_cancel]
  qs [Pen]
  --> ⊢ ∑ x ∈ range 260, lf 520 (fun i => rA x i) (xM B M) * lf 520 (fun i => rA x i) (xM B M) = 0
  exact sum_eq_zero fun k l => by rw [e k (mem_range.1 l), zero_mul]
lemma twob0 (F : Facts) (nn : ∀ g < 5, ∀ f, 0 ≤ Gam g f f) {s} (hs : s < 7) (M) (z : ∀ q < 4, ¬Act s q → Fq B M q = 0) (an : s/2 = 1 → ∀ k l, M l k = -M k l) :
    Half B s (gG B s 0 M) M+Half B s (gG B s 1 M) (fun k l => M l k) ≤ Coul B M := by
  obtain ⟨he, p⟩ := f_sys F s hs
  --> he : 0 < eta (s / 2)
  --> p : psd 520 fun i j => act s (i / 130) * Sys s i j * act s (j / 130) + dl i j * (1 - act s (i / 130))
  have hg : sg s < 5 := by unfold sg; /-> ⊢ (if s < 4 then s % 2 else 2 + s % 2) < 5 -/ split_ifs <;> omega
  have ac (q) (h : q < 4) : act s q = 1 ∨ act s q = 0 ∧ Fq B M q = 0 := by
    unfold act; split_ifs with k
    --> k : s = 6 ∨ q % 2 = s % 2 ∧ (2 ≤ s ∨ 2 ≤ q)  ⊢ 1.0 = 1 ∨ 1.0 = 0 ∧ Fq B M q = 0
    exacts [.inl z1, .inr ⟨z0, z q h k⟩]
  have p : 0 ≤ qf 520 (fun i j => Sys s i j) (xM B M) := (psq p (xM B M)).trans_eq <| scr fun i a => scr fun j b => by
    --> i : ℕ;  a : i < 520;  j : ℕ;  b : j < 520
    --> ⊢ xM B M i * (fun i j => act s (i / 130) * Sys s i j * act s (j / 130) + dl i j * (1 - act s (i / 130))) i j * xM B M j = xM B M i * (fun i j => Sys s i j) i j * xM B M j
    rcases ac (i/130) (by omega) with h | h <;> rcases ac (j/130) (by omega) with k | k <;> simp [xM, xx, h, k]
  have e : qf 520 (fun i j => Ki i j) (fun k => lf 520 (fun j => rB s k j) (xM B M)) = qf 520 (fun i j => Ki i j) (fun k => xM B M k-∑ u ∈ range 112, RL (sg s) k u*gM B s M u) := qf_x fun k l => by
    --> k : ℕ;  l : k < 520
    --> ⊢ lf 520 (fun j => rB s k j) (xM B M) = xM B M k - ∑ u ∈ range 112, RL (sg s) k u * gM B s M u
    qs [rB]; rw [lf_d l]; /-> ⊢ xM B M k - ∑ x ∈ range 112, RL (sg s) k x * lf 520 (fun j => gm s x j) (xM B M) = … -/ rfl
  qs [Sys, GamQ] at p
  --> p : 0 ≤ (((qf 520 (fun k l => Ki k l) fun k => lf 520 (fun j => rB s k j) (xM B M)) - qf 112 (fun k l => RG (sg s) k l) fun k => lf 520 (fun j => gm s k j) (xM B M)) + ∑ x ∈ range 4, act s x * qf 520 (fun i j => Slot s x i j) (xM B M) - ∑ x ∈ range 2, qf 56 (fun k l => GamM (sg s) k l) fun k => lf 520 (fun j => gm s (56 * x + k) j) (xM B M)) + pnl s * qf 520 (fun i j => Pen i j) (xM B M)
  rw [Pen_eq B s M an, add_zero] at p
  --> p : 0 ≤ ((qf 520 (fun k l => Ki k l) fun k => lf 520 (fun j => rB s k j) (xM B M)) - qf 112 (fun k l => RG (sg s) k l) fun k => lf 520 (fun j => gm s k j) (xM B M)) + ∑ x ∈ range 4, act s x * qf 520 (fun i j => Slot s x i j) (xM B M) - ∑ x ∈ range 2, qf 56 (fun k l => GamM (sg s) k l) fun k => lf 520 (fun j => gm s (56 * x + k) j) (xM B M)
  simp only [e, ← gM.eq_1] at p
  --> p : 0 ≤ ((qf 520 (fun k l => Ki k l) fun k => xM B M k - ∑ u ∈ range 112, RL (sg s) k u * gM B s M u) - qf 112 (fun k l => RG (sg s) k l) fun k => gM B s M k) + … - ∑ x ∈ range 2, qf 56 (fun k l => GamM (sg s) k l) fun k => gM B s M (56 * x + k)
  have c := Coul_ge B (sg s) M (gM B s M)
  --> c : (qf 520 (fun i j => Ki i j) fun k => xM B M k - ∑ u ∈ range 112, RL (sg s) k u * gM B s M u) ≤ Coul B M + qf 112 (fun u v => RG (sg s) u v) (gM B s M) - 2 * (pG B (sg s) (fun t => gM B s M (56 * 0 + t)) M + pG B (sg s) (fun t => gM B s M (56 * 1 + t)) fun k l => M l k)
  have sl (q) (h : q < 4) {X : ℝ} (k : qf 520 (fun i j => Slot s q i j) (xM B M) ≤ X) (l : Fq B M q = 0 → X = 0) : act s q*qf 520 (fun i j => Slot s q i j) (xM B M) ≤ X := by
    rcases ac q h with a | a
    --> a : act s q = 1
    · rwa [a, one_mul]
    --> a : act s q = 0 ∧ Fq B M q = 0
    · rw [a.1, l a.2, zero_mul]
  have sl := fun q h => sl q h (Slot_le B s M he q h) fun a => by simp [a, Wq_0]
  --> sl : ∀ q < 4, … ≤ 2 * ((S ((GO (sg s) ((q / 2 + 0) % 2) fun t => gM B s M (56 * 0 + t)) (cv (q % 2)))) (Fq B M q) + (S ((GO (sg s) ((q / 2 + 1) % 2) fun t => gM B s M (56 * 1 + t)) (cv (q % 2)))) (Fq B M q)) - 2 * ∑ b ∈ range 2, (S (cv b)) ((GO (sg s) 1 fun t => gM B s M (56 * (1 - q / 2) + t)) (cv (q % 2))) * (S (cv b)) (Fq B M q) - Wq (s / 2 * 2 + q % 2) (Fq B M q)
  have s0 := sl 0 (by omega); have s1 := sl 1 (by omega); have s2 := sl 2 (by omega); have s3 := sl 3 (by omega)
  --> s0 : act s 0 * qf 520 (fun i j => Slot s 0 i j) (xM B M) ≤ 2 * ((S ((GO (sg s) ((0 / 2 + 0) % 2) fun t => gM B s M (56 * 0 + t)) (cv (0 % 2)))) (Fq B M 0) + (S ((GO (sg s) ((0 / 2 + 1) % 2) fun t => gM B s M (56 * 1 + t)) (cv (0 % 2)))) (Fq B M 0)) - 2 * ∑ b ∈ range 2, (S (cv b)) ((GO (sg s) 1 fun t => gM B s M (56 * (1 - 0 / 2) + t)) (cv (0 % 2))) * (S (cv b)) (Fq B M 0) - Wq (s / 2 * 2 + 0 % 2) (Fq B M 0)
  --> s1 : act s 1 * qf 520 (fun i j => Slot s 1 i j) (xM B M) ≤ 2 * ((S ((GO (sg s) ((1 / 2 + 0) % 2) fun t => gM B s M (56 * 0 + t)) (cv (1 % 2)))) (Fq B M 1) + (S ((GO (sg s) ((1 / 2 + 1) % 2) fun t => gM B s M (56 * 1 + t)) (cv (1 % 2)))) (Fq B M 1)) - 2 * ∑ b ∈ range 2, (S (cv b)) ((GO (sg s) 1 fun t => gM B s M (56 * (1 - 1 / 2) + t)) (cv (1 % 2))) * (S (cv b)) (Fq B M 1) - Wq (s / 2 * 2 + 1 % 2) (Fq B M 1)
  --> s2 : act s 2 * qf 520 (fun i j => Slot s 2 i j) (xM B M) ≤ 2 * ((S ((GO (sg s) ((2 / 2 + 0) % 2) fun t => gM B s M (56 * 0 + t)) (cv (2 % 2)))) (Fq B M 2) + (S ((GO (sg s) ((2 / 2 + 1) % 2) fun t => gM B s M (56 * 1 + t)) (cv (2 % 2)))) (Fq B M 2)) - 2 * ∑ b ∈ range 2, (S (cv b)) ((GO (sg s) 1 fun t => gM B s M (56 * (1 - 2 / 2) + t)) (cv (2 % 2))) * (S (cv b)) (Fq B M 2) - Wq (s / 2 * 2 + 2 % 2) (Fq B M 2)
  --> s3 : act s 3 * qf 520 (fun i j => Slot s 3 i j) (xM B M) ≤ 2 * ((S ((GO (sg s) ((3 / 2 + 0) % 2) fun t => gM B s M (56 * 0 + t)) (cv (3 % 2)))) (Fq B M 3) + (S ((GO (sg s) ((3 / 2 + 1) % 2) fun t => gM B s M (56 * 1 + t)) (cv (3 % 2)))) (Fq B M 3)) - 2 * ∑ b ∈ range 2, (S (cv b)) ((GO (sg s) 1 fun t => gM B s M (56 * (1 - 3 / 2) + t)) (cv (3 % 2))) * (S (cv b)) (Fq B M 3) - Wq (s / 2 * 2 + 3 % 2) (Fq B M 3)
  have g0 := GamM_le F B hg (nn _ hg) fun t => gM B s M (56*0+t)
  --> g0 : ∑ l, ((Gam (sg s)) ((GO (sg s) 0 fun t => gM B s M (56 * 0 + t)) (B.b (Sum.inr l)))) ((GO (sg s) 0 fun t => gM B s M (56 * 0 + t)) (B.b (Sum.inr l))) ≤ qf 56 (fun t u => GamM (sg s) t u) fun t => gM B s M (56 * 0 + t)
  have g1 := GamM_le F B hg (nn _ hg) fun t => gM B s M (56*1+t)
  --> g1 : ∑ l, ((Gam (sg s)) ((GO (sg s) 0 fun t => gM B s M (56 * 1 + t)) (B.b (Sum.inr l)))) ((GO (sg s) 0 fun t => gM B s M (56 * 1 + t)) (B.b (Sum.inr l))) ≤ qf 56 (fun t u => GamM (sg s) t u) fun t => gM B s M (56 * 1 + t)
  simp only [Half, gG, pG_eq, Fin.sum_univ_two, sum_add_distrib, ← mul_sum, Fin.val_zero, Fin.val_one] at c ⊢
  have r2 (f : ℕ → ℝ) : ∑ i ∈ range 2, f i = f 0+f 1 := by simp [sum_range_succ]
  have r4 (f : ℕ → ℝ) : ∑ i ∈ range 4, f i = f 0+f 1+f 2+f 3 := by simp [sum_range_succ]
  simp only [r2, r4] at p
  --> p : 0 ≤ … + (act s 0 * qf 520 (fun i j => Slot s 0 i j) (xM B M) + act s 1 * qf 520 (fun i j => Slot s 1 i j) (xM B M) + act s 2 * qf 520 (fun i j => Slot s 2 i j) (xM B M) + act s 3 * qf 520 (fun i j => Slot s 3 i j) (xM B M)) - ((qf 56 (fun k l => GamM (sg s) k l) fun k => gM B s M (56 * 0 + k)) + qf 56 (fun k l => GamM (sg s) k l) fun k => gM B s M (56 * 1 + k))
  --> ⊢ (long)
  simp only [sum_range_succ, sum_range_zero, Nat.reduceDiv, Nat.reduceMod, Nat.reduceAdd, Nat.reduceSub,
    show Fq B M 0 = B.v fun k => M k (.inl 0) from rfl, show Fq B M 1 = B.v fun k => M k (.inl 1) from rfl,
    show Fq B M 2 = B.v fun k => M (.inl 0) k from rfl, show Fq B M 3 = B.v fun k => M (.inl 1) k from rfl] at s0 s1 s2 s3
  clear * - s0 s1 s2 s3 g0 g1 c p
  simp only [Nat.mul_zero, Nat.mul_one, Nat.zero_add] at *
  --> g0 : ∑ x, ((Gam (sg s)) ((GO (sg s) 0 fun t => gM B s M t) (B.b (Sum.inr x)))) ((GO (sg s) 0 fun t => gM B s M t) (B.b (Sum.inr x))) ≤ qf 56 (fun t u => GamM (sg s) t u) fun t => gM B s M t
  --> g1 : ∑ x, ((Gam (sg s)) ((GO (sg s) 0 fun t => gM B s M (56 + t)) (B.b (Sum.inr x)))) ((GO (sg s) 0 fun t => gM B s M (56 + t)) (B.b (Sum.inr x))) ≤ qf 56 (fun t u => GamM (sg s) t u) fun t => gM B s M (56 + t)
  --> p : 0 ≤ … - ((qf 56 (fun k l => GamM (sg s) k l) fun k => gM B s M k) + qf 56 (fun k l => GamM (sg s) k l) fun k => gM B s M (56 + k))
  --> ⊢ (long)
  linarith
structure GoodG (s : ℕ) (g : Mt κ → κ → V) : Prop where
  odd : ∀ M l, g (fun k l => -M k l) l = -g M l
  base : s = 6 → ∀ M l, g M l = 0
  cc : ∀ a : Fin 2, s = 4+a → ∀ M l, g M l = M (.inl a) (.inl a) • GO (2+a) 0 (Numerics.g0 a) (B.b (.inr l))
lemma gG_good (s e) : GoodG B s (gG B s e) := by
  refine ⟨fun M l => ?_, fun h M l => ?_, fun a h M l => ?_⟩
  --> M : Mt κ;  l : κ  ⊢ gG B s e (fun k l => -M k l) l = -gG B s e M l
  · have (u : ℕ) : gM B s (fun k l => -M k l) u = -gM B s M u := by
      simp only [gM, lf, ← sum_neg_distrib]; refine sc fun j => ?_
      --> j : ℕ  ⊢ gm s u j * xM B (fun k l => -M k l) j = -(gm s u j * xM B M j)
      simp only [xM, Fq, B.neg, xx]; /-> ⊢ gm s u j * (S (pp (j % 130))) (if j / 130 / 2 % 2 = 0 then -B.v fun k => M k (Sum.inl (Fin.ofNat 2 (j / 130))) else -B.v (M (Sum.inl (Fin.ofNat 2 (j / 130))))) = -(gm s u j * (S (pp (j % 130))) (if j / 130 / 2 % 2 = 0 then B.v fun k => M k (Sum.inl (Fin.ofNat 2 (j / 130))) else B.v fun k => M (Sum.inl (Fin.ofNat 2 (j / 130))) k)) -/ split_ifs <;> simp
    simp only [gG, GO_ap, lc, this, neg_smul, sum_neg_distrib]
  --> h : s = 6;  M : Mt κ;  l : κ  ⊢ gG B s e M l = 0
  · simp [gG, GO, gM, gm, h, lf, z0]
  --> a : Fin 2;  h : s = 4 + ↑a;  M : Mt κ;  l : κ
  --> ⊢ gG B s e M l = M (Sum.inl a) (Sum.inl a) • (GO (2 + ↑a) 0 (g0 ↑a)) (B.b (Sum.inr l))
  · have (t) (k : t < 56) : gM B s M (56*e+t) = M (.inl a) (.inl a)*Numerics.g0 a t := by
      simp only [gM, gm, if_neg (show ¬s < 4 by omega), if_pos (show s < 6 by omega), lf_mul, show s%2 = a by omega, show (56*e+t)%56 = t by omega]
      --> ⊢ g0 (↑a) t * lf 520 (fun j => xC (↑a) (↑a) j) (xM B M) = M (Sum.inl a) (Sum.inl a) * g0 (↑a) t
      rw [xC_eq B M (by omega), ← B.c, Fq, if_pos (by omega), B.co, mul_comm]; /-> ⊢ M (Sum.inl a) (Sum.inl (Fin.ofNat 2 ↑a)) * g0 (↑a) t = M (Sum.inl a) (Sum.inl a) * g0 (↑a) t -/ simp
    simp only [gG, GO_ap, lc, smul_sum, show sg s = 2+a by unfold sg; /-> ⊢ (if s < 4 then s % 2 else 2 + s % 2) = 2 + ↑a -/ split_ifs <;> omega]
    --> ⊢ ∑ x ∈ range 56, gM B s M (56 * e + x) • (OP (2 + ↑a) 0 x) (B.b (Sum.inr l)) = ∑ x ∈ range 56, M (Sum.inl a) (Sum.inl a) • g0 (↑a) x • (OP (2 + ↑a) 0 x) (B.b (Sum.inr l))
    exact sum_congr rfl fun t k => by rw [this t (mem_range.1 k), mul_smul]
lemma twob (F : Facts) (nn : ∀ g < 5, ∀ f, 0 ≤ Gam g f f) {s} (hs : s < 7) : ∃ g g', GoodG B s g ∧ GoodG B s g' ∧ ∀ M M' : Mt κ, (∀ k l, M' k l = -M l k) → (s/2 = 1 → ∀ k l, M l k = -M k l) →
    (∀ a : Fin 2, ¬Act s a → ∀ k, M k (.inl a) = 0) → (∀ a : Fin 2, ¬Act s (2+a) → ∀ k, M' k (.inl a) = 0) → Half B s (g M) M+Half B s (g' M') M' ≤ Coul B M := by
  have g := gG_good B s 1
  --> g : GoodG B s (gG B s 1)
  refine ⟨gG B s 0, fun M => gG B s 1 fun k l => M l k, gG_good .., ⟨fun M l => g.odd _ l, fun h M l => g.base h _ l, fun a h M l => g.cc a h _ l⟩, fun M M' e an a b => ?_⟩
  --> M M' : Mt κ;  e : ∀ (k l : Fin 2 ⊕ κ), M' k l = -M l k
  --> an : s / 2 = 1 → ∀ (k l : Fin 2 ⊕ κ), M l k = -M k l
  --> a : ∀ (a : Fin 2), ¬Act s ↑a → ∀ (k : Fin 2 ⊕ κ), M k (Sum.inl a) = 0
  --> b : ∀ (a : Fin 2), ¬Act s (2 + ↑a) → ∀ (k : Fin 2 ⊕ κ), M' k (Sum.inl a) = 0
  --> ⊢ Half B s (gG B s 0 M) M + Half B s ((fun M => gG B s 1 fun k l => M l k) M') M' ≤ Coul B M
  obtain rfl : M' = fun k l => -M l k := funext₂ e
  --> ⊢ (Half B s (gG B s 0 M) M + Half B s (… fun k l => -M l k) fun k l => -M l k) ≤ Coul B M
  refine le_of_eq_of_le (congrArg _ ?_) (twob0 B F nn hs M (fun q h k => ?_) an)
  --> ⊢ (Half B s … fun k l => -M l k) = Half B s (gG B s 1 M) fun k l => M l k
  · simp only [Half, g.odd M, B.neg, Wq_n, map_neg, LinearMap.neg_apply, neg_neg]
  --> q : ℕ;  h : q < 4;  k : ¬Act s q  ⊢ Fq B M q = 0
  · simp only [neg_eq_zero] at b
    --> b : ∀ (a : Fin 2), ¬Act s (2 + ↑a) → ∀ (k : Fin 2 ⊕ κ), M (Sum.inl a) k = 0
    unfold Fq; split_ifs
    --> h✝ : q / 2 % 2 = 0  ⊢ (B.v fun k => M k (Sum.inl (Fin.ofNat 2 q))) = 0
    · simp only [a (Fin.ofNat 2 q) (by rwa [show (Fin.ofNat 2 q).1 = q by rw [Fin.val_ofNat]; omega]), ONB.v, zero_smul, sum_const_zero]
    --> h✝ : ¬q / 2 % 2 = 0  ⊢ (B.v fun k => M (Sum.inl (Fin.ofNat 2 q)) k) = 0
    · simp only [b (Fin.ofNat 2 q) (by rwa [show 2+(Fin.ofNat 2 q).1 = q by rw [Fin.val_ofNat]; omega]), ONB.v, zero_smul, sum_const_zero]
end

end Q end
-- Many
set_option maxRecDepth 10000 set_option maxHeartbeats 800000 noncomputable section namespace Q open MeasureTheory Real Finset Filter Topology
section
variable {κ : Type} [DecidableEq κ] [Fintype κ] (B : ONB κ)
abbrev Ob (κ : Type) := Bool × (Fin 2 ⊕ κ)
def clO : Ob κ → Cl | (s, .inl a) => some (s, a) | (_, .inr _) => none
abbrev mO (o : Ob κ) := mC (clO o)
lemma mO_r (s) (l : κ) : mO (s, .inr l) = 0 := rfl
lemma cl_inj {x y : Ob κ} (h : clO x ≠ none) (e : clO x = clO y) : x = y := by
  rcases x with ⟨s, a | a⟩ <;> rcases y with ⟨t, b | b⟩ <;> simp_all [clO]
structure AT (κ : Type) where
  p : Ob κ → Ob κ → Ob κ → Ob κ → Ob κ → ℝ
  s : ∀ a b c d e, p b a c d e = -p a b c d e
  t : ∀ a, As4 (p a)
variable (A : AT κ)
lemma AT.z3 {a b c d e} (h : hsC (mO c+mO d+mO e) (clO b)) : A.p a b c d e = 0 := by
  obtain ⟨n, k | k | k⟩ := cb3 _ _ _ _ h <;> obtain rfl := cl_inj n k
  --> n : clO b ≠ none;  h : hsC (mO b + mO d + mO e) (clO b) = true;  k : clO b = clO b
  --> ⊢ A.p a b b d e = 0
  · linarith [(A.t a).a b b d e]
  --> n : clO b ≠ none;  h : hsC (mO c + mO b + mO e) (clO b) = true;  k : clO b = clO b
  --> ⊢ A.p a b c b e = 0
  · linarith [(A.t a).a b b c e, (A.t a).d b c b e]
  --> n : clO b ≠ none;  h : hsC (mO c + mO d + mO b) (clO b) = true;  k : clO b = clO b
  --> ⊢ A.p a b c d b = 0
  · linarith [(A.t a).a b b c d, (A.t a).e b c d b]
lemma AT.z4 {a b c d e} (h : hsC (mO b+mO c+mO d+mO e) (clO a)) : A.p a b c d e = 0 := by
  obtain ⟨n, k | k | k | k⟩ := cb4 _ _ _ _ _ h <;> obtain rfl := cl_inj n k
  --> n : clO a ≠ none;  h : hsC (mO a + mO c + mO d + mO e) (clO a) = true;  k : clO a = clO a
  --> ⊢ A.p a a c d e = 0
  · linarith [A.s a a c d e]
  --> n : clO a ≠ none;  h : hsC (mO b + mO a + mO d + mO e) (clO a) = true;  k : clO a = clO a
  --> ⊢ A.p a b a d e = 0
  · linarith [A.s a a b d e, (A.t a).a b a d e]
  --> n : clO a ≠ none;  h : hsC (mO b + mO c + mO a + mO e) (clO a) = true;  k : clO a = clO a
  --> ⊢ A.p a b c a e = 0
  · linarith [A.s a a b c e, (A.t a).d b c a e]
  --> n : clO a ≠ none;  h : hsC (mO b + mO c + mO d + mO a) (clO a) = true;  k : clO a = clO a
  --> ⊢ A.p a b c d a = 0
  · linarith [A.s a a b c d, (A.t a).e b c d a]
def AT.N := ∑ a, s4 fun b c d e => A.p a b c d e^2
lemma AT.state (φ : ℕ → ℕ → ℝ) (r : ℝ) (h : ∀ a : ℕ, a < 3 → ∀ b : ℕ, b < 3 → r ≤ a*φ 0 (3*a+b-3)+b*φ 1 (3*a+b-1)+(5-a-b)*φ 2 (3*a+b)) :
    r*A.N ≤ 5*∑ a, s4 fun b c d e => φ (kdC (clO a)) (t0 (mO b+mO c+mO d+mO e))*A.p a b c d e^2 := by
  rw [← s5_y, AT.N, mul_sum]; refine sum_le_sum fun a _ => ?_
  --> a : Ob κ;  x✝ : a ∈ univ
  --> ⊢ (r * s4 fun b c d e => A.p a b c d e ^ 2) ≤ s4 fun b c d e => … + (φ (kdC (clO b)) (t0 (mO a + mO c + mO d + mO e)) * A.p b a c d e ^ 2 + φ (kdC (clO c)) (t0 (mO a + mO b + mO d + mO e)) * A.p c a b d e ^ 2 + φ (kdC (clO d)) (t0 (mO a + mO b + mO c + mO e)) * A.p d a b c e ^ 2 + φ (kdC (clO e)) (t0 (mO a + mO b + mO c + mO d)) * A.p e a b c d ^ 2)
  rw [← s4_m]; refine s4_l fun b c d e => ?_
  --> b c d e : Ob κ  ⊢ r * A.p a b c d e ^ 2 ≤ …
  have e1 := A.s a b c d e
  --> e1 : A.p b a c d e = -A.p a b c d e
  have e2 : A.p c a b d e = A.p a b c d e := by rw [A.s, (A.t a).a, neg_neg]
  have e3 : A.p d a b c e = -A.p a b c d e := by rw [A.s, (A.t a).d]
  have e4 : A.p e a b c d = A.p a b c d e := by rw [A.s, (A.t a).e, neg_neg]
  simp only [e1, e2, e3, e4, neg_sq, ← add_mul]
  --> ⊢ r * A.p a b c d e ^ 2 ≤ (… + (… + … + … + …)) * A.p a b c d e ^ 2
  by_cases z : A.p a b c d e = 0
  --> z : A.p a b c d e = 0
  · simp [z]
  --> z : ¬A.p a b c d e = 0
  refine mul_le_mul_of_nonneg_right ?_ (sq_nonneg _)
  --> ⊢ r ≤ φ (kdC (clO a)) (t0 (mO b + mO c + mO d + mO e)) + (φ (kdC (clO b)) (t0 (mO a + mO c + mO d + mO e)) + φ (kdC (clO c)) (t0 (mO a + mO b + mO d + mO e)) + φ (kdC (clO d)) (t0 (mO a + mO b + mO c + mO e)) + φ (kdC (clO e)) (t0 (mO a + mO b + mO c + mO d)))
  have z1 : A.p b a c d e ≠ 0 := by simpa [e1]
  have z2 : A.p c a b d e ≠ 0 := by simpa [e2]
  have z3 : A.p d a b c e ≠ 0 := by simpa [e3]
  have z4 : A.p e a b c d ≠ 0 := by simpa [e4]
  have n : ∀ i : Fin 2, nC (mO a+mO b+mO c+mO d+mO e) i = _ := cbN _ _ _ _ _ (mt A.z4 z) (mt A.z4 z1) (mt A.z4 z2) (mt A.z4 z3)
  --> n : ∀ (i : Fin 2), nC (mO a + mO b + mO c + mO d + mO e) i = icC (↑i) (clO a) + icC (↑i) (clO b) + icC (↑i) (clO c) + icC (↑i) (clO d) + icC (↑i) (clO e)
  generalize hK : mO a+mO b+mO c+mO d+mO e = K at n
  --> K : ℕ;  hK : mO a + mO b + mO c + mO d + mO e = K;  n : ∀ (i : Fin 2), nC K i = …
  have k {a b c d e} (z : A.p a b c d e ≠ 0) (h : mO a+mO b+mO c+mO d+mO e = K) : φ (kdC (clO a)) (t0 (mO b+mO c+mO d+mO e)) =
      icC 0 (clO a)*φ 0 (t0 K-3)+icC 1 (clO a)*φ 1 (t0 K-1)+(1-icC 0 (clO a)-icC 1 (clO a))*φ 2 (t0 K) := by
    have : t0 (mO b+mO c+mO d+mO e) = t0 (mO a+mO b+mO c+mO d+mO e)-_ := cbT _ _ _ _ _ (mt A.z4 z)
    --> this : t0 (mO b + mO c + mO d + mO e) = t0 (mO a + mO b + mO c + mO d + mO e) - (3 * icC 0 (clO a) + icC 1 (clO a))
    rw [this, h]; rcases clO a with _ | ⟨s, i⟩
    --> ⊢ φ (kdC none) (t0 K - (3 * icC 0 none + icC 1 none)) = ↑(icC 0 none) * φ 0 (t0 K - 3) + ↑(icC 1 none) * φ 1 (t0 K - 1) + (1 - ↑(icC 0 none) - ↑(icC 1 none)) * φ 2 (t0 K)
    · simp [icC, kdC]
    --> s : Bool;  i : Fin 2
    --> ⊢ φ (kdC (some (s, i))) (t0 K - (3 * icC 0 (some (s, i)) + icC 1 (some (s, i)))) = ↑(icC 0 (some (s, i))) * φ 0 (t0 K - 3) + ↑(icC 1 (some (s, i))) * φ 1 (t0 K - 1) + (1 - ↑(icC 0 (some (s, i))) - ↑(icC 1 (some (s, i)))) * φ 2 (t0 K)
    · fin_cases i <;> simp [icC, kdC]
  rw [k z hK, k z1 (by omega), k z2 (by omega), k z3 (by omega), k z4 (by omega)]
  have := h _ (nC_lt K 0) _ (nC_lt K 1)
  --> this : r ≤ ↑(nC K 0) * φ 0 (3 * nC K 0 + nC K 1 - 3) + ↑(nC K 1) * φ 1 (3 * nC K 0 + nC K 1 - 1) + (5 - ↑(nC K 0) - ↑(nC K 1)) * φ 2 (3 * nC K 0 + nC K 1)
  --> ⊢ (long)
  rw [← t0, n, n] at this; simp only [Fin.val_zero, Fin.val_one, Nat.cast_add] at this; linarith
def AT.f (s : Bool) (b c d e : Ob κ) := B.v fun k => A.p (s, k) b c d e
def AT.M (s t : Bool) (c d e : Ob κ) : Mt κ := fun k l => A.p (s, k) (t, l) c d e
lemma AT.fa (s) : As4 (A.f B s) := by
  constructor <;> intro b c d e <;> rw [AT.f, AT.f, ← B.neg] <;> congr 1 <;> funext k
  --> b c d e : Ob κ;  k : Fin 2 ⊕ κ  ⊢ A.p (s, k) c b d e = -A.p (s, k) b c d e
  exacts [(A.t _).a .., (A.t _).b .., (A.t _).c ..]
def AT.one (K : BF V) := ∑ s, s4 fun b c d e => K (A.f B s b c d e) (A.f B s b c d e)
def AT.two := ∑ s, ∑ t, ∑ c, ∑ d, ∑ e, Coul B (A.M s t c d e)
def AT.full (q : V → ℝ) := ∑ s, s4 fun b c d e => if t0 (mO b+mO c+mO d+mO e) = 8 then q (A.f B s b c d e) else 0
lemma s4_sum {O ι} [Fintype O] [Fintype ι] (F : ι → O → O → O → O → ℝ) : ∑ i, s4 (F i) = s4 fun b c d e => ∑ i, F i b c d e :=
  sum_comm.trans <| sc fun _ => sum_comm.trans <| sc fun _ => sum_comm.trans <| sc fun _ => sum_comm
lemma AT.st2 (E : ℕ → ℕ → ℝ) (k : ℕ → ℝ) (r : ℝ) (h : ∀ a : ℕ, a < 3 → ∀ b : ℕ, b < 3 → r ≤ a*(E (3*a+b-3) 0-k (3*a+b-3))+b*(E (3*a+b-1) 1-k (3*a+b-1))-(5-a-b)*k (3*a+b)) :
    r*A.N ≤ 5*∑ s, s4 fun b c d e => ∑ a : Fin 2, E (t0 (mO b+mO c+mO d+mO e)) a*A.p (s, .inl a) b c d e^2-k (t0 (mO b+mO c+mO d+mO e))*S (A.f B s b c d e) (A.f B s b c d e) := by
  refine (A.state (fun a t => (if a < 2 then E t a else 0)-k t) r fun a x b y => by simpa [sub_eq_add_neg] using h a x b y).trans_eq (congrArg _ ?_)
  --> ⊢ (∑ a, s4 fun b c d e => ((if kdC (clO a) < 2 then E (t0 (mO b + mO c + mO d + mO e)) (kdC (clO a)) else 0) - k (t0 (mO b + mO c + mO d + mO e))) * A.p a b c d e ^ 2) = …
  rw [Fintype.sum_prod_type]; refine sc fun s => ?_
  --> s : Bool
  --> ⊢ (∑ y, s4 fun b c d e => ((if kdC (clO (s, y)) < 2 then E (t0 (mO b + mO c + mO d + mO e)) (kdC (clO (s, y))) else 0) - k (t0 (mO b + mO c + mO d + mO e))) * A.p (s, y) b c d e ^ 2) = …
  rw [s4_sum]; refine s4_c fun b c d e => ?_
  --> b c d e : Ob κ
  --> ⊢ ∑ i, ((if kdC (clO (s, i)) < 2 then E (t0 (mO b + mO c + mO d + mO e)) (kdC (clO (s, i))) else 0) - k (t0 (mO b + mO c + mO d + mO e))) * A.p (s, i) b c d e ^ 2 = …
  generalize t0 _ = t
  --> t : ℕ
  --> ⊢ ∑ i, ((if kdC (clO (s, i)) < 2 then E t (kdC (clO (s, i))) else 0) - k t) * A.p (s, i) b c d e ^ 2 = ∑ a, E t ↑a * A.p (s, Sum.inl a) b c d e ^ 2 - k t * …
  rw [AT.f, B.r]; simp only [S_sy (B.v _), B.co, sub_mul, sum_sub_distrib, ← mul_sum, ← sq]
  --> ⊢ ∑ x, (if kdC (clO (s, x)) < 2 then E t (kdC (clO (s, x))) else 0) * A.p (s, x) b c d e ^ 2 - k t * ∑ i, A.p (s, i) b c d e ^ 2 = … - k t * ∑ i, A.p (s, i) b c d e ^ 2
  congr 1; /-> ⊢ ∑ x, (if kdC (clO (s, x)) < 2 then E t (kdC (clO (s, x))) else 0) * A.p (s, x) b c d e ^ 2 = ∑ a, E t ↑a * A.p (s, Sum.inl a) b c d e ^ 2 -/ simp [clO, kdC]
def AT.f0 (s : Bool) := A.f B s (true, .inl 0) (true, .inl 1) (false, .inl 0) (false, .inl 1)
lemma AT.full_eq (q : V → ℝ) (h : ∀ f, q (-f) = q f) : A.full B q = ∑ s, 24*q (A.f0 B s) := by
  refine sc fun s => ?_
  --> s : Bool
  --> ⊢ (s4 fun b c d e => if t0 (mO b + mO c + mO d + mO e) = 8 then q (f B A s b c d e) else 0) = 24 * q (f0 B A s)
  have r {F : Ob κ → ℝ} {H : Bool × Fin 2 → ℝ} (h : ∀ o, clO o = none → F o = 0) (k : ∀ x, F (x.1, .inl x.2) = H x) : ∑ o, F o = ∑ x, H x := by
    simp only [← k, Fintype.sum_prod_type, Fintype.sum_sum_type, fun s l => h (s, .inr l) rfl, sum_const_zero, add_zero]
  have := congrArg (fun n : ℕ => n*q (A.f0 B s)) cbC
  --> this : ↑(∑ b, ∑ c, ∑ d, ∑ e, if t0 (mC (some b) + mC (some c) + mC (some d) + mC (some e)) = 8 then 1 else 0) * q (f0 B A s) = ↑24 * q (f0 B A s)
  simp only [Nat.cast_sum, sum_mul, Nat.cast_ofNat] at this
  --> this : ∑ x, ∑ x_1, ∑ x_2, ∑ i, ↑(if t0 (mC (some x) + mC (some x_1) + mC (some x_2) + mC (some i)) = 8 then 1 else 0) * q (f0 B A s) = 24 * q (f0 B A s)
  rw [← this]
  --> ⊢ … = ∑ x, ∑ x_1, ∑ x_2, ∑ i, ↑(if t0 (mC (some x) + mC (some x_1) + mC (some x_2) + mC (some i)) = 8 then 1 else 0) * q (f0 B A s)
  refine r (fun _ h => sum_eq_zero fun _ _ => sum_eq_zero fun _ _ => sum_eq_zero fun _ _ => if_neg (cbF _ _ _ _ (.inl h))) fun b => ?_
  --> b : Bool × Fin 2
  --> ⊢ ∑ c, ∑ d, ∑ e, (fun b c d e => …) (b.1, Sum.inl b.2) c d e = ∑ x, ∑ x_1, ∑ i, ↑(if t0 (mC (some b) + mC (some x) + mC (some x_1) + mC (some i)) = 8 then 1 else 0) * q (f0 B A s)
  refine r (fun _ h => sum_eq_zero fun _ _ => sum_eq_zero fun _ _ => if_neg (cbF _ _ _ _ (.inr (.inl h)))) fun c => ?_
  --> c : Bool × Fin 2
  --> ⊢ ∑ d, ∑ e, … (b.1, Sum.inl b.2) (c.1, Sum.inl c.2) d e = ∑ x, ∑ i, ↑(if t0 (mC (some b) + mC (some c) + mC (some x) + mC (some i)) = 8 then 1 else 0) * q (f0 B A s)
  refine r (fun _ h => sum_eq_zero fun _ _ => if_neg (cbF _ _ _ _ (.inr (.inr (.inl h))))) fun d => ?_
  --> d : Bool × Fin 2
  --> ⊢ ∑ e, … (b.1, Sum.inl b.2) (c.1, Sum.inl c.2) (d.1, Sum.inl d.2) e = ∑ i, ↑(if t0 (mC (some b) + mC (some c) + mC (some d) + mC (some i)) = 8 then 1 else 0) * q (f0 B A s)
  refine r (fun _ h => if_neg (cbF _ _ _ _ (.inr (.inr (.inr h))))) fun e => ?_
  --> e : Bool × Fin 2
  --> ⊢ … (b.1, Sum.inl b.2) (c.1, Sum.inl c.2) (d.1, Sum.inl d.2) (e.1, Sum.inl e.2) = ↑(if t0 (… + mC (some e)) = 8 then 1 else 0) * q (f0 B A s)
  change (if t0 (mC b+mC c+mC d+mC e) = 8 then _ else _) = _
  --> ⊢ (if … then q (f B A s (b.1, Sum.inl b.2) (c.1, Sum.inl c.2) (d.1, Sum.inl d.2) (e.1, Sum.inl e.2)) else 0) = ↑(if t0 (mC (some b) + mC (some c) + mC (some d) + mC (some e)) = 8 then 1 else 0) * q (f0 B A s)
  split_ifs with k
  --> k : t0 (mC (some b) + mC (some c) + mC (some d) + mC (some e)) = 8
  --> ⊢ q (f B A s (b.1, Sum.inl b.2) (c.1, Sum.inl c.2) (d.1, Sum.inl d.2) (e.1, Sum.inl e.2)) = ↑1 * q (f0 B A s)
  · rw [Nat.cast_one, one_mul]
    --> ⊢ q (f B A s (b.1, Sum.inl b.2) (c.1, Sum.inl c.2) (d.1, Sum.inl d.2) (e.1, Sum.inl e.2)) = q (f0 B A s)
    exact sym4 (fun b c d e : Bool × Fin 2 => q (A.f B s (b.1, .inl b.2) (c.1, .inl c.2) (d.1, .inl d.2) (e.1, .inl e.2)))
      (fun _ _ _ _ => by rw [(A.fa B s).a, h]) (fun _ _ _ _ => by rw [(A.fa B s).b, h]) (fun _ _ _ _ => by rw [(A.fa B s).c, h]) (cbP _ _ _ _ k)
  --> k : ¬t0 (mC (some b) + mC (some c) + mC (some d) + mC (some e)) = 8  ⊢ 0 = ↑0 * q (f0 B A s)
  · simp
variable (g : Bool → Bool → ℕ → Mt κ → κ → V) (hg : ∀ s t K, GoodG B (syC s t K) (g s t K))
def AT.ga (s : Bool) (b c d e : Ob κ) : V := match b with | (_, .inl _) => 0 | (t, .inr l) => g s t (mO c+mO d+mO e) (A.M s t c d e) l
open Numerics in
include hg in
lemma AT.gam (F : Facts) (s) : s4 (fun b c d e => Gam (gs (tyC s (mO b+mO c+mO d+mO e))) (alt (A.ga g s) b c d e) (alt (A.ga g s) b c d e)) ≤
    4*s4 fun b c d e => Gam (gs (tyC s (mO b+mO c+mO d+mO e))) (A.ga g s b c d e) (A.ga g s b c d e) := by
  refine alt_le mO (fun K => Gam (gs (tyC s K))) _ ?_ ?_ fun d e => ?_
  --> ⊢ ∀ (b c d e : Ob κ), A.ga g s b d c e = -A.ga g s b c d e
  · rintro ⟨t, a | l⟩ c d e <;> simp only [AT.ga, neg_zero]
    --> t : Bool;  l : κ;  c d e : Ob κ
    --> ⊢ g s t (mO d + mO c + mO e) (A.M s t d c e) l = -g s t (mO c + mO d + mO e) (A.M s t c d e) l
    rw [← (hg ..).odd, add_comm (mO d)]; congr 1; funext k l; /-> k l : Fin 2 ⊕ κ  ⊢ A.M s t d c e k l = -A.M s t c d e k l -/ exact (A.t _).b ..
  --> ⊢ ∀ (b c d e : Ob κ), A.ga g s b c e d = -A.ga g s b c d e
  · rintro ⟨t, a | l⟩ c d e <;> simp only [AT.ga, neg_zero]
    --> t : Bool;  l : κ;  c d e : Ob κ
    --> ⊢ g s t (mO c + mO e + mO d) (A.M s t c e d) l = -g s t (mO c + mO d + mO e) (A.M s t c d e) l
    rw [← (hg ..).odd, add_right_comm]; congr 1; funext k l; /-> k l : Fin 2 ⊕ κ  ⊢ A.M s t c e d k l = -A.M s t c d e k l -/ exact (A.t _).c ..
  --> d e : Ob κ
  --> ⊢ 0 ≤ ∑ b, ∑ c, ((Gam (gs (tyC s (mO b + mO c + mO d + mO e)))) (A.ga g s b c d e)) (A.ga g s c b d e)
  obtain ⟨z, y, h⟩ : ∃ (z : Ob κ → ℝ) (y : Bool → κ → V), ∀ t l c, g s t (mO d+mO e) (A.M s t c d e) l = z c • y t l := by
    obtain ⟨h, k | ⟨a, k⟩⟩ := cbX s (clO d) (clO e)
    --> h : syC s s (mC (clO d) + mC (clO e)) = 6;  k : syC s (!s) (mC (clO d) + mC (clO e)) = 6
    · refine ⟨0, 0, fun t l c => ((hg ..).base ?_ ..).trans (by simp)⟩
      --> t : Bool;  l : κ;  c : Ob κ  ⊢ syC s t (mO d + mO e) = 6
      rcases Bool.eq_or_eq_not t s with rfl | rfl <;> assumption
    --> h : syC s s (mC (clO d) + mC (clO e)) = 6;  a : Fin 2
    --> k : syC s (!s) (mC (clO d) + mC (clO e)) = 4 + ↑a
    · refine ⟨fun c => A.M s (!s) c d e (.inl a) (.inl a), fun t l => if t = s then 0 else GO (2+a) 0 (Numerics.g0 a) (B.b (.inr l)), fun t l c => ?_⟩
      --> t : Bool;  l : κ;  c : Ob κ
      --> ⊢ … = (fun c => A.M s (!s) c d e (Sum.inl a) (Sum.inl a)) c • (fun t l => if t = s then 0 else (GO (2 + ↑a) 0 (g0 ↑a)) (B.b (Sum.inr l))) t l
      rcases Bool.eq_or_eq_not t s with rfl | rfl
      --> h : syC t t (mC (clO d) + mC (clO e)) = 6;  k : syC t (!t) (mC (clO d) + mC (clO e)) = 4 + ↑a
      --> ⊢ g t t (mO d + mO e) (A.M t t c d e) l = (fun c => A.M t (!t) c d e (Sum.inl a) (Sum.inl a)) c • (fun t_1 l => if t_1 = t then 0 else …) t l
      · exact ((hg ..).base h ..).trans (by simp)
      --> ⊢ g s (!s) (mO d + mO e) (A.M s (!s) c d e) l = … • … (!s) l
      · exact ((hg ..).cc a k ..).trans (by simp)
  let Y : Ob κ → V := fun b => b.2.elim (fun _ => 0) fun l => z b • y b.1 l
  refine (Gam_nn F (s := gs (tyC s (mO d+mO e))) (by unfold gs; split_ifs <;> omega) (∑ b, Y b)).trans_eq ?_
  --> ⊢ ((Gam (gs (tyC s (mO d + mO e)))) (∑ b, Y b)) (∑ b, Y b) = …
  rw [LinearMap.map_sum₂]; refine sc fun b => ?_
  --> b : Ob κ  ⊢ ((Gam (gs (tyC s (mO d + mO e)))) (Y b)) (∑ b, Y b) = …
  rw [map_sum]; refine sc fun c => ?_
  --> c : Ob κ
  --> ⊢ ((Gam (gs (tyC s (mO d + mO e)))) (Y b)) (Y c) = ((Gam (gs (tyC s (mO b + mO c + mO d + mO e)))) (A.ga g s b c d e)) (A.ga g s c b d e)
  rcases b with ⟨t, a | l⟩ <;> rcases c with ⟨u, b | k⟩ <;> simp only [Y, AT.ga, Sum.elim_inl, Sum.elim_inr, map_zero, LinearMap.zero_apply, mO_r, zero_add, h, map_smul, LinearMap.smul_apply, smul_eq_mul]
  --> t : Bool;  a : Fin 2;  u : Bool;  k : κ  ⊢ z (u, Sum.inr k) * 0 = 0
  all_goals ring
def Wi (i : ℕ) (f : V) := ∑ w ∈ range 8, ((if i = w then 1 else 0 : ℕ) : ℝ)*Wq w f
open Numerics in
lemma AT.pt (F : Facts) (s b c d e) (u : V) : (if t0 (mO b+mO c+mO d+mO e) = 8 then qf 15 Lz (zz (A.f B s b c d e)) else 0)+
    (∑ a : Fin 2, ee (t0 (mO b+mO c+mO d+mO e)) a*A.p (s, .inl a) b c d e^2-kk (t0 (mO b+mO c+mO d+mO e))*S (A.f B s b c d e) (A.f B s b c d e)) ≤
    (T-VV-Pv) (A.f B s b c d e) (A.f B s b c d e)+(Wi (wiC s (mO c+mO d+mO e) (clO b)) (A.f B s b c d e)+Wi (wiC s (mO b+mO d+mO e) (clO c)) (A.f B s c b d e)+
    Wi (wiC s (mO b+mO c+mO e) (clO d)) (A.f B s d b c e)+Wi (wiC s (mO b+mO c+mO d) (clO e)) (A.f B s e b c d))+2*S u (Qp (A.f B s b c d e))+Gam (gs (tyC s (mO b+mO c+mO d+mO e))) u u := by
  rw [(A.fa B s).a b c, (A.fa B s).d b c d, (A.fa B s).e b c d e]
  --> ⊢ … ≤ … + (… + Wi … (-f B A s b c d e) + Wi … (f B A s b c d e) + Wi … (-f B A s b c d e)) + 2 * (S u) (Qp (f B A s b c d e)) + …
  have h := oneb F (ty_lt s (mO b+mO c+mO d+mO e)) (A.f B s b c d e) u
  have e1 (K) (x : ℝ) : dl (tyC s K) 8*x = if t0 K = 8 then x else 0 := by
    have : tyC s K = 8 ↔ t0 K = 8 := by unfold tyC; /-> ⊢ (if t0 K = 5 ∧ hsC K (some (s, 0)) = true then 9 else if t0 K = 7 ∧ hsC K (some (s, 1)) = true then 10 else t0 K) = 8 ↔ t0 K = 8 -/ split_ifs <;> omega
    simp [dl, this, z0, z1]
  have e2 (K) : kk (tyC s K) = kk (t0 K) := by
    unfold tyC; split_ifs with h k
    --> h : t0 K = 5 ∧ hsC K (some (s, 0)) = true  ⊢ kk 9 = kk (t0 K)
    exacts [by rw [h.1, (f_blocked F).1], by rw [k.1, (f_blocked F).2], rfl]
  have e3 (a : Fin 2) : ee (tyC s (mO b+mO c+mO d+mO e)) a*S (cv a) (A.f B s b c d e)^2 = ee (t0 (mO b+mO c+mO d+mO e)) a*A.p (s, .inl a) b c d e^2 := by
    rw [← B.c, AT.f, B.co]
    --> ⊢ … * A.p (s, Sum.inl a) b c d e ^ 2 = …
    rcases cbB s (clO b) (clO c) (clO d) (clO e) a with h | h
    --> h : hsC (mC (clO b) + mC (clO c) + mC (clO d) + mC (clO e)) (some (s, a)) = true
    · rw [A.z4 (a := (s, .inl a)) h]; /-> ⊢ ee (tyC s (mO b + mO c + mO d + mO e)) ↑a * 0 ^ 2 = ee (t0 (mO b + mO c + mO d + mO e)) ↑a * 0 ^ 2 -/ simp
    --> h : tyC s (mC (clO b) + mC (clO c) + mC (clO d) + mC (clO e)) = t0 (mC (clO b) + mC (clO c) + mC (clO d) + mC (clO e))
    · rw [h]
  rw [e1, sum_range, sc e3, ke, e2] at h
  have n (i f) : Wi i (-f) = Wi i f := by simp only [Wi, Wq_n]
  have e4 : ∑ w ∈ range 8, (mult (tyC s (mO b+mO c+mO d+mO e)) w : ℝ)*Wq w (A.f B s b c d e) = Wi (wiC s (mO c+mO d+mO e) (clO b)) (A.f B s b c d e)+Wi (wiC s (mO b+mO d+mO e) (clO c)) (A.f B s b c d e)+
      Wi (wiC s (mO b+mO c+mO e) (clO d)) (A.f B s b c d e)+Wi (wiC s (mO b+mO c+mO d) (clO e)) (A.f B s b c d e) := by
    simp only [Wi, ← sum_add_distrib, ← add_mul, ← Nat.cast_add]; refine scr fun w l => ?_
    --> w : ℕ;  l : w < 8
    --> ⊢ … = ↑((((if wiC s (mO c + mO d + mO e) (clO b) = w then 1 else 0) + if wiC s (mO b + mO d + mO e) (clO c) = w then 1 else 0) + if wiC s (mO b + mO c + mO e) (clO d) = w then 1 else 0) + if wiC s (mO b + mO c + mO d) (clO e) = w then 1 else 0) * Wq w (f B A s b c d e)
    by_cases z : ∀ a, A.p a b c d e = 0
    --> z : ∀ (a : Ob κ), A.p a b c d e = 0
    · simp only [AT.f, z, ONB.v, zero_smul, sum_const_zero, Wq_0, mul_zero]
    --> z : ¬∀ (a : Ob κ), A.p a b c d e = 0
    obtain ⟨a, z⟩ := not_forall.1 z
    --> a : Ob κ;  z : ¬A.p a b c d e = 0
    rw [cbW _ _ _ _ (mt A.z3 z) (mt (A.z3 (a := a)) (by rwa [(A.t a).a, neg_eq_zero])) (mt (A.z3 (a := a)) (by rwa [(A.t a).d])) s w l]
  rw [n, n, ← e4]
  --> ⊢ … ≤ … + ∑ w ∈ range 8, ↑(mult (tyC s (mO b + mO c + mO d + mO e)) w) * Wq w (f B A s b c d e) + 2 * (S u) (Qp (f B A s b c d e)) + …
  simp only [Wq, mul_sub, sum_sub_distrib, ← mul_assoc, ← sum_mul, LinearMap.sub_apply]
  --> ⊢ … ≤ (T (f B A s b c d e)) (f B A s b c d e) - (VV (f B A s b c d e)) (f B A s b c d e) - (Pv (f B A s b c d e)) (f B A s b c d e) + (∑ x ∈ range 8, ↑(mult (tyC s (mO b + mO c + mO d + mO e)) x) * qf 130 (Ww x) (xx (f B A s b c d e)) - (∑ i ∈ range 8, ↑(mult (tyC s (mO b + mO c + mO d + mO e)) i) * eta (i / 2)) * (S (f B A s b c d e)) (f B A s b c d e)) + 2 * (S u) (Qp (f B A s b c d e)) + …
  linarith
open Numerics in
include hg in
lemma AT.half (F : Facts) : rho*A.N+5*A.full B (fun f => qf 15 Lz (zz f)) ≤ 5*A.one B (T-VV-Pv)+
    20*∑ s, ∑ t, ∑ c, ∑ d, ∑ e, Half B (syC s t (mO c+mO d+mO e)) (g s t (mO c+mO d+mO e) (A.M s t c d e)) (A.M s t c d e) := by
  have h1 := A.st2 B ee kk rho fun a x b y => by have := f_state F a x b y; norm_num at this ⊢; /-> a : ℕ;  x : a < 3;  b : ℕ;  y : b < 3;  this : rho ≤ ↑a * (ee (3 * a + b - 3) 0 - kk (3 * a + b - 3)) + ↑b * (ee (3 * a + b - 1) 1 - kk (3 * a + b - 1)) - (5 - ↑a - ↑b) * kk (3 * a + b)  ⊢ rho ≤ ↑a * (ee (3 * a + b - 3) 0 - kk (3 * a + b - 3)) + ↑b * (ee (3 * a + b - 1) 1 - kk (3 * a + b - 1)) - (5 - ↑a - ↑b) * kk (3 * a + b) -/ exact this
  --> h1 : rho * A.N ≤ 5 * ∑ s, s4 fun b c d e => ∑ a, ee (t0 (mO b + mO c + mO d + mO e)) ↑a * A.p (s, Sum.inl a) b c d e ^ 2 - kk (t0 (mO b + mO c + mO d + mO e)) * (S (f B A s b c d e)) (f B A s b c d e)
  have e (s) : ∑ t, ∑ c, ∑ d, ∑ e, Half B (syC s t (mO c+mO d+mO e)) (g s t (mO c+mO d+mO e) (A.M s t c d e)) (A.M s t c d e) =
      s4 fun b c d e => Wi (wiC s (mO c+mO d+mO e) (clO b)) (A.f B s b c d e)+2*S (A.ga g s b c d e) (Qp (A.f B s b c d e))+Gam (gs (tyC s (mO b+mO c+mO d+mO e))) (A.ga g s b c d e) (A.ga g s b c d e) := by
    rw [s4, Fintype.sum_prod_type]
    --> ⊢ … = ∑ x, ∑ y, ∑ c, ∑ d, ∑ e, (Wi (wiC s (mO c + mO d + mO e) (clO (x, y))) (f B A s (x, y) c d e) + 2 * (S (A.ga g s (x, y) c d e)) (Qp (f B A s (x, y) c d e)) + ((Gam (gs (tyC s (mO (x, y) + mO c + mO d + mO e)))) (A.ga g s (x, y) c d e)) (A.ga g s (x, y) c d e))
    refine sc fun t => .symm <| sum_comm.trans <| sc fun c => sum_comm.trans <| sc fun d => sum_comm.trans <| sc fun e => ?_
    --> t : Bool;  c d e : Ob κ
    --> ⊢ ∑ x, (Wi (wiC s (mO c + mO d + mO e) (clO (t, x))) (f B A s (t, x) c d e) + 2 * (S (A.ga g s (t, x) c d e)) (Qp (f B A s (t, x) c d e)) + ((Gam (gs (tyC s (mO (t, x) + mO c + mO d + mO e)))) (A.ga g s (t, x) c d e)) (A.ga g s (t, x) c d e)) = …
    rw [Fintype.sum_sum_type]; refine congrArg₂ _ (sc fun a => ?_) (sc fun l => ?_)
    --> a : Fin 2
    --> ⊢ Wi (wiC s (mO c + mO d + mO e) (clO (t, Sum.inl a))) (f B A s (t, Sum.inl a) c d e) + 2 * (S (A.ga g s (t, Sum.inl a) c d e)) (Qp (f B A s (t, Sum.inl a) c d e)) + ((Gam (gs (tyC s (mO (t, Sum.inl a) + mO c + mO d + mO e)))) (A.ga g s (t, Sum.inl a) c d e)) (A.ga g s (t, Sum.inl a) c d e) = Wq (syC s t (mO c + mO d + mO e) / 2 * 2 + ↑a) (B.v fun k => A.M s t c d e k (Sum.inl a))
    · have := sy_lt s t (mO c+mO d+mO e)
      --> this : syC s t (mO c + mO d + mO e) < 7
      have : syC s t (mO c+mO d+mO e)/2*2+a < 8 := by omega
      change Wi (syC s t (mO c+mO d+mO e)/2*2+a) _+_+_ = _
      --> ⊢ Wi … (f B A s (t, Sum.inl a) c d e) + 2 * (S (A.ga g s (t, Sum.inl a) c d e)) (Qp (f B A s (t, Sum.inl a) c d e)) + ((Gam (gs (tyC s (mO (t, Sum.inl a) + mO c + mO d + mO e)))) (A.ga g s (t, Sum.inl a) c d e)) (A.ga g s (t, Sum.inl a) c d e) = Wq (syC s t (mO c + mO d + mO e) / 2 * 2 + ↑a) …
      simp [AT.ga, Wi, this]; /-> ⊢ Wq … (f B A s (t, Sum.inl a) c d e) = … -/ rfl
    --> l : κ  ⊢ (long)
    · change Wi 8 _+_+_ = _
      have this (u : V) : Wi 8 u = 0 := by simp [Wi]
      simp only [this, AT.ga, mO_r, zero_add]
      rcases cbG s t (clO c) (clO d) (clO e) with h | h
      --> h : syC s t (mC (clO c) + mC (clO d) + mC (clO e)) = 6  ⊢ (long)
      · simp only [(hg s t (mO c+mO d+mO e)).base h, map_zero, LinearMap.zero_apply]
      --> h : sg (syC s t (mC (clO c) + mC (clO d) + mC (clO e))) = gs (tyC s (mC (clO c) + mC (clO d) + mC (clO e)))
      --> ⊢ (long)
      · rw [h]; rfl
  have h2 (s) := s4_l fun b c d e => A.pt B F s b c d e (alt (A.ga g s) b c d e)
  have h3 (s) := alt_l mO (fun _ => S.compl₂ Qp) (A.ga g s) (A.fa B s)
  --> h3 : ∀ (s : Bool), (s4 fun b c d e => ((LinearMap.compl₂ S Qp) (alt (A.ga g s) b c d e)) (f B A s b c d e)) = 4 * s4 fun b c d e => ((LinearMap.compl₂ S Qp) (A.ga g s b c d e)) (f B A s b c d e)
  have h4 := A.gam B g hg F
  --> h4 : ∀ (s : Bool), (s4 fun b c d e => ((Gam (gs (tyC s (mO b + mO c + mO d + mO e)))) (alt (A.ga g s) b c d e)) (alt (A.ga g s) b c d e)) ≤ 4 * s4 fun b c d e => ((Gam (gs (tyC s (mO b + mO c + mO d + mO e)))) (A.ga g s b c d e)) (A.ga g s b c d e)
  have h5 (s) := s4_y fun b c d e => Wi (wiC s (mO c+mO d+mO e) (clO b)) (A.f B s b c d e)
  --> h5 : ∀ (s : Bool), (s4 fun b c d e => Wi (wiC s (mO c + mO d + mO e) (clO b)) (f B A s b c d e) + Wi (wiC s (mO b + mO d + mO e) (clO c)) (f B A s c b d e) + Wi (wiC s (mO b + mO c + mO e) (clO d)) (f B A s d b c e) + Wi (wiC s (mO b + mO c + mO d) (clO e)) (f B A s e b c d)) = 4 * s4 fun b c d e => Wi (wiC s (mO c + mO d + mO e) (clO b)) (f B A s b c d e)
  simp only [e, AT.full, AT.one]
  simp only [s4_a, s4_m, LinearMap.compl₂_apply, Fintype.sum_bool] at h1 h2 h3 h5 ⊢
  --> h3 : ∀ (s : Bool), (s4 fun b c d e => (S (alt (A.ga g s) b c d e)) (Qp (f B A s b c d e))) = 4 * s4 fun b c d e => (S (A.ga g s b c d e)) (Qp (f B A s b c d e))
  --> h1 : rho * A.N ≤ 5 * ((s4 fun b c d e => ∑ a, … * A.p (true, Sum.inl a) b c d e ^ 2 - kk (t0 (mO b + mO c + mO d + mO e)) * (S (f B A true b c d e)) (f B A true b c d e)) + s4 fun b c d e => ∑ a, ee (t0 (mO b + mO c + mO d + mO e)) ↑a * A.p (false, Sum.inl a) b c d e ^ 2 - kk (t0 (mO b + mO c + mO d + mO e)) * (S (f B A false b c d e)) (f B A false b c d e))
  --> h5 : ∀ (s : Bool), ((((s4 …) + s4 fun b c d e => Wi (wiC s (mO b + mO d + mO e) (clO c)) (f B A s c b d e)) + s4 fun b c d e => Wi (wiC s (mO b + mO c + mO e) (clO d)) (f B A s d b c e)) + s4 fun b c d e => Wi (wiC s (mO b + mO c + mO d) (clO e)) (f B A s e b c d)) = 4 * s4 fun b c d e => Wi (wiC s (mO c + mO d + mO e) (clO b)) (f B A s b c d e)
  --> ⊢ (long)
  linarith [h2 true, h2 false, h3 true, h3 false, h4 true, h4 false, h5 true, h5 false]
lemma sy_same (s t K) (h : syC s t K/2 = 1) : s = t := by
  by_contra n
  --> n : ¬s = t  ⊢ False
  simp only [syC, ne_eq, n, not_false_eq_true, if_true, if_false] at h
  --> h : (if t0 K = 5 then 0 else if t0 K = 7 then 1 else if t0 K = 2 then 4 else if t0 K = 6 then 5 else 6) / 2 = 1
  split_ifs at h <;> omega
open Numerics in
lemma AT.main (F : Facts) : rho*A.N+5*A.full B (fun f => qf 15 Lz (zz f)) ≤ 5*A.one B (T-VV-Pv)+10*A.two B := by
  choose! g g' a a' h using fun s (hs : s < 7) => twob B F (fun _ h => Gam_nn F h) hs
  --> g g' : ℕ → Mt κ → κ → V;  a : ∀ s < 7, GoodG B s (g s);  a' : ∀ s < 7, GoodG B s (g' s)
  --> h : ∀ s < 7, ∀ (M M' : Mt κ), (∀ (k l : Fin 2 ⊕ κ), M' k l = -M l k) → (s / 2 = 1 → ∀ (k l : Fin 2 ⊕ κ), M l k = -M k l) → (∀ (a : Fin 2), ¬Act s ↑a → ∀ (k : Fin 2 ⊕ κ), M k (Sum.inl a) = 0) → (∀ (a : Fin 2), ¬Act s (2 + ↑a) → ∀ (k : Fin 2 ⊕ κ), M' k (Sum.inl a) = 0) → Half B s (g s M) M + Half B s (g' s M') M' ≤ Coul B M
  let G (i s t K) := bif ioC i s t K then g' (syC s t K) else g (syC s t K)
  let H (i s t c d e) := Half B (syC s t (mO c+mO d+mO e)) (G i s t (mO c+mO d+mO e) (A.M s t c d e)) (A.M s t c d e)
  have k (i) : _ ≤ _+20*∑ s, ∑ t, ∑ c, ∑ d, ∑ e, H i s t c d e := A.half B (G i) (fun s t K => by
    --> i s t : Bool;  K : ℕ  ⊢ GoodG B (syC s t K) (G i s t K)
    simp only [G]; cases ioC i s t K; exacts [a _ (sy_lt ..), a' _ (sy_lt ..)]) F
  --> k : ∀ (i : Bool), (rho * A.N + 5 * full B A fun f => qf 15 Lz (zz f)) ≤ 5 * one B A (T - VV - Pv) + 20 * ∑ s, ∑ t, ∑ c, ∑ d, ∑ e, H i s t c d e
  have l0 (i s t c d e) (z : ioC i s t (mO c+mO d+mO e) = false) : H i s t c d e+H (!i) t s c d e ≤ Coul B (A.M s t c d e) := by
    have x := cbS i s t (clO c) (clO d) (clO e)
    --> x : syC t s (mC (clO c) + mC (clO d) + mC (clO e)) = syC s t (mC (clO c) + mC (clO d) + mC (clO e)) ∧ ioC (!i) t s (mC (clO c) + mC (clO d) + mC (clO e)) = !ioC i s t (mC (clO c) + mC (clO d) + mC (clO e))
    have y := cbA i s t _ _ _ z
    --> y : ∀ (a : Fin 2), (¬Act (syC s t (mC (clO c) + mC (clO d) + mC (clO e))) ↑a → hsC (mC (clO c) + mC (clO d) + mC (clO e)) (some (t, a)) = true) ∧ (¬Act (syC s t (mC (clO c) + mC (clO d) + mC (clO e))) (2 + ↑a) → hsC (mC (clO c) + mC (clO d) + mC (clO e)) (some (s, a)) = true)
    simp only [H, G]; rw [x.1, x.2, z]
    --> ⊢ Half B (syC s t (mO c + mO d + mO e)) ((bif false then g' (syC s t (mO c + mO d + mO e)) else g (syC s t (mO c + mO d + mO e))) (A.M s t c d e)) (A.M s t c d e) + Half B (syC s t (mC (clO c) + mC (clO d) + mC (clO e))) ((bif !false then g' (syC s t (mC (clO c) + mC (clO d) + mC (clO e))) else g (syC s t (mC (clO c) + mC (clO d) + mC (clO e)))) (A.M t s c d e)) (A.M t s c d e) ≤ Coul B (A.M s t c d e)
    exact h _ (sy_lt ..) _ _ (fun k l => A.s ..) (fun u k l => by obtain rfl := sy_same _ _ _ u; exact A.s ..) (fun a n k => A.z3 ((y a).1 n)) fun a n k => A.z3 ((y a).2 n)
  have l1 (i s t c d e) : H i s t c d e+H (!i) t s c d e ≤ Coul B (A.M s t c d e) := by
    cases z : ioC i s t (mO c+mO d+mO e)
    --> z : ioC i s t (mO c + mO d + mO e) = false
    · exact l0 _ _ _ _ _ _ z
    --> z : ioC i s t (mO c + mO d + mO e) = true
    have := l0 (!i) t s c d e (by rw [(cbS ..).2, z]; /-> ⊢ (!true) = false -/ rfl)
    --> this : H (!i) t s c d e + H (!!i) s t c d e ≤ Coul B (A.M t s c d e)
    rwa [Bool.not_not, add_comm, show A.M t s c d e = fun k l => -A.M s t c d e l k from funext₂ fun _ _ => A.s .., Coul_tr] at this
  have l (i s t) : ∑ c, ∑ d, ∑ e, H i s t c d e+∑ c, ∑ d, ∑ e, H (!i) t s c d e ≤ ∑ c, ∑ d, ∑ e, Coul B (A.M s t c d e) := by
    simp only [← sum_add_distrib]; /-> ⊢ ∑ x, ∑ x_1, ∑ x_2, (H i s t x x_1 x_2 + H (!i) t s x x_1 x_2) ≤ ∑ c, ∑ d, ∑ e, Coul B (A.M s t c d e) -/ exact sum_le_sum fun _ _ => sum_le_sum fun _ _ => sum_le_sum fun _ _ => l1 ..
  have l := l true
  --> l : ∀ (s t : Bool), ∑ c, ∑ d, ∑ e, H true s t c d e + ∑ c, ∑ d, ∑ e, H (!true) t s c d e ≤ …
  simp only [AT.two, Fintype.sum_bool, Bool.not_true] at k l ⊢
  --> k : ∀ (i : Bool), … ≤ 5 * one B A (T - VV - Pv) + 20 * (∑ c, ∑ d, ∑ e, H i true true c d e + ∑ c, ∑ d, ∑ e, H i true false c d e + (∑ c, ∑ d, ∑ e, H i false true c d e + ∑ c, ∑ d, ∑ e, H i false false c d e))
  --> l : ∀ (s t : Bool), ∑ c, ∑ d, ∑ e, H true s t c d e + ∑ x, ∑ x_1, ∑ x_2, H false t s x x_1 x_2 ≤ …
  --> ⊢ … ≤ 5 * one B A (T - VV - Pv) + 10 * (∑ c, ∑ d, ∑ e, Coul B (A.M true true c d e) + ∑ c, ∑ d, ∑ e, Coul B (A.M true false c d e) + (∑ c, ∑ d, ∑ e, Coul B (A.M false true c d e) + ∑ c, ∑ d, ∑ e, Coul B (A.M false false c d e)))
  linarith [k true, k false, l true true, l true false, l false true, l false false]
lemma AT.full_le {q : V → ℝ} {K : V → ℝ} (h : ∀ f, q f ≤ K f) : A.full B q ≤ A.full B K :=
  sum_le_sum fun _ _ => s4_l fun _ _ _ _ => by split_ifs; /-> h✝ : t0 (mO x✝³ + mO x✝² + mO x✝¹ + mO x✝) = 8  ⊢ q (f B A x✝⁵ x✝³ x✝² x✝¹ x✝) ≤ K (f B A x✝⁵ x✝³ x✝² x✝¹ x✝) -/ exacts [h _, le_rfl]
open Numerics in
lemma AT.many (F : Facts) (z : A.f0 B false = 0) : rho*A.N+120*qf 15 Lz (zz (A.f0 B true)) ≤ 5*A.one B (T-VV-Pv)+10*A.two B ∧
    120*∑ k ∈ range 8, zz (A.f0 B true) k^2 ≤ 5*A.one B Pv ∧ 120*qf 15 (fun i j => Nl i j) (zz (A.f0 B true)) ≤ A.N := by
  have e (n M) : A.full B (fun f => qf n M (zz f)) = 24*qf n M (zz (A.f0 B true)) := by
    rw [A.full_eq B _ fun f => by simp [qf, zz]]; /-> ⊢ ∑ s, 24 * qf n M (zz (f0 B A s)) = 24 * qf n M (zz (f0 B A true)) -/ simp [z, qf, zz]
  refine ⟨?_, ?_, ?_⟩
  --> ⊢ rho * A.N + 120 * qf 15 Lz (zz (f0 B A true)) ≤ 5 * one B A (T - VV - Pv) + 10 * two B A
  · linarith [A.main B F, e 15 Lz]
  --> ⊢ 120 * ∑ k ∈ range 8, zz (f0 B A true) k ^ 2 ≤ 5 * one B A Pv
  · have a := e 8 fun i j => dl i j
    --> a : (full B A fun f => qf 8 (fun i j => dl i j) (zz f)) = 24 * qf 8 (fun i j => dl i j) (zz (f0 B A true))
    simp only [qf_d] at a
    --> a : (full B A fun f => ∑ i ∈ range 8, zz f i ^ 2) = 24 * ∑ i ∈ range 8, zz (f0 B A true) i ^ 2
    have : A.full B (fun f => ∑ k ∈ range 8, zz f k^2) ≤ A.one B Pv := sum_le_sum fun _ _ => s4_l fun _ _ _ _ => le_trans (by split_ifs; exacts [le_rfl, by positivity]) (vl_le F _)
    linarith
  --> ⊢ 120 * qf 15 (fun i j => Nl i j) (zz (f0 B A true)) ≤ A.N
  · have a := A.full_le B Nl_le
    --> a : (full B A fun f => qf 15 (fun i j => Nl i j) (zz f)) ≤ full B A fun f => (S f) f
    have b := A.st2 B (fun _ _ => 0) (fun t => if t = 8 then 1 else 0) (-1) fun a x b y => by interval_cases a <;> interval_cases b <;> norm_num
    --> b : -1 * A.N ≤ 5 * ∑ s, s4 fun b c d e => ∑ a, 0 * A.p (s, Sum.inl a) b c d e ^ 2 - (if t0 (mO b + mO c + mO d + mO e) = 8 then 1 else 0) * (S (f B A s b c d e)) (f B A s b c d e)
    rw [e] at a
    --> a : 24 * qf 15 (fun i j => Nl i j) (zz (f0 B A true)) ≤ full B A fun f => (S f) f
    simp only [zero_mul, sum_const_zero, zero_sub, ite_mul, one_mul, s4, sum_neg_distrib, AT.full] at a b
    --> a : … ≤ ∑ s, ∑ x, ∑ x_1, ∑ x_2, ∑ x_3, if t0 (mO x + mO x_1 + mO x_2 + mO x_3) = 8 then (S (f B A s x x_1 x_2 x_3)) (f B A s x x_1 x_2 x_3) else 0
    --> b : -1 * A.N ≤ 5 * -∑ x, ∑ x_1, ∑ x_2, ∑ x_3, ∑ x_4, if t0 (mO x_1 + mO x_2 + mO x_3 + mO x_4) = 8 then (S (f B A x x_1 x_2 x_3 x_4)) (f B A x x_1 x_2 x_3 x_4) else 0
    linarith
end

end Q end
-- Up
set_option maxRecDepth 10000 set_option maxHeartbeats 800000 noncomputable section namespace Q open MeasureTheory Real Finset Filter Topology
open Numerics in
def Ineq (n v h : ℝ) (z : ℕ → ℝ) := rho*n+12*qf 15 Lz z ≤ h-v ∧ 12*∑ k ∈ range 8, z k^2 ≤ v ∧ 12*qf 15 (fun i j => Nl i j) z ≤ n
lemma Ineq.cl {Y} [TopologicalSpace Y] {n v h : Y → ℝ} {z : ℕ → Y → ℝ} (a : Continuous n) (b : Continuous v) (c : Continuous h) (d : ∀ k, Continuous (z k)) : IsClosed {y | Ineq (n y) (v y) (h y) fun k => z k y} := by
  unfold Ineq qf
  --> ⊢ IsClosed[inst✝] {y | Numerics.rho * n y + 12 * ∑ i ∈ range 15, ∑ j ∈ range 15, (fun k => z k y) i * Numerics.Lz i j * (fun k => z k y) j ≤ h y - v y ∧ 12 * ∑ k ∈ range 8, (fun k => z k y) k ^ 2 ≤ v y ∧ 12 * ∑ i ∈ range 15, ∑ j ∈ range 15, (fun k => z k y) i * (fun i j => Numerics.Nl i j) i j * (fun k => z k y) j ≤ n y}
  exact (isClosed_le (by fun_prop) (by fun_prop)).and ((isClosed_le (by fun_prop) (by fun_prop)).and (isClosed_le (by fun_prop) (by fun_prop)))
def v5 (i : Fin 5) : BF W := (w5p i (Nu 2).ce).B
def h5 (i : Fin 5) : BF W := K5 i-∑ n ∈ range 3, Numerics.Zn n • (w5n i (Nu n).ce).B
lemma v5_ob : OB Pv v5 := OB.w (w := fun x => exp (-1.2*‖x-(Nu 2).ce‖^2)) (fun i => w5p i _) fun f g => by
  --> ⊢ HI (fun x => rexp (-1.2 * ‖x - (Nu 2).ce‖ ^ 2) * (ev f x * ev g x)) ((Pv f) g)
  have h : HI _ (Pv f g) := S_hi (mu (Nu 2).v f) (mu (Nu 2).v g)
  --> h : HI (fun x => ev ((mu (Nu 2).v) f) x * ev ((mu (Nu 2).v) g) x) ((Pv f) g)
  convert h using 2 with x
  --> x : Space
  --> ⊢ rexp (-1.2 * ‖x - (Nu 2).ce‖ ^ 2) * (ev f x * ev g x) = ev ((mu (Nu 2).v) f) x * ev ((mu (Nu 2).v) g) x
  have e : exp (-1.2*‖x-(Nu 2).ce‖^2) = (Nu 2).f x*(Nu 2).f x := by
    simp only [Ga.f, Ga.q_nr, show (Nu 2).c = 1 from z1, show (Nu 2).a = 0.6 from rfl, one_mul, ← exp_add]; congr 1; /-> ⊢ -1.2 * ‖x - (Nu 2).ce‖ ^ 2 = -0.6 * ‖x - (Nu 2).ce‖ ^ 2 + -0.6 * ‖x - (Nu 2).ce‖ ^ 2 -/ ring
  rw [e, ev_mu, ev_mu, ev_v]; /-> ⊢ (Nu 2).f x * (Nu 2).f x * (ev f x * ev g x) = (Nu 2).f x * ev f x * ((Nu 2).f x * ev g x) -/ ring
lemma h5_ob : OB (T-VV) h5 := K5_ob.sub (OB.sum (k := fun n => Vn (Nu n)) (fun n => OB.w (w := fun x => ‖x-(Nu n).ce‖⁻¹) (fun i => w5n i _) fun f g => by
  --> ⊢ HI (fun x => ‖x - (Nu n).ce‖⁻¹ * (ev f x * ev g x)) (((Vn (Nu n)) f) g)
  simpa only [Ga.q_nr, sqrt_sq (norm_nonneg _)] using Vn_hi (Nu n) f g) _ _)
def V5 : BF W := ∑ i, v5 i
def H5 : BF W := (∑ i, h5 i)+Ct5
def Z5 (k : ℕ) := N5 (pr ![FF k,cv 0,cv 1,cv 0,cv 1])
lemma Z5_ct (k) : Continuous (Z5 k) := N5_cb.ct continuous_const continuous_id
lemma V5_cb : CB V5 := CB.sum _ v5_ob.cb
lemma H5_cb : CB H5 := (CB.sum _ h5_ob.cb).add Ct5_cb
def uo (p : ℕ) : V := lc 126 (fun i => pp (850+i)) (Numerics.Oc p)
open Numerics in
lemma one_eq {w} {K : BF V} (h : ∀ i j, one0 w i j = K (pp (850+i)) (pp (850+j))) (p q) : Numerics.one w p q = K (uo p) (uo q) := by
  unfold uo; rw [lc_l]; /-> ⊢ one w p q = ∑ j ∈ range 126, Oc p j * (K (pp (850 + j))) (lc 126 (fun i => pp (850 + i)) (Oc q)) -/ simp only [lc_R, Numerics.one, one1, h]
lemma one_0 (p q) : Numerics.one 0 p q = S (uo p) (uo q) := one_eq (fun i j => by simp only [pp, S_v]; rfl) p q
lemma one_1 (p q) : Numerics.one 1 p q = Pv (uo p) (uo q) := one_eq (fun i j => by rw [← prb_eq]; rfl) p q
lemma one_2 (p q) : Numerics.one 2 p q = (T-VV) (uo p) (uo q) := one_eq (fun i j => by simp only [LinearMap.sub_apply, VV_s, pp, Vn_v, T_v]; rfl) p q
lemma mxmn {A B : ℕ → ℕ → ℝ} (h : ∀ u v, v ≤ u → A u v = B u v) (s : ∀ u v, B u v = B v u) (u v) : A (max u v) (min u v) = B u v := by
  rcases le_total u v with l | l <;> simp [l, h, s u v]
lemma sw4 (a b c d : ℕ → ℝ) (f : ℕ → ℕ → ℕ → ℕ → ℝ) {s : Finset ℕ} : ∑ i ∈ s, a i*∑ j ∈ s, b j*∑ k ∈ s, c k*∑ l ∈ s, d l*f i j k l = ∑ k ∈ s, c k*∑ l ∈ s, d l*∑ i ∈ s, a i*∑ j ∈ s, b j*f i j k l := by
  have := Finset.sum_comm (s := s ×ˢ s) (t := s ×ˢ s) (f := fun x y => a x.1*(b x.2*(c y.1*(d y.2*f x.1 x.2 y.1 y.2))))
  --> this : ∑ x ∈ s ×ˢ s, ∑ y ∈ s ×ˢ s, a x.1 * (b x.2 * (c y.1 * (d y.2 * f x.1 x.2 y.1 y.2))) = ∑ y ∈ s ×ˢ s, ∑ x ∈ s ×ˢ s, a x.1 * (b x.2 * (c y.1 * (d y.2 * f x.1 x.2 y.1 y.2)))
  simp only [Finset.sum_product] at this
  --> this : ∑ x ∈ s, ∑ x_1 ∈ s, ∑ x_2 ∈ s, ∑ x_3 ∈ s, a x * (b x_1 * (c x_2 * (d x_3 * f x x_1 x_2 x_3))) = ∑ x ∈ s, ∑ x_1 ∈ s, ∑ x_2 ∈ s, ∑ x_3 ∈ s, a x_2 * (b x_3 * (c x * (d x_1 * f x_2 x_3 x x_1)))
  simp only [Finset.mul_sum]; rw [this]
  --> ⊢ ∑ x ∈ s, ∑ x_1 ∈ s, ∑ x_2 ∈ s, ∑ x_3 ∈ s, a x_2 * (b x_3 * (c x * (d x_1 * f x_2 x_3 x x_1))) = ∑ x ∈ s, ∑ x_1 ∈ s, ∑ x_2 ∈ s, ∑ i ∈ s, c x * (d x_1 * (a x_2 * (b i * f x_2 i x x_1)))
  iterate 4 refine Finset.sum_congr rfl fun _ _ => ?_
  --> x✝⁷ : ℕ;  x✝⁶ : x✝⁷ ∈ s;  x✝⁵ : ℕ;  x✝⁴ : x✝⁵ ∈ s;  x✝³ : ℕ;  x✝² : x✝³ ∈ s;  x✝¹ : ℕ;  x✝ : x✝¹ ∈ s
  --> ⊢ a x✝³ * (b x✝¹ * (c x✝⁷ * (d x✝⁵ * f x✝³ x✝¹ x✝⁷ x✝⁵))) = c x✝⁷ * (d x✝⁵ * (a x✝³ * (b x✝¹ * f x✝³ x✝¹ x✝⁷ x✝⁵)))
  ring
open Numerics in
lemma er1_eq (u k s) : er1 u k s = ∑ l ∈ range 126, Oc s l*er0 u (ix k l) := by
  unfold er1; split_ifs with h; swap; /-> h : ¬erN u k = 0  ⊢ ∑ l ∈ range 126, Oc s l * er0 u (ix k l) = ∑ l ∈ range 126, Oc s l * er0 u (ix k l) -/ rfl
  --> h : erN u k = 0  ⊢ 0.0 = ∑ l ∈ range 126, Oc s l * er0 u (ix k l)
  unfold erN at h; split_ifs at h with g; swap; /-> g : ¬∑ l ∈ range 126, (u + 1 - ix k l) = 0;  h : 1.0 = 0 -/ norm_num at h
  --> g : ∑ l ∈ range 126, (u + 1 - ix k l) = 0;  h : 0.0 = 0
  rw [Finset.sum_eq_zero]; /-> ⊢ 0.0 = 0 -/ norm_num
  --> ⊢ ∀ x ∈ range 126, Oc s x * er0 u (ix k x) = 0
  intro l hl
  --> l : ℕ;  hl : l ∈ range 126  ⊢ Oc s l * er0 u (ix k l) = 0
  have := Finset.sum_eq_zero_iff.1 g l hl
  --> this : u + 1 - ix k l = 0
  rw [er0, if_pos (by omega)]; /-> ⊢ Oc s l * 0.0 = 0 -/ norm_num
open Numerics in
lemma er_eq (F : Facts) (r s q p) : er4 r s q p = Co (mu (uo p) (uo q)) (mu (uo r) (uo s)) := by
  let U (u) := mu (pp (850+p1 u)) (pp (850+p2 u))
  have a0 (u v) : erf0 u v = Co (U u) (U v) := by
    have : Co (U u) (U v) = UPc u*UPc v*UPv u*UPv v*Numerics.pot (UPa u*UPa v/(UPa u+UPa v)) (Numerics.dd (UPc u) (UPa u) (UPx u) (UPy u) (UPz u) (UPc v) (UPa v) (UPx v) (UPy v) (UPz v)) := by
      simp only [U, pp, mu_v, Co_v]; /-> ⊢ cou ((PG (850 + p1 u)).mul (PG (850 + p2 u))) ((PG (850 + p1 v)).mul (PG (850 + p2 v))) = … -/ rfl
    rw [this, erf0, potE_eq, UPw, UPw]; /-> ⊢ UPc u * UPv u * (UPc v * UPv v) * Numerics.pot (UPa u * UPa v / (UPa u + UPa v)) (Numerics.dd (UPc u) (UPa u) (UPx u) (UPy u) (UPz u) (UPc v) (UPa v) (UPx v) (UPy v) (UPz v)) = UPc u * UPc v * UPv u * UPv v * Numerics.pot (UPa u * UPa v / (UPa u + UPa v)) (Numerics.dd (UPc u) (UPa u) (UPx u) (UPy u) (UPz u) (UPc v) (UPa v) (UPx v) (UPy v) (UPz v)) -/ ring
  have a (u v) : Co (U u) (U v) = er0 u v+er0 v u := by
    simp only [er0, a0, Co_sy (U v) (U u)]
    --> ⊢ (Co (U u)) (U v) = (if u < v then 0.0 else if u = v then (Co (U u)) (U v) / 2 else (Co (U u)) (U v)) + if v < u then 0.0 else if v = u then (Co (U u)) (U v) / 2 else (Co (U u)) (U v)
    split_ifs <;> first | omega | (norm_num; done)
  have b (i) (hi : i < 126) (j) (hj : j < 126) : U (ix i j) = mu (pp (850+i)) (pp (850+j)) := by
    rcases f_pair F i hi j hj with h | h <;> simp only [U, h.1, h.2]; /-> h : p1 (ix i j) = j ∧ p2 (ix i j) = i  ⊢ (mu (pp (850 + j))) (pp (850 + i)) = (mu (pp (850 + i))) (pp (850 + j)) -/ exact mu_comm _ _
  have c (f r s) : Co f (mu (uo r) (uo s)) = ∑ k ∈ range 126, Oc r k*∑ l ∈ range 126, Oc s l*Co f (U (ix k l)) := by
    change mu.compr₂ (Co f) (lc _ _ _) (lc _ _ _) = _
    --> ⊢ ((mu.compr₂ (Co f)) (lc 126 (fun i => pp (850 + i)) (Oc r))) (lc 126 (fun i => pp (850 + i)) (Oc s)) = …
    rw [lc_l]; refine scr fun k hk => ?_; rw [lc_R]
    --> k : ℕ;  hk : k < 126
    --> ⊢ Oc r k * ∑ j ∈ range 126, Oc s j * ((mu.compr₂ (Co f)) (pp (850 + k))) (pp (850 + j)) = …
    exact congrArg _ (scr fun l hl => by rw [b k hk l hl]; /-> l : ℕ;  hl : l < 126  ⊢ Oc s l * ((mu.compr₂ (Co f)) (pp (850 + k))) (pp (850 + l)) = Oc s l * (Co f) ((mu (pp (850 + k))) (pp (850 + l))) -/ rfl)
  have d (f) : Co f (mu (uo p) (uo q)) = _ := c f p q
  --> d : ∀ (f : V), (Co f) ((mu (uo p)) (uo q)) = ∑ k ∈ range 126, Oc p k * ∑ l ∈ range 126, Oc q l * (Co f) (U (ix k l))
  rw [er4]; simp only [er5, er3, er2, er1_eq]
  --> ⊢ ∑ x ∈ range 126, Oc p x * ∑ x_1 ∈ range 126, Oc q x_1 * ∑ x_2 ∈ range 126, Oc r x_2 * ∑ l ∈ range 126, Oc s l * er0 (ix x x_1) (ix x_2 l) + ∑ x ∈ range 126, Oc r x * ∑ x_1 ∈ range 126, Oc s x_1 * ∑ x_2 ∈ range 126, Oc p x_2 * ∑ l ∈ range 126, Oc q l * er0 (ix x x_1) (ix x_2 l) = …
  rw [sw4 (Oc r) (Oc s) (Oc p) (Oc q) fun i j k l => er0 (ix i j) (ix k l), Co_sy, c]
  --> ⊢ … + ∑ k ∈ range 126, Oc p k * ∑ l ∈ range 126, Oc q l * ∑ i ∈ range 126, Oc r i * ∑ j ∈ range 126, Oc s j * er0 (ix i j) (ix k l) = ∑ k ∈ range 126, Oc p k * ∑ l ∈ range 126, Oc q l * (Co ((mu (uo r)) (uo s))) (U (ix k l))
  simp only [Co_sy (mu (uo r) (uo s)) (U _)]
  --> ⊢ … = ∑ x ∈ range 126, Oc p x * ∑ x_1 ∈ range 126, Oc q x_1 * (Co (U (ix x x_1))) ((mu (uo r)) (uo s))
  simp only [c, a, mul_add, sum_add_distrib]
def dtD (a b c d e : V) := pr ![a,b,c,d,e]-pr ![a,b,c,e,d]
def dtA (a b c d e : V) := dtD a b c d e-dtD b a c d e-dtD a c b d e-dtD c b a d e+dtD b c a d e+dtD c a b d e
lemma dtA_pa (a b c d e) : Pa5 (dtA a b c d e) := by
  have h (x) : ew (dtA a b c d e) x = (ev a (x 0)*(ev b (x 1)*ev c (x 2)-ev c (x 1)*ev b (x 2))-ev b (x 0)*(ev a (x 1)*ev c (x 2)-ev c (x 1)*ev a (x 2))+ev c (x 0)*(ev a (x 1)*ev b (x 2)-ev b (x 1)*ev a (x 2)))*(ev d (x 3)*ev e (x 4)-ev e (x 3)*ev d (x 4)) := by
    simp [dtA, dtD, ew_pr, Fin.prod_univ_five]; ring
  intro i j n s x; rw [h, h]; clear h
  --> i j : Fin 5;  n : i ≠ j;  s : ↑i < 3 ↔ ↑j < 3;  x : Fin 5 → Space  ⊢ (long)
  fin_cases i <;> fin_cases j <;> first | exact absurd rfl n | exact absurd s (by decide) | (simp [Equiv.swap_apply_def]; ring)
def ES5 : Submodule ℝ W where
  carrier := {f | Sm5 f}
  add_mem' a b := by simp only [Set.mem_setOf_eq, Sm5, map_add] at *; /-> a : ContDiff ℝ (↑⊤) (ew a✝);  b : ContDiff ℝ (↑⊤) (ew b✝)  ⊢ ContDiff ℝ (↑⊤) (ew a✝ + ew b✝) -/ exact ContDiff.add a b
  zero_mem' := by simp only [Set.mem_setOf_eq, Sm5, map_zero]; /-> ⊢ ContDiff ℝ (↑⊤) 0 -/ exact contDiff_const (c := (0:ℝ))
  smul_mem' c f a := by simp only [Set.mem_setOf_eq, Sm5, map_smul] at *; /-> a : ContDiff ℝ (↑⊤) (ew f)  ⊢ ContDiff ℝ (↑⊤) (c • ew f) -/ exact ContDiff.const_smul c a
lemma dtA_es (a b c d e) : dtA a b c d e ∈ ES5 := by
  have h (a) : pr a ∈ ES5 := pr_sm a
  have k {a b c d e} : dtD a b c d e ∈ ES5 := sub_mem (h _) (h _)
  exact add_mem (add_mem (sub_mem (sub_mem (sub_mem k k) k) k) k) k
lemma dtA_l {K : BF W} (h : ∀ p f g, K (Pm p f) (Pm p g) = K f g) {g} (P : Pa5 g) (a b c d e) : K (dtA a b c d e) g = 12*K (pr ![a,b,c,d,e]) g := by
  have s (i j : Fin 5) (n : i ≠ j) (e : i.val < 3 ↔ j.val < 3) (a b : Fin 5 → V) (k : ∀ l, b l = a (Equiv.swap i j l)) : K (pr b) g = -K (pr a) g := by
    rw [← h (Equiv.swap i j), show b = a ∘ Equiv.swap i j from funext k, Pm_pr, P.sw n e, map_neg]
  have s1 (a b c) := s 0 1 (by decide) (by decide) ![a,b,c,d,e] ![b,a,c,d,e] fun l => by fin_cases l <;> rfl
  --> s1 : ∀ (a b c : V), (K (pr ![b, a, c, d, e])) g = -(K (pr ![a, b, c, d, e])) g
  have s2 (a b c) := s 1 2 (by decide) (by decide) ![a,b,c,d,e] ![a,c,b,d,e] fun l => by fin_cases l <;> rfl
  --> s2 : ∀ (a b c : V), (K (pr ![a, c, b, d, e])) g = -(K (pr ![a, b, c, d, e])) g
  have s3 (a b c) := s 3 4 (by decide) (by decide) ![a,b,c,d,e] ![a,b,c,e,d] fun l => by fin_cases l <;> rfl
  --> s3 : ∀ (a b c : V), (K (pr ![a, b, c, e, d])) g = -(K (pr ![a, b, c, d, e])) g
  simp only [dtA, dtD, map_add, map_sub, LinearMap.add_apply, LinearMap.sub_apply, s3]
  --> ⊢ (K (pr ![a, b, c, d, e])) g - -(K (pr ![a, b, c, d, e])) g - ((K (pr ![b, a, c, d, e])) g - -(K (pr ![b, a, c, d, e])) g) - ((K (pr ![a, c, b, d, e])) g - -(K (pr ![a, c, b, d, e])) g) - ((K (pr ![c, b, a, d, e])) g - -(K (pr ![c, b, a, d, e])) g) + ((K (pr ![b, c, a, d, e])) g - -(K (pr ![b, c, a, d, e])) g) + ((K (pr ![c, a, b, d, e])) g - -(K (pr ![c, a, b, d, e])) g) = 12 * (K (pr ![a, b, c, d, e])) g
  linarith [s1 a b c, s2 a b c, s1 a c b, s2 b a c, s1 b c a]
open Numerics in
def dtt (d : ℕ) := dtA (uo (dt d 0)) (uo (dt d 1)) (uo (dt d 2)) (uo (dt d 3)) (uo (dt d 4))
def tr5 (a : ℕ) := lc 2600 dtt (Numerics.co a)
lemma tr5_m (a) : tr5 a ∈ ES5 ⊓ PS5 := Submodule.sum_mem _ fun _ _ => Submodule.smul_mem (ES5 ⊓ PS5) _ (Submodule.mem_inf.2 ⟨dtA_es _ _ _ _ _, dtA_pa _ _ _ _ _⟩)
open Numerics in
lemma UM_eq {K : BF W} {w} (c : CB K) (h : ∀ p f g, K (Pm p f) (Pm p g) = K f g) (e : ∀ a b c d e f g h i j, el w a b c d e f g h i j = K (pr ![uo a,uo b,uo c,uo d,uo e]) (pr ![uo f,uo g,uo h,uo i,uo j])) (a b) : K (tr5 a) (tr5 b) = 12*UM w a b := by
  have m := mxmn (A := DM w) (B := fun u v => K (dtt u) (dtt v)/12) (fun u v l => by
    --> u v : ℕ;  l : v ≤ u  ⊢ DM w u v = (K (dtt u)) (dtt v) / 12
    unfold dtt; rw [dtA_l h (dtA_pa _ _ _ _ _)]; simp only [DM, if_pos l, elA, elD, e, dtA, dtD, map_add, map_sub]; ring) fun _ _ => by rw [c.s]
  --> m : ∀ (u v : ℕ), DM w (max u v) (min u v) = (K (dtt u)) (dtt v) / 12
  unfold tr5; rw [lc_l]; simp only [lc_R, UM, DM1, m, mul_sum]
  --> ⊢ ∑ x ∈ range 2600, ∑ i ∈ range 2600, co a x * (co b i * (K (dtt x)) (dtt i)) = ∑ x ∈ range 2600, ∑ i ∈ range 2600, 12 * (co a x * (co b i * ((K (dtt x)) (dtt i) / 12)))
  exact sc fun _ => sc fun _ => by ring
lemma er5 (f : Fin 5 → ℝ) (i) : ∏ j ∈ univ.erase i, f j = ∏ j, if j = i then 1 else f j := by
  rw [← filter_ne', prod_filter]; /-> ⊢ (∏ a, if a ≠ i then f a else 1) = ∏ j, if j = i then 1 else f j -/ simp
lemma tr5_N (a b) : N5 (tr5 a) (tr5 b) = 12*Numerics.UM 0 a b := UM_eq N5_cb N5_pm (by
  --> ⊢ ∀ (a b c d e f g h i j : ℕ), Numerics.el 0 a b c d e f g h i j = (N5 (pr ![uo a, uo b, uo c, uo d, uo e])) (pr ![uo f, uo g, uo h, uo i, uo j])
  intros; simp [Numerics.el, one_0, N5_pr, Fin.prod_univ_five]) a b
lemma tr5_V (a b) : V5 (tr5 a) (tr5 b) = 12*Numerics.UM 1 a b := UM_eq V5_cb v5_ob.tpm (by
  --> ⊢ ∀ (a b c d e f g h i j : ℕ), Numerics.el 1 a b c d e f g h i j = (V5 (pr ![uo a, uo b, uo c, uo d, uo e])) (pr ![uo f, uo g, uo h, uo i, uo j])
  intros; simp only [V5, LinearMap.sum_apply, v5_ob.pr, er5, Fin.prod_univ_five]; simp only [Fin.sum_univ_five]
  simp [Numerics.el, Numerics.el1, one_0, one_1, z0]; ring) a b
lemma tr5_H (F : Facts) (a b) : H5 (tr5 a) (tr5 b) = 12*Numerics.UM 2 a b := UM_eq H5_cb (fun p f g => congrArg₂ (·+·) (h5_ob.tpm p f g) (Ct5_pm p f g)) (by
  --> ⊢ ∀ (a b c d e f g h i j : ℕ), Numerics.el 2 a b c d e f g h i j = (H5 (pr ![uo a, uo b, uo c, uo d, uo e])) (pr ![uo f, uo g, uo h, uo i, uo j])
  intros; simp (disch := decide) only [H5, Ct5, LinearMap.add_apply, LinearMap.sum_apply, h5_ob.pr, C5_pr, er5, Fin.prod_univ_five]; simp only [Fin.sum_univ_five]
  simp [Numerics.el, Numerics.el1, Numerics.el2, one_0, one_2, er_eq F]; ring) a b
open Numerics in
lemma tr5_Z (k a) : Z5 k (tr5 a) = ZT k a := by
  have p (i p) : po i p = S (pp i) (uo p) := by simp only [uo, lc_R, pp, S_v]; /-> ⊢ po i p = ∑ x ∈ range 126, Oc p x * ov (PG i) (PG (850 + x)) -/ rfl
  have f (k q) : fo k q = S (FF k) (uo q) := by simp only [fo, p, FF, lc_l]
  have c (k q) : cvo k q = S (cv k) (uo q) := by simp only [cvo, p, cv, lc_l]
  unfold Z5 tr5 ZT; rw [lc_R]; refine sc fun d => congrArg _ ?_
  --> d : ℕ  ⊢ (N5 (pr ![FF k, cv 0, cv 1, cv 0, cv 1])) (dtt d) = zd k d
  simp [zd, zd2, f, c, dtt, dtA, dtD, N5_pr, Fin.prod_univ_five]; ring

end Q end
-- Ce
set_option maxRecDepth 10000 set_option maxHeartbeats 800000 noncomputable section namespace Q open MeasureTheory Real Finset Filter Topology
structure Pre (E : Type) [AddCommGroup E] [Module ℝ E] where
  N : BF E
  V : BF E
  H : BF E
  z : ℕ → E →ₗ[ℝ] ℝ
  t : ℕ → E
  sN : ∀ f g, N f g = N g f
  sV : ∀ f g, V f g = V g f
  sH : ∀ f g, H f g = H g f
  v5 : ∀ f, V f f ≤ 5*N f f
  iq : ∀ f, Ineq (N f f) (V f f) (H f f) fun k => z k f
  tN : ∀ a b, N (t a) (t b) = 12*Numerics.UM 0 a b
  tV : ∀ a b, V (t a) (t b) = 12*Numerics.UM 1 a b
  tH : ∀ a b, H (t a) (t b) = 12*Numerics.UM 2 a b
  tz : ∀ k a, z k (t a) = Numerics.ZT k a
  e : ℝ
  ge : ∀ f, e*N f f ≤ H f f
lemma exbox {g : ℕ → ℝ} {x} (a : g 0 ≤ x) (n) (b : x < g n) : ∃ i < n, g i ≤ x ∧ x < g (i+1) := by
  induction n with
  | zero => linarith
  | succ n ih =>
    rcases lt_or_ge x (g n) with h | h
    · obtain ⟨i, l, k⟩ := ih h; exact ⟨i, by omega, k⟩
    · exact ⟨n, by omega, h, b⟩
lemma lf_del {n k x} (h : k < n) : lf n (fun j => Numerics.dl k j) x = x k := lf_dl h
lemma qf_con {n m x} {A M : ℕ → ℕ → ℝ} : qf n (fun p q => ∑ k ∈ range m, A k p*∑ l ∈ range m, M k l*A l q) x = qf m M fun k => lf n (A k) x := by
  have e (k l p q) : A k p*(M k l*A l q) = M k l*(A k p*A l q) := by ring
  simp only [mul_sum, e, qf_sum, qf_mul, qf_rk]; /-> ⊢ ∑ x_1 ∈ range m, ∑ x_2 ∈ range m, M x_1 x_2 * (lf n (fun i => A x_1 i) x * lf n (fun i => A x_2 i) x) = qf m M fun k => lf n (A k) x -/ exact sc fun _ => sc fun _ => by ring
namespace Pre
variable {E : Type} [AddCommGroup E] [Module ℝ E] (P : Pre E)
lemma V0 (f) : 0 ≤ P.V f f := le_trans (by positivity) (P.iq f).2.1
lemma N0 (f) : 0 ≤ P.N f f := by linarith [P.V0 f, P.v5 f]
def K : BF E := P.H-P.e • P.N
lemma Ke (f g) : P.K f g = P.H f g-P.e*P.N f g := rfl
lemma K0 (f) : 0 ≤ P.K f f := sub_nonneg.2 (P.ge f)
lemma sK (f g) : P.K f g = P.K g f := by rw [Ke, Ke, P.sH, P.sN]
def B (w : ℕ) := if w = 0 then P.N else if w = 1 then P.V else P.K
lemma B0 : P.B 0 = P.N := rfl
lemma B1 : P.B 1 = P.V := rfl
lemma B2 : P.B 2 = P.K := rfl
def x (f : E) (p : ℕ) := (if p < 15 then P.z p else P.B ((p-15)/3) (P.t ((p-15)%3))) f
lemma xB (f) {w a} (h : w < 3) (k : a < 3) : lf 24 (fun j => Numerics.dl (15+3*w+a) j) (P.x f) = P.B w (P.t a) f := by
  rw [lf_del (by omega), x, if_neg (by omega), show (15+3*w+a-15)/3 = w by omega, show (15+3*w+a-15)%3 = a by omega]
lemma xC (f) (w) (h : w < 3) (C : ℕ → ℕ → ℝ) : qf 24 (fun p q => ∑ a ∈ range 3, C a p*Numerics.dl (15+3*w+a) q) (P.x f) = P.B w (lc 3 P.t fun a => lf 24 (C a) (P.x f)) f := by
  rw [lc_l, qf_sum]; /-> ⊢ ∑ k ∈ range 3, qf 24 (fun i j => C k i * Numerics.dl (15 + 3 * w + k) j) (P.x f) = ∑ j ∈ range 3, lf 24 (C j) (P.x f) * ((P.B w) (P.t j)) f -/ exact scr fun a k => by rw [qf_rk, P.xB f h k]
lemma s3 (f : ℕ → ℝ) : ∑ i ∈ range 3, f i = f 0+f 1+f 2 := by simp [sum_range_succ]
open Numerics in
lemma qT (b c) : qf 3 (fT b 0) c = P.N (lc 3 P.t c) (lc 3 P.t c) ∧ qf 3 (fT b 1) c = P.V (lc 3 P.t c) (lc 3 P.t c) ∧ (feg b ≤ P.e → P.K (lc 3 P.t c) (lc 3 P.t c) ≤ qf 3 (fT b 2) c) := by
  refine ⟨?_, ?_, fun h => ?_⟩
  --> ⊢ qf 3 (fT b 0) c = (P.N (lc 3 P.t c)) (lc 3 P.t c)
  · rw [← lc_q]; /-> ⊢ qf 3 (fT b 0) c = qf 3 (fun i j => (P.N (P.t i)) (P.t j)) c -/ exact qf_c (fun _ _ _ _ => by simp [fT, dl, z0, P.tN]) fun _ _ => rfl
  --> ⊢ qf 3 (fT b 1) c = (P.V (lc 3 P.t c)) (lc 3 P.t c)
  · rw [← lc_q]; /-> ⊢ qf 3 (fT b 1) c = qf 3 (fun i j => (P.V (P.t i)) (P.t j)) c -/ exact qf_c (fun _ _ _ _ => by simp [fT, dl, z0, P.tV]) fun _ _ => rfl
  --> h : feg b ≤ P.e  ⊢ (P.K (lc 3 P.t c)) (lc 3 P.t c) ≤ qf 3 (fT b 2) c
  have : qf 3 (fT b 2) c = (P.H-feg b • P.N) (lc 3 P.t c) (lc 3 P.t c) := by
    rw [← lc_q]; /-> ⊢ qf 3 (fT b 2) c = qf 3 (fun i j => ((P.H - feg b • P.N) (P.t i)) (P.t j)) c -/ exact qf_c (fun _ _ _ _ => by simp [fT, dl, z1, P.tN, P.tH]) fun _ _ => rfl
  rw [this]; /-> ⊢ (P.K (lc 3 P.t c)) (lc 3 P.t c) ≤ ((P.H - feg b • P.N) (lc 3 P.t c)) (lc 3 P.t c) -/ exact sub_le_sub_left (mul_le_mul_of_nonneg_right h (P.N0 _)) _
open Numerics in
lemma qM (z) : qf 15 (fM 0) z = 12*qf 15 Lz z ∧ qf 15 (fM 1) z = 12*∑ k ∈ range 8, z k^2 ∧ qf 15 (fM 2) z = 12*qf 15 (fun i j => Nl i j) z ∧ qf 15 (fM 3) z = 0 := by
  refine ⟨?_, ?_, ?_, by simp [qf, fM, z0]⟩
  --> ⊢ qf 15 (fM 0) z = 12 * qf 15 Lz z
  · rw [← qf_mul]; /-> ⊢ qf 15 (fM 0) z = qf 15 (fun i j => 12 * Lz i j) z -/ exact qf_c (fun _ _ _ _ => by simp [fM]) fun _ _ => rfl
  --> ⊢ qf 15 (fM 1) z = 12 * ∑ k ∈ range 8, z k ^ 2
  · have : qf 15 (fM 1) z = qf 15 (fun i j => (if i = j then 1.0 else 0.0)*(12*if i < 8 then 1 else 0)) z := qf_c (fun _ _ _ _ => by simp only [fM, dl]; split_ifs <;> first | omega | contradiction | norm_num) fun _ _ => rfl
    rw [this, qf_dg]; simp only [sum_range_succ]; norm_num; /-> ⊢ 12 * z 0 ^ 2 + 12 * z 1 ^ 2 + 12 * z 2 ^ 2 + 12 * z 3 ^ 2 + 12 * z 4 ^ 2 + 12 * z 5 ^ 2 + 12 * z 6 ^ 2 + 12 * z 7 ^ 2 = 12 * (z 0 ^ 2 + z 1 ^ 2 + z 2 ^ 2 + z 3 ^ 2 + z 4 ^ 2 + z 5 ^ 2 + z 6 ^ 2 + z 7 ^ 2) -/ ring
  --> ⊢ qf 15 (fM 2) z = 12 * qf 15 (fun i j => Nl i j) z
  · rw [← qf_mul]; /-> ⊢ qf 15 (fM 2) z = qf 15 (fun i j => 12 * Nl i j) z -/ exact qf_c (fun _ _ _ _ => by simp [fM]) fun _ _ => rfl
open Numerics in
lemma qR {b} (h : feg b ≤ P.e ∧ P.e < feg (b+1)) {i} (hi : i < 4) (f) : qf 24 (fR b i) (P.x f) ≤ fb b i 0*P.N f f+fb b i 1*P.V f f+fb b i 2*P.K f f := by
  have m (g) : qf 15 (fM i) (fun k => P.z k g) ≤ fb b i 0*P.N g g+fb b i 1*P.V g g+fb b i 2*P.K g g := by
    obtain ⟨a, b, c⟩ := P.iq g; obtain ⟨m0, m1, m2, m3⟩ := qM fun k => P.z k g
    --> h : feg b✝ ≤ P.e ∧ P.e < feg (b✝ + 1)
    --> a : (rho * (P.N g) g + 12 * qf 15 Lz fun k => (P.z k) g) ≤ (P.H g) g - (P.V g) g
    --> b : 12 * ∑ k ∈ range 8, (fun k => (P.z k) g) k ^ 2 ≤ (P.V g) g
    --> c : (12 * qf 15 (fun i j => Nl i j) fun k => (P.z k) g) ≤ (P.N g) g
    --> m0 : (qf 15 (fM 0) fun k => (P.z k) g) = 12 * qf 15 Lz fun k => (P.z k) g
    --> m1 : (qf 15 (fM 1) fun k => (P.z k) g) = 12 * ∑ k ∈ range 8, (P.z k) g ^ 2
    --> m2 : (qf 15 (fM 2) fun k => (P.z k) g) = 12 * qf 15 (fun i j => Nl i j) fun k => (P.z k) g
    --> m3 : (qf 15 (fM 3) fun k => (P.z k) g) = 0
    --> ⊢ (qf 15 (fM i) fun k => (P.z k) g) ≤ fb b✝ i 0 * (P.N g) g + fb b✝ i 1 * (P.V g) g + fb b✝ i 2 * (P.K g) g
    have := mul_le_mul_of_nonneg_right h.2.le (P.N0 g); have := P.K0 g; have := P.Ke g g
    --> this✝¹ : P.e * (P.N g) g ≤ feg (b✝ + 1) * (P.N g) g;  this✝ : 0 ≤ (P.K g) g
    --> this : (P.K g) g = (P.H g) g - P.e * (P.N g) g
    interval_cases i <;> simp [fb, dl, z0, z1] <;> linarith
  have p : 0 ≤ fb b i 2 := by interval_cases i <;> simp [fb, dl, z0, z1]
  unfold fR; rw [qf_sub, qf_con, qf_sum, s3]
  simp only [qf_mul, qf_add, qf_con, P.xC f 0 (by omega), P.xC f 1 (by omega), P.xC f 2 (by omega), B0, B1, B2]
  --> ⊢ (qf 15 (fM i) fun k => lf 24 (fZ b i k) (P.x f)) - (fb b i 0 * (2 * (P.N (lc 3 P.t fun a => lf 24 (fC b i a) (P.x f))) f + qf 3 (fT b 0) fun a => lf 24 (fC b i a) (P.x f)) + fb b i 1 * (2 * (P.V (lc 3 P.t fun a => lf 24 (fC b i a) (P.x f))) f + qf 3 (fT b 1) fun a => lf 24 (fC b i a) (P.x f)) + fb b i 2 * (2 * (P.K (lc 3 P.t fun a => lf 24 (fC b i a) (P.x f))) f + qf 3 (fT b 2) fun a => lf 24 (fC b i a) (P.x f))) ≤ …
  obtain ⟨t0, t1, t2⟩ := P.qT b fun a => lf 24 (fC b i a) (P.x f)
  --> t0 : (qf 3 (fT b 0) fun a => lf 24 (fC b i a) (P.x f)) = (P.N (lc 3 P.t fun a => lf 24 (fC b i a) (P.x f))) (lc 3 P.t fun a => lf 24 (fC b i a) (P.x f))
  --> t1 : (qf 3 (fT b 1) fun a => lf 24 (fC b i a) (P.x f)) = (P.V (lc 3 P.t fun a => lf 24 (fC b i a) (P.x f))) (lc 3 P.t fun a => lf 24 (fC b i a) (P.x f))
  --> t2 : feg b ≤ P.e → (P.K (lc 3 P.t fun a => lf 24 (fC b i a) (P.x f))) (lc 3 P.t fun a => lf 24 (fC b i a) (P.x f)) ≤ qf 3 (fT b 2) fun a => lf 24 (fC b i a) (P.x f)
  have t2 := mul_le_mul_of_nonneg_left (t2 h.1) p
  --> t2 : fb b i 2 * … ≤ fb b i 2 * …
  rw [qf_x (n := 15) (y := fun k => P.z k (f+lc 3 P.t fun a => lf 24 (fC b i a) (P.x f))) fun k hk => by
    --> k : ℕ;  hk : k < 15
    --> ⊢ lf 24 (fZ b i k) (P.x f) = (P.z k) (f + lc 3 P.t fun a => lf 24 (fC b i a) (P.x f))
    unfold fZ; simp only [lf_add, lf_sum, lf_mul]; rw [lf_del (by omega)]; simp [Pre.x, hk, lc, P.tz, mul_comm], t0, t1]
  --> ⊢ (qf 15 (fM i) fun k => (P.z k) (f + lc 3 P.t fun a => lf 24 (fC b i a) (P.x f))) - (fb b i 0 * (… + (P.N …) …) + fb b i 1 * (2 * (P.V (lc 3 P.t fun a => lf 24 (fC b i a) (P.x f))) f + (P.V (lc 3 P.t fun a => lf 24 (fC b i a) (P.x f))) (lc 3 P.t fun a => lf 24 (fC b i a) (P.x f))) + fb b i 2 * (2 * (P.K (lc 3 P.t fun a => lf 24 (fC b i a) (P.x f))) f + …)) ≤ …
  generalize lc 3 P.t _ = g at *
  --> g : E;  t0 : (qf 3 (fT b 0) fun a => lf 24 (fC b i a) (P.x f)) = (P.N g) g
  --> t1 : (qf 3 (fT b 1) fun a => lf 24 (fC b i a) (P.x f)) = (P.V g) g
  --> t2✝ : feg b ≤ P.e → (P.K g) g ≤ qf 3 (fT b 2) fun a => lf 24 (fC b i a) (P.x f)
  --> t2 : fb b i 2 * (P.K g) g ≤ fb b i 2 * qf 3 (fT b 2) fun a => lf 24 (fC b i a) (P.x f)
  --> ⊢ (qf 15 (fM i) fun k => (P.z k) (f + g)) - (fb b i 0 * (2 * (P.N g) f + (P.N g) g) + fb b i 1 * (2 * (P.V g) f + (P.V g) g) + fb b i 2 * (2 * (P.K g) f + …)) ≤ …
  have := m (f+g)
  --> this : (qf 15 (fM i) fun k => (P.z k) (f + g)) ≤ fb b i 0 * (P.N (f + g)) (f + g) + fb b i 1 * (P.V (f + g)) (f + g) + fb b i 2 * (P.K (f + g)) (f + g)
  conv_rhs at this => simp only [map_add, LinearMap.add_apply, P.sN f g, P.sV f g, P.sK f g]
  --> this : … ≤ fb b i 0 * ((P.N f) f + (P.N g) f + ((P.N g) f + (P.N g) g)) + fb b i 1 * ((P.V f) f + (P.V g) f + ((P.V g) f + (P.V g) g)) + fb b i 2 * ((P.K f) f + (P.K g) f + ((P.K g) f + (P.K g) g))
  push_cast; linarith
structure Gs (u : E) : Prop where
  n : P.N u u = 1
  k : ∀ f, P.K f u = 0
variable {P} {u : E}
lemma Gs.k' (g : P.Gs u) (f) : P.K u f = 0 := by rw [P.sK, g.k]
open Numerics in
lemma Gs.box (g : P.Gs u) (F : Facts) : ∃ b < 60, feg b ≤ P.e ∧ P.e < feg (b+1) := by
  obtain ⟨a, b, c, d⟩ := f_fends F
  --> a : 0 < UM 0 0 0;  b : UM 2 0 0 < feg 60 * UM 0 0 0;  c : feg 0 < rho
  --> d : psd 15 fun k l => fM 0 k l + fM 1 k l + (rho - feg 0) * fM 2 k l
  refine exbox ?_ _ ?_
  --> ⊢ feg 0 ≤ P.e
  · have d := psq d fun k => P.z k u
    --> d : 0 ≤ qf 15 (fun k l => fM 0 k l + fM 1 k l + (rho - feg 0) * fM 2 k l) fun k => (P.z k) u
    obtain ⟨i, j, k⟩ := P.iq u; obtain ⟨m0, m1, m2, -⟩ := qM fun k => P.z k u
    --> i : (rho * (P.N u) u + 12 * qf 15 Lz fun k => (P.z k) u) ≤ (P.H u) u - (P.V u) u
    --> j : 12 * ∑ k ∈ range 8, (fun k => (P.z k) u) k ^ 2 ≤ (P.V u) u
    --> k : (12 * qf 15 (fun i j => Nl i j) fun k => (P.z k) u) ≤ (P.N u) u
    --> m0 : (qf 15 (fM 0) fun k => (P.z k) u) = 12 * qf 15 Lz fun k => (P.z k) u
    --> m1 : (qf 15 (fM 1) fun k => (P.z k) u) = 12 * ∑ k ∈ range 8, (P.z k) u ^ 2
    --> m2 : (qf 15 (fM 2) fun k => (P.z k) u) = 12 * qf 15 (fun i j => Nl i j) fun k => (P.z k) u
    simp only [qf_add, qf_mul, m0, m1, m2] at d
    --> d : 0 ≤ (12 * qf 15 Lz fun k => (P.z k) u) + 12 * ∑ k ∈ range 8, (P.z k) u ^ 2 + (rho - feg 0) * (12 * qf 15 (fun i j => Nl i j) fun k => (P.z k) u)
    have := g.k u; rw [Ke] at this; rw [g.n] at *
    --> i : (rho * 1 + 12 * qf 15 Lz fun k => (P.z k) u) ≤ (P.H u) u - (P.V u) u
    --> k : (12 * qf 15 (fun i j => Nl i j) fun k => (P.z k) u) ≤ 1;  this : (P.H u) u - P.e * 1 = 0
    linarith [mul_le_mul_of_nonneg_left k (sub_pos.2 c).le]
  --> ⊢ P.e < feg 60
  · have := P.ge (P.t 0); rw [P.tN, P.tH] at this; (try push_cast at a); /-> this : P.e * (12 * UM 0 0 0) ≤ 12 * UM 2 0 0 -/ nlinarith
open Numerics in
lemma Gs.qP (g : P.Gs u) {n y} (l : 24 ≤ n) (h : ∀ p < 24, y p = P.x u p) : qf n fP y = 0 := by
  unfold fP; simp only [qf_mul, qf_sum, qf_rk]
  --> ⊢ 1000000 * ∑ x ∈ range 3, lf n (fun i => dl (15 + 3 * 2 + x) i) y * lf n (fun i => dl (15 + 3 * 2 + x) i) y = 0
  rw [sum_eq_zero, mul_zero]; intro a k; rw [mem_range] at k
  --> a : ℕ;  k : a < 3
  --> ⊢ lf n (fun i => dl (15 + 3 * 2 + a) i) y * lf n (fun i => dl (15 + 3 * 2 + a) i) y = 0
  have := P.xB u (w := 2) (by omega) k
  --> this : lf 24 (fun j => dl (15 + 3 * 2 + a) j) (P.x u) = ((P.B 2) (P.t a)) u
  rw [lf_del (by omega)] at this ⊢; /-> this : P.x u (15 + 3 * 2 + a) = ((P.B 2) (P.t a)) u  ⊢ y (15 + 3 * 2 + a) * y (15 + 3 * 2 + a) = 0 -/ rw [h _ (by omega), this, B2, g.k, mul_zero]
lemma kron (w x y : ℕ → ℝ) (R : ℕ → ℕ → ℝ) : qf 48 (fun p q => w (p/24)*R (p%24) (q%24)*w (q/24)) (cat 24 x y) = qf 24 R fun p => w 0*x p+w 1*y p := by
  have s (f : ℕ → ℝ) : ∑ i ∈ range 48, f i = ∑ i ∈ range 24, (f i+f (24+i)) := by rw [sum_add_distrib]; /-> ⊢ ∑ i ∈ range 48, f i = ∑ x ∈ range 24, f x + ∑ x ∈ range 24, f (24 + x) -/ exact sum_range_add f 24 24
  unfold qf; simp only [s, ← sum_add_distrib]; refine scr fun i h => scr fun j k => ?_
  --> i : ℕ;  h : i < 24;  j : ℕ;  k : j < 24  ⊢ (long)
  simp [cat_r, cat_l h, cat_l k, Nat.div_eq_of_lt h, Nat.div_eq_of_lt k, Nat.mod_eq_of_lt h, Nat.mod_eq_of_lt k]; /-> ⊢ x i * (w 0 * R i j * w 0) * x j + x i * (w 0 * R i j * w 1) * y j + (y i * (w 1 * R i j * w 0) * x j + y i * (w 1 * R i j * w 1) * y j) = (w 0 * x i + w 1 * y i) * R i j * (w 0 * x j + w 1 * y j) -/ ring
lemma lin2 {a b x y v : ℝ} (h : x ≤ v ∧ v < y) (p : 0 ≤ a+b*x) (q : 0 ≤ a+b*y) : 0 ≤ a+b*v := by
  rcases le_total 0 b with k | k <;> nlinarith [h.1, h.2]
lemma up0 {k n l c h K N W : ℝ} (k0 : 0 < k) (n0 : n < 0) (l0 : l < 0) (h0 : 0 < h) (N0 : 0 ≤ N) (hc : 2*c*k ≤ h*l^2) (m : ∀ t, 0 ≤ (k*K+n*N)*(t*t)+2*l*W*t+c) : N ≤ k/ -n*K ∧ 2*W^2 ≤ h*K := by
  have l2 : 0 < l^2 := sq_pos_of_neg l0
  have d := discrim_le_zero (a := 2*k*(k*K+n*N)) (b := 4*k*l*W) (c := h*l^2) fun t => by linarith [mul_nonneg k0.le (m t)]
  --> d : discrim (2 * k * (k * K + n * N)) (4 * k * l * W) (h * l ^ 2) ≤ 0
  unfold discrim at d
  --> d : (4 * k * l * W) ^ 2 - 4 * (2 * k * (k * K + n * N)) * (h * l ^ 2) ≤ 0
  have e : 2*k*W^2 ≤ h*(k*K+n*N) := le_of_mul_le_mul_left (by linarith) (mul_pos k0 l2)
  constructor
  --> ⊢ N ≤ k / -n * K
  · rw [div_mul_eq_mul_div, le_div_iff₀ (by linarith)]; refine le_of_mul_le_mul_left ?_ h0
    --> ⊢ h * (N * -n) ≤ h * (k * K)
    linarith [mul_nonneg k0.le (sq_nonneg W)]
  --> ⊢ 2 * W ^ 2 ≤ h * K
  · refine le_of_mul_le_mul_left ?_ k0
    --> ⊢ k * (2 * W ^ 2) ≤ k * (h * K)
    linarith [mul_nonneg (mul_pos h0 (neg_pos.2 n0)).le N0]
open Numerics in
lemma Gs.up1 (g : P.Gs u) (F : Facts) {b c} (hb : b < 60) (hc : c < 40) (h : feg b ≤ P.e ∧ P.e < feg (b+1)) (hv : fgv b (c/2) ≤ P.V u u ∧ P.V u u < fgv b (c/2+1)) (f) (o : P.N (P.t 0) f = 0) :
    P.N f f ≤ fk b c 2 1 1/ -fk b c 0 1 1*P.K f f ∧ 2*(P.V u f-fk b c 0 0 1/ -fk b c 1 0 1*P.N u f)^2 ≤ fhi*P.K f f := by
  obtain ⟨p, k1, k2, k3, k5, k6⟩ := f_fup F b hb c hc
  --> p : psd 48 fun p q => fU b c p q;  k1 : fk b c 1 0 1 < 0;  k2 : fk b c 1 1 1 < 0
  --> k3 : fk b c 0 1 1 < 0;  k5 : 0 < fk b c 2 1 1
  --> k6 : ∀ s < 2, 2 * (fk b c 0 0 0 + fk b c 1 0 0 * fgv b (c / 2 + s)) * fk b c 2 1 1 < fhi * fk b c 1 0 1 ^ 2
  have hp := (f_fupv F).1
  --> hp : 0 < fhi
  have k7 := k6 0 (by omega); have k8 := k6 1 (by omega)
  --> k7 : 2 * (fk b c 0 0 0 + fk b c 1 0 0 * fgv b (c / 2 + 0)) * fk b c 2 1 1 < fhi * fk b c 1 0 1 ^ 2
  --> k8 : 2 * (fk b c 0 0 0 + fk b c 1 0 0 * fgv b (c / 2 + 1)) * fk b c 2 1 1 < fhi * fk b c 1 0 1 ^ 2
  simp only [Nat.cast_zero, Nat.cast_ofNat, add_zero] at k1 k2 k3 k5 k7 k8 hp
  --> k7 : 2 * (fk b c 0 0 0 + fk b c 1 0 0 * fgv b (c / 2)) * fk b c 2 1 1 < fhi * fk b c 1 0 1 ^ 2
  have m (f) (o : P.N (P.t 0) f = 0) : 0 ≤ fk b c 2 1 1*P.K f f+fk b c 0 1 1*P.N f f+2*fk b c 1 0 1*P.V u f+2*fk b c 0 0 1*P.N u f+fk b c 0 0 0+fk b c 1 0 0*P.V u u := by
    have p := psq p (cat 24 (P.x u) (P.x f))
    --> p : 0 ≤ qf 48 (fun p q => fU b c p q) (cat 24 (P.x u) (P.x f))
    have z : cat 24 (P.x u) (P.x f) (24+15) = 0 := by rw [cat_r]; /-> ⊢ P.x f 15 = 0 -/ exact o
    have z : qf 48 (fun p q => 1000000*(dl 39 p*dl 39 q)) (cat 24 (P.x u) (P.x f)) = 0 := by rw [qf_mul, qf_rk, lf_del (by omega), z]; /-> ⊢ 1000000 * (0 * 0) = 0 -/ simp
    simp only [fU, qf_add, qf_sum, Nat.cast_ofNat, z, add_zero] at p
    --> p : 0 ≤ ∑ x ∈ range 4, ∑ k ∈ range 2, qf 48 (fun i j => fw b c x k (i / 24) * fR b x (i % 24) (j % 24) * fw b c x k (j / 24)) (cat 24 (P.x u) (P.x f)) + qf 48 (fun i j => fP i j) (cat 24 (P.x u) (P.x f))
    rw [g.qP (by omega) fun _ h => cat_l h, add_zero] at p
    --> p : 0 ≤ ∑ x ∈ range 4, ∑ k ∈ range 2, qf 48 (fun i j => fw b c x k (i / 24) * fR b x (i % 24) (j % 24) * fw b c x k (j / 24)) (cat 24 (P.x u) (P.x f))
    have e (s t : ℝ) : (fun p => s*P.x u p+t*P.x f p) = P.x (s • u+t • f) := by ext; /-> ⊢ s * P.x u x✝ + t * P.x f x✝ = P.x (s • u + t • f) x✝ -/ simp only [Pre.x, map_add, map_smul, smul_eq_mul]
    have q := p.trans (sum_le_sum fun i hi => sum_le_sum fun r _ => ((kron (fw b c i r) _ _ (fR b i)).trans (congrArg _ (e _ _))).trans_le (P.qR h (mem_range.1 hi) _))
    --> q : 0 ≤ ∑ i ∈ range 4, ∑ i_1 ∈ range 2, (fb b i 0 * (P.N (fw b c i i_1 0 • u + fw b c i i_1 1 • f)) (fw b c i i_1 0 • u + fw b c i i_1 1 • f) + fb b i 1 * (P.V (fw b c i i_1 0 • u + fw b c i i_1 1 • f)) (fw b c i i_1 0 • u + fw b c i i_1 1 • f) + fb b i 2 * (P.K (fw b c i i_1 0 • u + fw b c i i_1 1 • f)) (fw b c i i_1 0 • u + fw b c i i_1 1 • f))
    have a2 := mul_nonneg (neg_pos.2 k2).le (P.V0 f)
    --> a2 : 0 ≤ -fk b c 1 1 1 * (P.V f) f
    simp only [fk, sum_range_succ, sum_range_zero, map_add, map_smul, LinearMap.add_apply, LinearMap.smul_apply, smul_eq_mul, g.n, g.k, g.k', P.sN f u, P.sV f u] at q a2 ⊢
    --> a2 : 0 ≤ -(0 + (0 + fb b 0 1 * fw b c 0 0 1 * fw b c 0 0 1 + fb b 0 1 * fw b c 0 1 1 * fw b c 0 1 1) + (0 + fb b 1 1 * fw b c 1 0 1 * fw b c 1 0 1 + fb b 1 1 * fw b c 1 1 1 * fw b c 1 1 1) + (0 + fb b 2 1 * fw b c 2 0 1 * fw b c 2 0 1 + fb b 2 1 * fw b c 2 1 1 * fw b c 2 1 1) + (0 + fb b 3 1 * fw b c 3 0 1 * fw b c 3 0 1 + fb b 3 1 * fw b c 3 1 1 * fw b c 3 1 1)) * (P.V f) f
    --> ⊢ (long)
    linarith only [q, a2]
  refine up0 (c := fk b c 0 0 0+fk b c 1 0 0*P.V u u) k5 k3 k1 hp (P.N0 f) ?_ fun t => ?_
  --> ⊢ 2 * (fk b c 0 0 0 + fk b c 1 0 0 * (P.V u) u) * fk b c 2 1 1 ≤ fhi * fk b c 1 0 1 ^ 2
  · have := lin2 (a := fhi*fk b c 1 0 1^2-2*fk b c 0 0 0*fk b c 2 1 1) (b := -2*fk b c 1 0 0*fk b c 2 1 1) hv (by linarith only [k7]) (by linarith only [k8])
    --> this : 0 ≤ fhi * fk b c 1 0 1 ^ 2 - 2 * fk b c 0 0 0 * fk b c 2 1 1 + -2 * fk b c 1 0 0 * fk b c 2 1 1 * (P.V u) u
    linarith only [this]
  --> t : ℝ
  --> ⊢ 0 ≤ (fk b c 2 1 1 * (P.K f) f + fk b c 0 1 1 * (P.N f) f) * (t * t) + 2 * fk b c 1 0 1 * … * t + (fk b c 0 0 0 + fk b c 1 0 0 * (P.V u) u)
  · have := m (t • f) (by simp [o]); simp only [map_smul, LinearMap.smul_apply, smul_eq_mul] at this
    --> this : 0 ≤ fk b c 2 1 1 * (t * (t * (P.K f) f)) + fk b c 0 1 1 * (t * (t * (P.N f) f)) + 2 * fk b c 1 0 1 * (t * (P.V u) f) + 2 * fk b c 0 0 1 * (t * (P.N u) f) + fk b c 0 0 0 + fk b c 1 0 0 * (P.V u) u
    refine this.trans_eq ?_; have := k1.ne; field_simp; /-> this : fk b c 1 0 1 ≠ 0  ⊢ t * (t * … + 2 * fk b c 1 0 1 * (P.V u) f + 2 * fk b c 0 0 1 * (P.N u) f) + fk b c 0 0 0 + fk b c 1 0 0 * (P.V u) u = t * (t * (fk b c 2 1 1 * (P.K f) f + fk b c 0 1 1 * (P.N f) f) + 2 * (fk b c 1 0 1 * (P.V u) f - -(fk b c 0 0 1 * (P.N u) f))) + … -/ ring
lemma sqb {a n x y v r : ℝ} (h : x ≤ v) (k : v ≤ y) (p : 2*(a-x*n)^2 ≤ r) (q : 2*(a-y*n)^2 ≤ r) : 2*(a-v*n)^2 ≤ r := by
  rcases le_total 0 ((a-v*n)*n) with l | l
  --> l : 0 ≤ (a - v * n) * n
  · linarith [mul_nonneg l (sub_nonneg.2 h), sq_nonneg ((v-x)*n)]
  --> l : (a - v * n) * n ≤ 0
  · linarith [mul_nonneg (neg_nonneg.2 l) (sub_nonneg.2 k), sq_nonneg ((v-y)*n)]
open Numerics in
lemma Gs.up (g : P.Gs u) (F : Facts) : 0 < fhi ∧ ∃ C, ∀ f, P.N u f = 0 → P.N f f ≤ C*P.K f f ∧ 2*P.V u f^2 ≤ fhi*P.K f f := by
  obtain ⟨b, hb, h⟩ := g.box F
  --> b : ℕ;  hb : b < 60;  h : feg b ≤ P.e ∧ P.e < feg (b + 1)
  obtain ⟨hp, l⟩ := f_fupv F
  --> hp : 0 < fhi
  --> l : ∀ b < 60, fgv b 0 < 0 ∧ 5 < fgv b 20 ∧ ∀ u < 20, fk b (2 * u) 0 0 1 + fk b (2 * u) 1 0 1 * fgv b u < 0 ∧ 0 < fk b (2 * u + 1) 0 0 1 + fk b (2 * u + 1) 1 0 1 * fgv b (u + 1)
  obtain ⟨v0, v1, l⟩ := l b hb
  --> v0 : fgv b 0 < 0;  v1 : 5 < fgv b 20
  --> l : ∀ u < 20, fk b (2 * u) 0 0 1 + fk b (2 * u) 1 0 1 * fgv b u < 0 ∧ 0 < fk b (2 * u + 1) 0 0 1 + fk b (2 * u + 1) 1 0 1 * fgv b (u + 1)
  try push_cast at v0 v1 hp l
  obtain ⟨j, hj, k⟩ := exbox (g := fgv b) (v0.le.trans (P.V0 u)) 20 (by linarith [P.v5 u, g.n])
  --> j : ℕ;  hj : j < 20;  k : fgv b j ≤ (P.V u) u ∧ (P.V u) u < fgv b (j + 1)
  have A := g.up1 F (c := 2*j) hb (by omega) h (by rwa [show 2*j/2 = j by omega])
  --> A : ∀ (f : E), (P.N (P.t 0)) f = 0 → (P.N f) f ≤ fk b (2 * j) 2 1 1 / -fk b (2 * j) 0 1 1 * (P.K f) f ∧ 2 * ((P.V u) f - fk b (2 * j) 0 0 1 / -fk b (2 * j) 1 0 1 * (P.N u) f) ^ 2 ≤ fhi * (P.K f) f
  have B := g.up1 F (c := 2*j+1) hb (by omega) h (by rwa [show (2*j+1)/2 = j by omega])
  --> B : ∀ (f : E), (P.N (P.t 0)) f = 0 → (P.N f) f ≤ fk b (2 * j + 1) 2 1 1 / -fk b (2 * j + 1) 0 1 1 * (P.K f) f ∧ 2 * ((P.V u) f - fk b (2 * j + 1) 0 0 1 / -fk b (2 * j + 1) 1 0 1 * (P.N u) f) ^ 2 ≤ fhi * (P.K f) f
  have n : P.N (P.t 0) u ≠ 0 := fun o => by have := (A u o).1; rw [g.n, g.k] at this; /-> o : (P.N (P.t 0)) u = 0;  this : 1 ≤ fk b (2 * j) 2 1 1 / -fk b (2 * j) 0 1 1 * 0  ⊢ False -/ linarith
  have s (c) (hc : c < 40) : 0 < -fk b c 1 0 1 := by have := (f_fup F b hb c hc).2.1; (try push_cast at this); /-> this : fk b c 1 0 1 < 0 -/ linarith
  refine ⟨hp, fk b (2*j) 2 1 1/ -fk b (2*j) 0 1 1, fun f o => ?_⟩
  --> f : E;  o : (P.N u) f = 0
  --> ⊢ (P.N f) f ≤ fk b (2 * j) 2 1 1 / -fk b (2 * j) 0 1 1 * (P.K f) f ∧ 2 * (P.V u) f ^ 2 ≤ fhi * (P.K f) f
  obtain ⟨t, z⟩ : ∃ t : ℝ, P.N (P.t 0) (f+t • u) = 0 := ⟨-P.N (P.t 0) f/P.N (P.t 0) u, by simp [n]⟩
  have A := A _ z; have B := (B _ z).2
  --> A : (P.N (f + t • u)) (f + t • u) ≤ … * (P.K (f + t • u)) (f + t • u) ∧ 2 * ((P.V u) (f + t • u) - … * (P.N u) (f + t • u)) ^ 2 ≤ fhi * (P.K (f + t • u)) (f + t • u)
  --> B : 2 * ((P.V u) (f + t • u) - … * (P.N u) (f + t • u)) ^ 2 ≤ fhi * (P.K (f + t • u)) (f + t • u)
  simp only [map_add, map_smul, LinearMap.add_apply, LinearMap.smul_apply, smul_eq_mul, g.n, g.k, g.k', P.sN f u, o, mul_zero, add_zero, zero_add, mul_one] at A B
  --> A : (P.N f) f + t * t ≤ … * (P.K f) f ∧ 2 * ((P.V u) f + t * (P.V u) u - … * t) ^ 2 ≤ fhi * (P.K f) f
  --> B : 2 * ((P.V u) f + t * (P.V u) u - fk b (2 * j + 1) 0 0 1 / -fk b (2 * j + 1) 1 0 1 * t) ^ 2 ≤ fhi * (P.K f) f
  refine ⟨by linarith only [A.1, sq_nonneg t], ?_⟩
  --> ⊢ 2 * (P.V u) f ^ 2 ≤ fhi * (P.K f) f
  have := sqb (v := P.V u u) (le_trans (by rw [div_le_iff₀ (s _ (by omega))]; linarith only [(l j hj).1]) k.1) (k.2.le.trans (by rw [le_div_iff₀ (s _ (by omega))]; linarith only [(l j hj).2])) A.2 B
  --> this : 2 * ((P.V u) f + t * (P.V u) u - (P.V u) u * t) ^ 2 ≤ fhi * (P.K f) f
  linarith only [this]
open Numerics in
lemma Gs.low (g : P.Gs u) (F : Facts) : ∃ t, flo ≤ 2*(2*(P.V u t-P.V u u*P.N u t)-P.K t t) := by
  obtain ⟨b, hb, h⟩ := g.box F
  --> b : ℕ;  hb : b < 60;  h : feg b ≤ P.e ∧ P.e < feg (b + 1)
  obtain ⟨v0, v1, l⟩ := f_flow F b hb
  --> v0 : fv b 0 < 0;  v1 : 5 < fv b 30
  --> l : ∀ u < 30, ∀ s < 2, (psd 24 fun p q => fL b u (fv b (u + s)) p q) ∧ flo ≤ -2 * ∑ i ∈ range 3, fm b u i ^ 2 * (fb b i 0 + fb b i 1 * fv b (u + s))
  try push_cast at v0 v1
  obtain ⟨j, hj, k⟩ := exbox (g := fv b) (v0.le.trans (P.V0 u)) 30 (by linarith [P.v5 u, g.n])
  --> j : ℕ;  hj : j < 30;  k : fv b j ≤ (P.V u) u ∧ (P.V u) u < fv b (j + 1)
  have T := (P.qT b fun a => lf 24 (fD b j a) (P.x u)).2.2 h.1
  --> T : (P.K (lc 3 P.t fun a => lf 24 (fD b j a) (P.x u))) (lc 3 P.t fun a => lf 24 (fD b j a) (P.x u)) ≤ qf 3 (fT b 2) fun a => lf 24 (fD b j a) (P.x u)
  have r (i) (hi : i < 4) := mul_le_mul_of_nonneg_left (P.qR h hi u) (sq_nonneg (fm b j i))
  --> r : ∀ i < 4, fm b j i ^ 2 * qf 24 (fR b i) (P.x u) ≤ fm b j i ^ 2 * (fb b i 0 * (P.N u) u + fb b i 1 * (P.V u) u + fb b i 2 * (P.K u) u)
  have L (s) (hs : s < 2) := add_le_add (psq (l j hj s hs).1 (P.x u)) (div_le_div_of_nonneg_right (l j hj s hs).2 zero_le_two)
  --> L : ∀ s < 2, 0 + flo / 2 ≤ qf 24 (fun p q => fL b j (fv b (j + s)) p q) (P.x u) + (-2 * ∑ i ∈ range 3, fm b j i ^ 2 * (fb b i 0 + fb b i 1 * fv b (j + s))) / 2
  simp only [fL, qf_add, qf_sub, qf_mul, qf_con, P.xC u 0 (by omega), P.xC u 1 (by omega), B0, B1, g.qP le_rfl fun _ _ => rfl] at L
  --> L : ∀ s < 2, 0 + flo / 2 ≤ (2 * (P.V (lc 3 P.t fun a => lf 24 (fD b j a) (P.x u))) u - 2 * fv b (j + s) * (P.N (lc 3 P.t fun a => lf 24 (fD b j a) (P.x u))) u - qf 3 (fT b 2) fun a => lf 24 (fD b j a) (P.x u)) + qf 24 (fun i j_1 => ∑ i_1 ∈ range 3, fm b j i_1 ^ 2 * fR b i_1 i j_1) (P.x u) + 0 + …
  simp only [qf_sum, qf_mul] at L; simp only [s3] at L
  --> L : ∀ s < 2, 0 + flo / 2 ≤ … + (fm b j 0 ^ 2 * qf 24 (fun i j => fR b 0 i j) (P.x u) + fm b j 1 ^ 2 * qf 24 (fun i j => fR b 1 i j) (P.x u) + fm b j 2 ^ 2 * qf 24 (fun i j => fR b 2 i j) (P.x u)) + 0 + -2 * (fm b j 0 ^ 2 * (fb b 0 0 + fb b 0 1 * fv b (j + s)) + fm b j 1 ^ 2 * (fb b 1 0 + fb b 1 1 * fv b (j + s)) + fm b j 2 ^ 2 * (fb b 2 0 + fb b 2 1 * fv b (j + s))) / 2
  generalize lc 3 P.t _ = t at *
  --> t : E;  T : (P.K t) t ≤ qf 3 (fT b 2) fun a => lf 24 (fD b j a) (P.x u)
  --> L : ∀ s < 2, 0 + flo / 2 ≤ (2 * (P.V t) u - 2 * fv b (j + s) * (P.N t) u - …) + … + 0 + …
  use t; rw [P.sV u t, P.sN u t]
  --> ⊢ flo ≤ 2 * (2 * ((P.V t) u - (P.V u) u * (P.N t) u) - (P.K t) t)
  simp only [g.n, g.k] at r
  --> r : ∀ i < 4, … ≤ fm b j i ^ 2 * (fb b i 0 * 1 + fb b i 1 * (P.V u) u + fb b i 2 * 0)
  have L0 := L 0 (by omega); have L1 := L 1 (by omega); (try push_cast at L0 L1); simp only [add_zero] at L0
  have := lin2 (a := 2*P.V t u-P.K t t-flo/2+(fm b j 0^2*fb b 0 1+fm b j 1^2*fb b 1 1+fm b j 2^2*fb b 2 1)*P.V u u) (b := -2*P.N t u-(fm b j 0^2*fb b 0 1+fm b j 1^2*fb b 1 1+fm b j 2^2*fb b 2 1)) k
    (by linarith only [L0, T, r 0 (by omega), r 1 (by omega), r 2 (by omega)]) (by linarith only [L1, T, r 0 (by omega), r 1 (by omega), r 2 (by omega)])
  --> this : 0 ≤ 2 * (P.V t) u - (P.K t) t - flo / 2 + (fm b j 0 ^ 2 * fb b 0 1 + fm b j 1 ^ 2 * fb b 1 1 + fm b j 2 ^ 2 * fb b 2 1) * (P.V u) u + (-2 * (P.N t) u - (fm b j 0 ^ 2 * fb b 0 1 + fm b j 1 ^ 2 * fb b 1 1 + fm b j 2 ^ 2 * fb b 2 1)) * (P.V u) u
  linarith only [this]
end Pre

end Q end
-- Ab
set_option maxRecDepth 10000 set_option maxHeartbeats 800000 noncomputable section namespace Q open MeasureTheory Real Finset Filter Topology
lemma sqz {α} {l : Filter α} {a b : α → ℝ} (C : ℝ) (t : Tendsto b l (𝓝 0)) (h : ∀ i, a i^2 ≤ C*b i) : Tendsto a l (𝓝 0) :=
  squeeze_zero_norm (fun i => abs_le_sqrt (h i)) (by simpa using (t.const_mul C).sqrt)
lemma ulim {α} (U : Ultrafilter α) (a : α → ℝ) (C) (h : ∀ i, a i^2 ≤ C) : ∃ c, Tendsto a U (𝓝 c) := by
  obtain ⟨c, -, k⟩ := (isCompact_Icc (a := -√C) (b := √C)).ultrafilter_le_nhds (U.map a) (le_principal_iff.2 (mem_map.2 (univ_mem' fun i => abs_le.1 (abs_le_sqrt (h i)))))
  --> c : ℝ;  k : ↑(Ultrafilter.map a U) ≤ 𝓝 c
  exact ⟨c, k⟩
namespace Pre
variable {E : Type} [AddCommGroup E] [Module ℝ E] (P : Pre E) {α : Type}
lemma blim (U : Ultrafilter α) (p : α → E) (B : BF E) (s : ∀ f g, B f g = B g f) (n : ∀ f, 0 ≤ B f f) (C) (b : ∀ i, B (p i) (p i) ≤ C) :
    ∃ A : BF (ℝ × E), ∀ f g, Tendsto (fun i => B (f.1 • p i+f.2) (g.1 • p i+g.2)) U (𝓝 (A f g)) := by
  choose l hl using fun f => ulim U (fun i => B (p i) f) (C*B f f) fun i => (bcs B s n _ _).trans (mul_le_mul_of_nonneg_right (b i) (n f))
  --> l : E → ℝ;  hl : ∀ (f : E), Tendsto (fun i => (B (p i)) f) (↑U) (𝓝 (l f))
  obtain ⟨c, hc⟩ := ulim U (fun i => B (p i) (p i)) (C^2) fun i => pow_le_pow_left₀ (n _) (b i) 2
  --> c : ℝ;  hc : Tendsto (fun i => (B (p i)) (p i)) (↑U) (𝓝 c)
  have la (f g) : l (f+g) = l f+l g := tendsto_nhds_unique (hl _) (by simpa using (hl f).add (hl g))
  have ls (c : ℝ) (f) : l (c • f) = c*l f := tendsto_nhds_unique (hl _) (by simpa using (hl f).const_mul c)
  refine ⟨LinearMap.mk₂ ℝ (fun f g => f.1*g.1*c+f.1*l g.2+g.1*l f.2+B f.2 g.2) ?_ ?_ ?_ ?_, fun f g => ?_⟩
  --> ⊢ ∀ (m₁ m₂ n : ℝ × E), (m₁ + m₂).1 * n.1 * c + (m₁ + m₂).1 * l n.2 + n.1 * l (m₁ + m₂).2 + (B (m₁ + m₂).2) n.2 = m₁.1 * n.1 * c + m₁.1 * l n.2 + n.1 * l m₁.2 + (B m₁.2) n.2 + (m₂.1 * n.1 * c + m₂.1 * l n.2 + n.1 * l m₂.2 + (B m₂.2) n.2)
  iterate 4 (intros; simp [la, ls]; ring)
  --> f g : ℝ × E
  --> ⊢ Tendsto … (↑U) (𝓝 (((LinearMap.mk₂ ℝ (fun f g => f.1 * g.1 * c + f.1 * l g.2 + g.1 * l f.2 + (B f.2) g.2) ⋯ ⋯ ⋯ ⋯) f) g))
  refine ((((hc.const_mul (f.1*g.1)).add ((hl g.2).const_mul f.1)).add ((hl f.2).const_mul g.1)).add_const (B f.2 g.2)).congr fun i => ?_
  --> i : α  ⊢ f.1 * g.1 * (B (p i)) (p i) + f.1 * (B (p i)) g.2 + g.1 * (B (p i)) f.2 + (B f.2) g.2 = …
  simp [s f.2 (p i)]; /-> ⊢ … = f.1 * (g.1 * (B (p i)) (p i) + (B (p i)) g.2) + (g.1 * (B (p i)) f.2 + (B f.2) g.2) -/ ring
lemma exG (l : Filter α) [l.NeBot] (p : α → E) (n : ∀ i, P.N (p i) (p i) = 1) (b : ∀ i, P.K (p i) (p i) ≤ 1) (k : Tendsto (fun i => P.K (p i) (p i)) l (𝓝 0)) (zb : ∀ k, ∃ C, ∀ f, P.z k f^2 ≤ C*P.N f f) :
    ∃ R : Pre (ℝ × E), R.Gs (1,0) ∧ ∀ f g, R.N (0,f) (0,g) = P.N f g ∧ R.V (0,f) (0,g) = P.V f g ∧ R.K (0,f) (0,g) = P.K f g := by
  obtain ⟨U, hU⟩ := Ultrafilter.exists_le l
  --> U : Ultrafilter α;  hU : ↑U ≤ l
  obtain ⟨N, hN⟩ := blim U p P.N P.sN P.N0 1 fun i => (n i).le
  --> N : BF (ℝ × E)
  --> hN : ∀ (f g : ℝ × E), Tendsto (fun i => (P.N (f.1 • p i + f.2)) (g.1 • p i + g.2)) (↑U) (𝓝 ((N f) g))
  obtain ⟨V, hV⟩ := blim U p P.V P.sV P.V0 5 fun i => by linarith [n i, P.v5 (p i)]
  --> V : BF (ℝ × E)
  --> hV : ∀ (f g : ℝ × E), Tendsto (fun i => (P.V (f.1 • p i + f.2)) (g.1 • p i + g.2)) (↑U) (𝓝 ((V f) g))
  obtain ⟨K, hK⟩ := blim U p P.K P.sK P.K0 1 b
  --> K : BF (ℝ × E)
  --> hK : ∀ (f g : ℝ × E), Tendsto (fun i => (P.K (f.1 • p i + f.2)) (g.1 • p i + g.2)) (↑U) (𝓝 ((K f) g))
  choose C hC using zb
  --> C : ℕ → ℝ;  hC : ∀ (k : ℕ) (f : E), (P.z k) f ^ 2 ≤ C k * (P.N f) f
  choose z hz using fun k => ulim U (fun i => P.z k (p i)) (C k) fun i => by simpa [n] using hC k (p i)
  --> z : ℕ → ℝ;  hz : ∀ (k : ℕ), Tendsto (fun i => (P.z k) (p i)) (↑U) (𝓝 (z k))
  have hH (f g : ℝ × E) : Tendsto (fun i => P.H (f.1 • p i+f.2) (g.1 • p i+g.2)) U (𝓝 ((K+P.e • N) f g)) := ((hK f g).add ((hN f g).const_mul P.e)).congr fun i => by rw [Ke]; /-> f g : ℝ × E;  i : α  ⊢ (P.H (f.1 • p i + f.2)) (g.1 • p i + g.2) - P.e * (P.N (f.1 • p i + f.2)) (g.1 • p i + g.2) + P.e * (P.N (f.1 • p i + f.2)) (g.1 • p i + g.2) = (P.H (f.1 • p i + f.2)) (g.1 • p i + g.2) -/ ring
  have sy {B : BF E} {A : BF (ℝ × E)} (h : ∀ f g : ℝ × E, Tendsto (fun i : α => B (f.1 • p i+f.2) (g.1 • p i+g.2)) U (𝓝 (A f g))) (s : ∀ f g, B f g = B g f) (f g : ℝ × E) : A f g = A g f := tendsto_nhds_unique (h f g) (Filter.Tendsto.congr (fun i : α => s (g.1 • p i+g.2) (f.1 • p i+f.2)) (h g f))
  have rs {B : BF E} {A : BF (ℝ × E)} (h : ∀ f g : ℝ × E, Tendsto (fun i : α => B (f.1 • p i+f.2) (g.1 • p i+g.2)) U (𝓝 (A f g))) (f g : E) : A (0,f) (0,g) = B f g := tendsto_nhds_unique (h (0,f) (0,g)) (by simp)
  let Z (k) : ℝ × E →ₗ[ℝ] ℝ := z k • LinearMap.fst ℝ ℝ E+P.z k ∘ₗ LinearMap.snd ℝ ℝ E
  have iq (f : ℝ × E) : Ineq (N f f) (V f f) ((K+P.e • N) f f) fun k => Z k f := by
    have c := Ineq.cl (Y := ℝ × ℝ × ℝ × (ℕ → ℝ)) (n := (·.1)) (v := (·.2.1)) (h := (·.2.2.1)) (z := fun k y => y.2.2.2 k) (by fun_prop) (by fun_prop) (by fun_prop) (by fun_prop)
    --> c : IsClosed {y | Ineq y.1 y.2.1 y.2.2.1 fun k => y.2.2.2 k}
    have t : Tendsto (fun i k => P.z k (f.1 • p i+f.2)) U (𝓝 fun k => Z k f) := tendsto_pi_nhds.2 fun k => by
      --> k : ℕ  ⊢ Tendsto (fun i => (P.z k) (f.1 • p i + f.2)) (↑U) (𝓝 ((Z k) f))
      simpa [Z, mul_comm] using ((hz k).const_mul f.1).add_const (P.z k f.2)
    have m := c.mem_of_tendsto ((hN f f).prodMk_nhds ((hV f f).prodMk_nhds ((hH f f).prodMk_nhds t))) (.of_forall fun i => by simp only [Set.mem_setOf_eq]; /-> i : α  ⊢ Ineq ((P.N (f.1 • p i + f.2)) (f.1 • p i + f.2)) ((P.V (f.1 • p i + f.2)) (f.1 • p i + f.2)) ((P.H (f.1 • p i + f.2)) (f.1 • p i + f.2)) fun k => (P.z k) (f.1 • p i + f.2) -/ exact P.iq (f.1 • p i+f.2))
    --> m : ((N f) f, (V f) f, ((K + P.e • N) f) f, fun k => (Z k) f) ∈ {y | Ineq y.1 y.2.1 y.2.2.1 fun k => y.2.2.2 k}
    simpa only [Set.mem_setOf_eq] using m
  let R : Pre (ℝ × E) := ⟨N, V, K+P.e • N, Z, fun a => (0, P.t a), sy hN P.sN, sy hV P.sV, sy hH P.sH, fun f => le_of_tendsto_of_tendsto' (hV f f) ((hN f f).const_mul 5) fun _ => P.v5 _, iq,
    fun a b => (rs hN _ _).trans (P.tN a b), fun a b => (rs hV _ _).trans (P.tV a b), fun a b => (rs hH _ _).trans (P.tH a b), by simp [Z, P.tz], P.e,
    fun f => le_of_tendsto_of_tendsto' ((hN f f).const_mul _) (hH f f) fun _ => P.ge _⟩
  have e (f g) : R.K f g = K f g := add_sub_cancel_right (K f g) (P.e*N f g)
  refine ⟨R, ⟨tendsto_nhds_unique (hN _ _) (by simp [n]), fun f => ?_⟩, fun f g => ⟨rs hN f g, rs hV f g, (e _ _).trans (rs hK f g)⟩⟩
  --> f : ℝ × E  ⊢ (R.K f) (1, 0) = 0
  have o : K (1,0) (1,0) = 0 := tendsto_nhds_unique (hK _ _) (by simpa using k.mono_left hU)
  have := bcs R.K R.sK R.K0 f (1,0); rw [e (1,0), o] at this; /-> this : (R.K f) (1, 0) ^ 2 ≤ (R.K f) f * 0 -/ simpa using this
lemma Gs.cv {P : Pre E} {u} (g : P.Gs u) (F : Facts) {l : Filter α} (p : α → E) (n : ∀ i, P.N (p i) (p i) = 1) (k : Tendsto (fun i => P.K (p i) (p i)) l (𝓝 0))
    (L : E →ₗ[ℝ] ℝ) (c) (b : ∀ f, L f^2 ≤ c*P.N f f) : Tendsto (fun i => L (p i)^2) l (𝓝 (L u^2)) := by
  obtain ⟨-, C, h⟩ := g.up F
  --> C : ℝ
  --> h : ∀ (f : E), (P.N u) f = 0 → (P.N f) f ≤ C * (P.K f) f ∧ 2 * (P.V u) f ^ 2 ≤ Numerics.fhi * (P.K f) f
  let r (i) := p i-P.N u (p i) • u
  have e (i) : P.N (r i) (r i) = 1-P.N u (p i)^2 := by simp [r, n, g.n, P.sN (p i) u]; /-> ⊢ (P.N u) (p i) * (P.N u) (p i) = (P.N u) (p i) ^ 2 -/ ring
  have t : Tendsto (fun i => P.N (r i) (r i)) l (𝓝 0) := squeeze_zero (g := fun i => C*P.K (p i) (p i)) (fun _ => P.N0 _) (fun i => (h (r i) (by simp [r, g.n])).1.trans (by simp [r, g.k, g.k'])) (by simpa using k.const_mul C)
  have t1 := sqz c t fun i => b (r i)
  --> t1 : Tendsto (fun i => L (r i)) l (𝓝 0)
  have t2 := sqz (a := fun i => P.N u (p i)*L (r i)) c t fun i => by nlinarith [b (r i), mul_nonneg (e i ▸ P.N0 (r i)) (sq_nonneg (L (r i)))]
  --> t2 : Tendsto (fun i => (P.N u) (p i) * L (r i)) l (𝓝 0)
  convert ((t1.pow 2).add (t2.const_mul (2*L u))).add ((t.const_sub 1).const_mul (L u^2)) using 2
  --> x✝ : α
  --> ⊢ L (p x✝) ^ 2 = L (r x✝) ^ 2 + 2 * L u * ((P.N u) (p x✝) * L (r x✝)) + L u ^ 2 * (1 - (P.N (r x✝)) (r x✝))
  · rw [e]; simp [r]; /-> ⊢ L (p x✝) ^ 2 = (L (p x✝) - (P.N u) (p x✝) * L u) ^ 2 + 2 * L u * ((P.N u) (p x✝) * (L (p x✝) - (P.N u) (p x✝) * L u)) + L u ^ 2 * (P.N u) (p x✝) ^ 2 -/ ring
  --> ⊢ L u ^ 2 = 0 ^ 2 + 2 * L u * 0 + L u ^ 2 * (1 - 0)
  · simp
lemma exL (F : Facts) (l : Filter α) [l.NeBot] (p : α → E) (n : ∀ i, P.N (p i) (p i) = 1) (b : ∀ i, P.K (p i) (p i) ≤ 1) (k : Tendsto (fun i => P.K (p i) (p i)) l (𝓝 0)) (zb : ∀ k, ∃ C, ∀ f, P.z k f^2 ≤ C*P.N f f)
    {β : Type} (m : Filter β) (q : β → E) (n' : ∀ i, P.N (q i) (q i) = 1) (k' : Tendsto (fun i => P.K (q i) (q i)) m (𝓝 0)) :
    0 < Numerics.fhi ∧ ∃ o L : E →ₗ[ℝ] ℝ, (∀ f, Tendsto (fun i => P.N f (q i)^2) m (𝓝 (o f^2))) ∧ (∀ f, o f = 0 → Tendsto (fun i => P.V f (q i)^2) m (𝓝 (L f^2))) ∧
    Tendsto (fun i => o (q i)^2) m (𝓝 1) ∧ (∀ f, L f^2 ≤ Numerics.fhi/2*P.K f f) ∧ ∃ t, Numerics.flo ≤ 2*(2*L t-P.K t t) := by
  obtain ⟨R, g, h⟩ := P.exG l p n b k zb
  --> R : Pre (ℝ × E);  g : R.Gs (1, 0)
  --> h : ∀ (f g : E), (R.N (0, f)) (0, g) = (P.N f) g ∧ (R.V (0, f)) (0, g) = (P.V f) g ∧ (R.K (0, f)) (0, g) = (P.K f) g
  obtain ⟨u, j, g, sp, h⟩ : ∃ (u : _) (j : E →ₗ[ℝ] ℝ × E), R.Gs u ∧ (∀ t, ∃ (s : ℝ) (f : E), t = s • u+j f) ∧ ∀ f g, R.N (j f) (j g) = P.N f g ∧ R.V (j f) (j g) = P.V f g ∧ R.K (j f) (j g) = P.K f g := ⟨_, LinearMap.inr ℝ ℝ E, g, fun t => ⟨t.1, t.2, by simp⟩, h⟩
  --> u : ℝ × E;  j : E →ₗ[ℝ] ℝ × E;  g : R.Gs u;  sp : ∀ (t : ℝ × E), ∃ s f, t = s • u + j f
  --> h : ∀ (f g : E), (R.N (j f)) (j g) = (P.N f) g ∧ (R.V (j f)) (j g) = (P.V f) g ∧ (R.K (j f)) (j g) = (P.K f) g
  have c := g.cv F (l := m) (fun i => j (q i)) (by simpa only [h] using n') (by simpa only [h] using k')
  --> c : ∀ (L : ℝ × E →ₗ[ℝ] ℝ) (c : ℝ), (∀ (f : ℝ × E), L f ^ 2 ≤ c * (R.N f) f) → Tendsto (fun i => L (j (q i)) ^ 2) m (𝓝 (L u ^ 2))
  have cN (f) := c (R.N f) _ (bcs R.N R.sN R.N0 f)
  --> cN : ∀ (f : ℝ × E), Tendsto (fun i => (R.N f) (j (q i)) ^ 2) m (𝓝 ((R.N f) u ^ 2))
  obtain ⟨hp, C, up⟩ := g.up F
  --> hp : 0 < Numerics.fhi;  C : ℝ
  --> up : ∀ (f : ℝ × E), (R.N u) f = 0 → (R.N f) f ≤ C * (R.K f) f ∧ 2 * (R.V u) f ^ 2 ≤ Numerics.fhi * (R.K f) f
  refine ⟨hp, R.N u ∘ₗ j, (R.V u-R.V u u • R.N u) ∘ₗ j, fun f => ?_, fun f o => ?_, by simpa [g.n] using cN u, fun f => ?_, ?_⟩
  --> f : E  ⊢ Tendsto (fun i => (P.N f) (q i) ^ 2) m (𝓝 ((R.N u ∘ₗ j) f ^ 2))
  · simpa [h, R.sN _ u] using cN (j f)
  --> f : E;  o : (R.N u ∘ₗ j) f = 0
  --> ⊢ Tendsto (fun i => (P.V f) (q i) ^ 2) m (𝓝 (((R.V u - (R.V u) u • R.N u) ∘ₗ j) f ^ 2))
  · have := c (R.V (j f)) (R.V (j f) (j f)*5) fun x => (bcs R.V R.sV R.V0 _ x).trans (by rw [mul_assoc]; /-> x : ℝ × E  ⊢ (R.V (j f)) (j f) * (R.V x) x ≤ (R.V (j f)) (j f) * (5 * (R.N x) x) -/ exact mul_le_mul_of_nonneg_left (R.v5 x) (R.V0 _))
    --> this : Tendsto (fun i => (R.V (j f)) (j (q i)) ^ 2) m (𝓝 ((R.V (j f)) u ^ 2))
    simpa [h, R.sV _ u, show R.N u (j f) = 0 from o] using this
  --> f : E  ⊢ ((R.V u - (R.V u) u • R.N u) ∘ₗ j) f ^ 2 ≤ Numerics.fhi / 2 * (P.K f) f
  · have := (up (j f-R.N u (j f) • u) (by simp [g.n])).2
    --> this : 2 * (R.V u) (j f - (R.N u) (j f) • u) ^ 2 ≤ Numerics.fhi * (R.K (j f - (R.N u) (j f) • u)) (j f - (R.N u) (j f) • u)
    simp [g.k, g.k', h] at this ⊢; /-> this : 2 * ((R.V u) (j f) - (R.N u) (j f) * (R.V u) u) ^ 2 ≤ Numerics.fhi * (P.K f) f  ⊢ ((R.V u) (j f) - (R.V u) u * (R.N u) (j f)) ^ 2 ≤ Numerics.fhi / 2 * (P.K f) f -/ linarith
  --> ⊢ ∃ t, Numerics.flo ≤ 2 * (2 * ((R.V u - (R.V u) u • R.N u) ∘ₗ j) t - (P.K t) t)
  · obtain ⟨t, ht⟩ := g.low F
    --> t : ℝ × E;  ht : Numerics.flo ≤ 2 * (2 * ((R.V u) t - (R.V u) u * (R.N u) t) - (R.K t) t)
    obtain ⟨s, f, rfl⟩ := sp t
    --> s : ℝ;  f : E
    --> ht : Numerics.flo ≤ 2 * (2 * ((R.V u) (s • u + j f) - (R.V u) u * (R.N u) (s • u + j f)) - (R.K (s • u + j f)) (s • u + j f))
    use f; simp [g.k, g.k', g.n, h] at ht ⊢; /-> ht : Numerics.flo ≤ 2 * (2 * (s * (R.V u) u + (R.V u) (j f) - (R.V u) u * (s + (R.N u) (j f))) - (P.K f) f)  ⊢ Numerics.flo ≤ 2 * (2 * ((R.V u) (j f) - (R.V u) u * (R.N u) (j f)) - (P.K f) f) -/ linarith
def gw (D : Submodule ℝ E) (L : E → ℝ) := sSup {a | ∃ ε > 0, ∀ f ∈ D, P.N f f = 1 → P.K f f ≤ ε → a ≤ L f^2}
lemma nrm (N : BF E) {f} (h : 0 < N f f) : ∃ c : ℝ, 0 < c ∧ N (c • f) (c • f) = 1 := by
  have := sqrt_pos.2 h
  --> this : 0 < √((N f) f)
  refine ⟨(√(N f f))⁻¹, by positivity, ?_⟩
  --> ⊢ (N ((√((N f) f))⁻¹ • f)) ((√((N f) f))⁻¹ • f) = 1
  simp only [map_smul, LinearMap.smul_apply, smul_eq_mul]; field_simp; /-> ⊢ (N f) f = √((N f) f) ^ 2 -/ exact (sq_sqrt h.le).symm
lemma fin (F : Facts) (D : Submodule ℝ E) (zb : ∀ k, ∃ C, ∀ f, P.z k f^2 ≤ C*P.N f f) (mn : ∀ ε > 0, ∃ f ∈ D, P.N f f = 1 ∧ P.K f f < ε) (de : ∀ f, ∀ ε > 0, ∃ g ∈ D, P.K (g-f) (g-f) < ε) :
    2*sSup ((fun f => P.gw D (P.V f)/P.K f f) '' {f | f ∈ D ∧ P.N f f = 1 ∧ P.gw D (P.N f) = 0}) ∈ Set.Icc Numerics.flo Numerics.fhi := by
  have sq {p : ℕ → E} (h : ∀ i : ℕ, P.K (p i) (p i) < 1/(i+1)) := squeeze_zero (fun _ => P.K0 _) (fun i => (h i).le) tendsto_one_div_add_atTop_nhds_zero_nat
  --> sq : ∀ {p : ℕ → E}, (∀ (i : ℕ), (P.K (p i)) (p i) < 1 / (↑i + 1)) → Tendsto (fun x => (P.K (p x)) (p x)) atTop (𝓝 0)
  choose p pD pn pk using fun i : ℕ => mn (1/(i+1)) (by positivity)
  --> p : ℕ → E;  pD : ∀ (i : ℕ), p i ∈ D;  pn : ∀ (i : ℕ), (P.N (p i)) (p i) = 1
  --> pk : ∀ (i : ℕ), (P.K (p i)) (p i) < 1 / (↑i + 1)
  let m : Filter {f // f ∈ D ∧ P.N f f = 1} := comap (fun f => P.K f.1 f.1) (𝓝 0)
  have : m.NeBot := (show Tendsto (fun i => ⟨p i, pD i, pn i⟩) atTop m from tendsto_comap_iff.2 (sq pk)).neBot
  have mk : Tendsto (fun f => P.K f.1 f.1) m (𝓝 0) := tendsto_comap
  obtain ⟨hp, o, L, cN, cV, co, up, t, lo⟩ := P.exL F atTop p pn (fun i => (pk i).le.trans (div_le_one_of_le₀ (by simp) (by positivity))) (sq pk) zb m (·.1) (·.2.2) mk
  --> hp : 0 < Numerics.fhi;  o L : E →ₗ[ℝ] ℝ
  --> cN : ∀ (f : E), Tendsto (fun i => (P.N f) ↑i ^ 2) m (𝓝 (o f ^ 2))
  --> cV : ∀ (f : E), o f = 0 → Tendsto (fun i => (P.V f) ↑i ^ 2) m (𝓝 (L f ^ 2))
  --> co : Tendsto (fun i => o ↑i ^ 2) m (𝓝 1);  up : ∀ (f : E), L f ^ 2 ≤ Numerics.fhi / 2 * (P.K f) f
  --> t : E;  lo : Numerics.flo ≤ 2 * (2 * L t - (P.K t) t)
  have G {A : E → ℝ} {c} (h : Tendsto (fun f => A f.1^2) m (𝓝 c)) : P.gw D A = c := by
    rw [← h.liminf_eq, liminf_eq, gw]; congr 1; ext a
    --> a : ℝ
    --> ⊢ a ∈ {a | ∃ ε > 0, ∀ f ∈ D, (P.N f) f = 1 → (P.K f) f ≤ ε → a ≤ A f ^ 2} ↔ a ∈ {a | ∀ᶠ (n : { f // f ∈ D ∧ (P.N f) f = 1 }) in m, a ≤ A ↑n ^ 2}
    simp [m, (Metric.nhds_basis_closedBall.comap _).eventually_iff, abs_of_nonneg (P.K0 _), -eventually_comap]
  set X := (fun f => P.gw D (P.V f)/P.K f f) '' _
  --> ⊢ 2 * sSup X ∈ Set.Icc Numerics.flo Numerics.fhi
  have bd : ∀ x ∈ X, 0 ≤ x ∧ x ≤ Numerics.fhi/2 := by
    rintro _ ⟨f, ⟨-, -, h⟩, rfl⟩
    --> f : E;  h : P.gw D ⇑(P.N f) = 0
    --> ⊢ 0 ≤ (fun f => P.gw D ⇑(P.V f) / (P.K f) f) f ∧ (fun f => P.gw D ⇑(P.V f) / (P.K f) f) f ≤ Numerics.fhi / 2
    rw [G (cN f)] at h; simp only [G (cV f (by simpa using h))]
    --> h : o f ^ 2 = 0  ⊢ 0 ≤ L f ^ 2 / (P.K f) f ∧ L f ^ 2 / (P.K f) f ≤ Numerics.fhi / 2
    exact ⟨div_nonneg (sq_nonneg _) (P.K0 f), div_le_of_le_mul₀ (P.K0 f) (by positivity) (up f)⟩
  refine ⟨?_, by linarith [Real.sSup_le (fun x h => (bd x h).2) (by positivity)]⟩
  --> ⊢ Numerics.flo ≤ 2 * sSup X
  have s0 := Real.sSup_nonneg fun x h => (bd x h).1
  --> s0 : 0 ≤ sSup X
  have J (f) (d : f ∈ D) (h : o f = 0) : 2*L f-P.K f f ≤ sSup X := by
    rcases (P.K0 f).eq_or_lt with k | k
    --> k : 0 = (P.K f) f
    · have := up f; rw [← k] at this ⊢; simp at this; /-> this : L f = 0  ⊢ 2 * L f - 0 ≤ sSup X -/ simpa [this]
    --> k : 0 < (P.K f) f
    rcases (P.N0 f).eq_or_lt with n | n
    --> n : 0 = (P.N f) f
    · have v : P.V f f = 0 := by linarith [P.V0 f, P.v5 f]
      have z (g) : P.V f g = 0 := by simpa [v] using bcs P.V P.sV P.V0 f g
      have : L f^2 = 0 := tendsto_nhds_unique (cV f h) (by simp [z])
      simp at this; /-> this : L f = 0 -/ linarith
    --> n : 0 < (P.N f) f
    obtain ⟨c, c0, e⟩ := nrm P.N n
    --> c : ℝ;  c0 : 0 < c;  e : (P.N (c • f)) (c • f) = 1
    have h' : o (c • f) = 0 := by simp [h]
    refine le_trans ?_ (le_csSup ⟨_, fun x h => (bd x h).2⟩ ⟨c • f, ⟨D.smul_mem c d, e, by rw [G (cN _), h']; simp⟩, rfl⟩)
    --> ⊢ 2 * L f - (P.K f) f ≤ (fun f => P.gw D ⇑(P.V f) / (P.K f) f) (c • f)
    beta_reduce; rw [G (cV _ h')]; simp only [map_smul, LinearMap.smul_apply, smul_eq_mul]
    --> ⊢ 2 * L f - (P.K f) f ≤ (c * L f) ^ 2 / (c * (c * (P.K f) f))
    rw [le_div_iff₀ (by positivity)]; /-> ⊢ (2 * L f - (P.K f) f) * (c * (c * (P.K f) f)) ≤ (c * L f) ^ 2 -/ linarith [sq_nonneg (c*(L f-P.K f f))]
  have ap (ε : ℝ) (h : 0 < ε) : ∃ r, t+r ∈ D ∧ o (t+r) = 0 ∧ P.K r r < ε := by
    obtain ⟨g, d, k⟩ := de t (ε/4) (by positivity)
    --> g : E;  d : g ∈ D;  k : (P.K (g - t)) (g - t) < ε / 4
    obtain ⟨f, a, b⟩ := ((co.eventually_ne one_ne_zero).and (((mk.const_mul (o g^2)).div co one_ne_zero).eventually_lt_const (u := ε/4) (by simpa))).exists
    --> f : { f // f ∈ D ∧ (P.N f) f = 1 };  a : o ↑f ^ 2 ≠ 0
    --> b : ((fun x => o g ^ 2 * (P.K ↑x) ↑x) / fun i => o ↑i ^ 2) f < ε / 4
    have a : o f.1 ≠ 0 := by simpa using a
    let w := (o g/o f.1) • f.1
    have e : t+(g-t-w) = g-w := by abel
    refine ⟨g-t-w, e ▸ D.sub_mem d (D.smul_mem _ f.2.1), by rw [e]; simp [w, a], ?_⟩
    --> ⊢ (P.K (g - t - w)) (g - t - w) < ε
    have b : P.K w w < ε/4 := lt_of_eq_of_lt (by simp [w]; ring) b
    generalize g-t = y at k
    --> y : E;  k : (P.K y) y < ε / 4  ⊢ (P.K (y - w)) (y - w) < ε
    have := P.K0 (y+w); simp at this ⊢; /-> this : 0 ≤ (P.K y) y + (P.K y) w + ((P.K w) y + (P.K w) w)  ⊢ (P.K y) y - (P.K y) w - ((P.K w) y - (P.K w) w) < ε -/ linarith
  choose r rD ro rk using fun i : ℕ => ap (1/(i+1)) (by positivity)
  --> r : ℕ → E;  rD : ∀ (i : ℕ), t + r i ∈ D;  ro : ∀ (i : ℕ), o (t + r i) = 0
  --> rk : ∀ (i : ℕ), (P.K (r i)) (r i) < 1 / (↑i + 1)
  have t1 := sqz _ (sq rk) fun i => up (r i)
  --> t1 : Tendsto (fun i => L (r i)) atTop (𝓝 0)
  have t2 := sqz _ (sq rk) fun i => bcs P.K P.sK P.K0 t (r i)
  --> t2 : Tendsto (fun i => (P.K t) (r i)) atTop (𝓝 0)
  have := le_of_tendsto' (b := sSup X) ((((t1.sub t2).const_mul 2).sub (sq rk)).add_const (2*L t-P.K t t)) fun i => by
    --> i : ℕ  ⊢ 2 * (L (r i) - (P.K t) (r i)) - (P.K (r i)) (r i) + (2 * L t - (P.K t) t) ≤ sSup X
    have := J _ (rD i) (ro i); simp only [map_add, LinearMap.add_apply, P.sK (r i) t] at this; /-> this : 2 * (L t + L (r i)) - ((P.K t) t + (P.K t) (r i) + ((P.K t) (r i) + (P.K (r i)) (r i))) ≤ sSup X -/ linarith
  --> this : 2 * (0 - 0) - 0 + (2 * L t - (P.K t) t) ≤ sSup X
  linarith
end Pre

end Q end
-- Sp
set_option maxRecDepth 10000 set_option maxHeartbeats 800000 noncomputable section namespace Q open MeasureTheory Real Finset Filter Topology
section
variable {κ : Type} [DecidableEq κ] [Fintype κ] (B : ONB κ)
def ONB.e (o : Fin 5 → Fin 2 ⊕ κ) := pr ![B.b (o 0),B.b (o 1),B.b (o 2),B.b (o 3),B.b (o 4)]
lemma ONB.e_eq (o) : B.e o = pr fun i => B.b (o i) := congrArg pr (by ext1 i; /-> i : Fin (Nat.succ 4)  ⊢ ![B.b (o 0), B.b (o 1), B.b (o 2), B.b (o 3), B.b (o 4)] i = B.b (o i) -/ fin_cases i <;> rfl)
def ONB.U := Submodule.span ℝ (Set.range B.e)
lemma ONB.ex {f} (h : f ∈ B.U) : ∑ o, N5 (B.e o) f • B.e o = f := by
  obtain ⟨c, rfl⟩ := (Submodule.mem_span_range_iff_exists_fun ℝ).1 h
  --> c : (Fin 5 → Fin 2 ⊕ κ) → ℝ;  h : ∑ i, c i • B.e i ∈ B.U
  --> ⊢ ∑ o, (N5 (B.e o)) (∑ i, c i • B.e i) • B.e o = ∑ i, c i • B.e i
  have this (o p) : N5 (B.e o) (B.e p) = if o = p then 1 else 0 := by simp [B.e_eq, N5_pr, B.on, prod_boole, funext_iff]
  simp [this]
lemma ONB.uN {f} (h : f ∈ B.U) : N5 f f = ∑ o, N5 (B.e o) f^2 := by
  nth_rw 1 [← B.ex h]; /-> ⊢ (N5 (∑ o, (N5 (B.e o)) f • B.e o)) f = ∑ o, (N5 (B.e o)) f ^ 2 -/ simp [sq]
lemma ONB.uO {f k O} (h : f ∈ B.U) (o : OB k O) : O 0 f f = ∑ r : _ × _ × _ × _, k (B.v fun a => N5 (B.e ![a,r.1,r.2.1,r.2.2.1,r.2.2.2]) f) (B.v fun a => N5 (B.e ![a,r.1,r.2.1,r.2.2.1,r.2.2.2]) f) := by
  conv_lhs => rw [← B.ex h, sum14]
  --> ⊢ ((O 0) (∑ r, ∑ a, … • B.e ![a, r.1, r.2.1, r.2.2.1, r.2.2.2])) (∑ r, ∑ a, … • B.e ![a, r.1, r.2.1, r.2.2.1, r.2.2.2]) = ∑ r, (k (B.v fun a => (N5 (B.e ![a, r.1, r.2.1, r.2.2.1, r.2.2.2])) f)) (B.v fun a => (N5 (B.e ![a, r.1, r.2.1, r.2.2.1, r.2.2.2])) f)
  rw [blk5 _ _ _ fun a b => k (B.b a) (B.b b)]
  --> ⊢ ∑ r, ∑ a, ∑ b, … * (N5 (B.e ![b, r.1, r.2.1, r.2.2.1, r.2.2.2])) f * (k (B.b a)) (B.b b) = …
  · refine sc fun r => ?_
    --> r : (Fin 2 ⊕ κ) × (Fin 2 ⊕ κ) × (Fin 2 ⊕ κ) × (Fin 2 ⊕ κ)
    --> ⊢ ∑ a, ∑ b, (N5 (B.e ![a, r.1, r.2.1, r.2.2.1, r.2.2.2])) f * (N5 (B.e ![b, r.1, r.2.1, r.2.2.1, r.2.2.2])) f * (k (B.b a)) (B.b b) = (k (B.v fun a => (N5 (B.e ![a, r.1, r.2.1, r.2.2.1, r.2.2.2])) f)) (B.v fun a => (N5 (B.e ![a, r.1, r.2.1, r.2.2.1, r.2.2.2])) f)
    rw [ONB.v, LinearMap.map_sum₂]; refine sc fun a => ?_
    --> a : Fin 2 ⊕ κ  ⊢ … = (k (… • B.b a)) (∑ k, (N5 (B.e ![k, r.1, r.2.1, r.2.2.1, r.2.2.2])) f • B.b k)
    rw [map_sum]; refine sc fun b => ?_
    --> b : Fin 2 ⊕ κ  ⊢ … = … ((N5 (B.e ![b, r.1, r.2.1, r.2.2.1, r.2.2.2])) f • B.b b)
    simp only [map_smul, LinearMap.smul_apply, smul_eq_mul]; /-> ⊢ … = … * ((N5 (B.e ![a, r.1, r.2.1, r.2.2.1, r.2.2.2])) f * (k (B.b a)) (B.b b)) -/ ring
  --> ⊢ ∀ (r : (Fin 2 ⊕ κ) × (Fin 2 ⊕ κ) × (Fin 2 ⊕ κ) × (Fin 2 ⊕ κ)) (a : Fin 2 ⊕ κ) (s : (Fin 2 ⊕ κ) × (Fin 2 ⊕ κ) × (Fin 2 ⊕ κ) × (Fin 2 ⊕ κ)) (b : Fin 2 ⊕ κ), ((O 0) …) (B.e ![b, s.1, s.2.1, s.2.2.1, s.2.2.2]) = if r = s then (k (B.b a)) (B.b b) else 0
  · rintro ⟨a,b,c,d⟩ x ⟨a',b',c',d'⟩ y
    --> a b c d x a' b' c' d' y : Fin 2 ⊕ κ
    --> ⊢ ((O 0) (B.e ![x, (a, b, c, d).1, (a, b, c, d).2.1, (a, b, c, d).2.2.1, (a, b, c, d).2.2.2])) (B.e ![y, (a', b', c', d').1, (a', b', c', d').2.1, (a', b', c', d').2.2.1, (a', b', c', d').2.2.2]) = if (a, b, c, d) = (a', b', c', d') then (k (B.b x)) (B.b y) else 0
    rw [ONB.e, ONB.e, o.pr, show univ.erase (0:Fin 5) = {1,2,3,4} by decide]; simp [B.on]; /-> ⊢ (if d = d' then if c = c' then if b = b' then if a = a' then (k (B.b x)) (B.b y) else 0 else 0 else 0 else 0) = if a = a' ∧ b = b' ∧ c = c' ∧ d = d' then (k (B.b x)) (B.b y) else 0 -/ grind
lemma ONB.uC {f} (h : f ∈ B.U) : C5 0 1 f f = ∑ r : _ × _ × _, Coul B fun a b => N5 (B.e ![a,b,r.1,r.2.1,r.2.2]) f := by
  conv_lhs => rw [← B.ex h, sum23]
  --> ⊢ ((C5 0 1) (∑ r, ∑ a, (N5 (B.e ![a.2, a.1, r.1, r.2.1, r.2.2])) f • B.e ![a.2, a.1, r.1, r.2.1, r.2.2])) (∑ r, ∑ a, (N5 (B.e ![a.2, a.1, r.1, r.2.1, r.2.2])) f • B.e ![a.2, a.1, r.1, r.2.1, r.2.2]) = …
  rw [blk5 _ _ _ fun a b : _ × _ => Co (mu (B.b a.2) (B.b b.2)) (mu (B.b a.1) (B.b b.1))]
  --> ⊢ ∑ r, ∑ a, ∑ b, … * (N5 (B.e ![b.2, b.1, r.1, r.2.1, r.2.2])) f * (Co ((mu (B.b a.2)) (B.b b.2))) ((mu (B.b a.1)) (B.b b.1)) = …
  · refine sc fun r => ?_
    --> r : (Fin 2 ⊕ κ) × (Fin 2 ⊕ κ) × (Fin 2 ⊕ κ)
    --> ⊢ ∑ a, ∑ b, (N5 (B.e ![a.2, a.1, r.1, r.2.1, r.2.2])) f * (N5 (B.e ![b.2, b.1, r.1, r.2.1, r.2.2])) f * (Co ((mu (B.b a.2)) (B.b b.2))) ((mu (B.b a.1)) (B.b b.1)) = Coul B fun a b => (N5 (B.e ![a, b, r.1, r.2.1, r.2.2])) f
    simp only [Coul, Fintype.sum_prod_type]
  --> ⊢ ∀ (r : (Fin 2 ⊕ κ) × (Fin 2 ⊕ κ) × (Fin 2 ⊕ κ)) (a : (Fin 2 ⊕ κ) × (Fin 2 ⊕ κ)) (s : (Fin 2 ⊕ κ) × (Fin 2 ⊕ κ) × (Fin 2 ⊕ κ)) (b : (Fin 2 ⊕ κ) × (Fin 2 ⊕ κ)), ((C5 0 1) …) (B.e ![b.2, b.1, s.1, s.2.1, s.2.2]) = if r = s then (Co ((mu (B.b a.2)) (B.b b.2))) ((mu (B.b a.1)) (B.b b.1)) else 0
  · rintro ⟨a,b,c⟩ x ⟨a',b',c'⟩ y
    --> a b c : Fin 2 ⊕ κ;  x : (Fin 2 ⊕ κ) × (Fin 2 ⊕ κ);  a' b' c' : Fin 2 ⊕ κ
    --> y : (Fin 2 ⊕ κ) × (Fin 2 ⊕ κ)
    --> ⊢ ((C5 0 1) (B.e ![x.2, x.1, (a, b, c).1, (a, b, c).2.1, (a, b, c).2.2])) (B.e ![y.2, y.1, (a', b', c').1, (a', b', c').2.1, (a', b', c').2.2]) = if (a, b, c) = (a', b', c') then (Co ((mu (B.b x.2)) (B.b y.2))) ((mu (B.b x.1)) (B.b y.1)) else 0
    rw [ONB.e, ONB.e, C5_pr0]; simp [B.on]; /-> ⊢ (if c = c' then if b = b' then if a = a' then … else 0 else 0 else 0) = if a = a' ∧ b = b' ∧ c = c' then (Co ((mu (B.b x.2)) (B.b y.2))) ((mu (B.b x.1)) (B.b y.1)) else 0 -/ grind
lemma ONB.uZ {f} (h : f ∈ B.U) (g b c d e) : S g (B.v fun a => N5 (pr ![B.b a,B.b b,B.b c,B.b d,B.b e]) f) = N5 (pr ![g,B.b b,B.b c,B.b d,B.b e]) f := by
  simp only [ONB.v, map_sum, map_smul, smul_eq_mul]
  --> ⊢ ∑ x, (N5 (pr ![B.b x, B.b b, B.b c, B.b d, B.b e])) f * (S g) (B.b x) = …
  induction h using Submodule.span_induction with
  | mem x h =>
    --> x : W;  h : x ∈ Set.range B.e
    --> ⊢ ∑ x_1, (N5 (pr ![B.b x_1, B.b b, B.b c, B.b d, B.b e])) x * (S g) (B.b x_1) = … x
    obtain ⟨o, rfl⟩ := h
    --> o : Fin 5 → Fin 2 ⊕ κ
    --> ⊢ ∑ x, (N5 (pr ![B.b x, B.b b, B.b c, B.b d, B.b e])) (B.e o) * (S g) (B.b x) = … (B.e o)
    rw [Fintype.sum_eq_single (o 0)]
    --> ⊢ (N5 (pr ![B.b (o 0), B.b b, B.b c, B.b d, B.b e])) (B.e o) * (S g) (B.b (o 0)) = …
    · simp [ONB.e, N5_pr, Fin.prod_univ_five, B.on (o 0)]; /-> ⊢ (S (B.b b)) (B.b (o 1)) * (S (B.b c)) (B.b (o 2)) * (S (B.b d)) (B.b (o 3)) * (S (B.b e)) (B.b (o 4)) * (S g) (B.b (o 0)) = (S g) (B.b (o 0)) * (S (B.b b)) (B.b (o 1)) * (S (B.b c)) (B.b (o 2)) * (S (B.b d)) (B.b (o 3)) * (S (B.b e)) (B.b (o 4)) -/ ring
    --> ⊢ ∀ (x : Fin 2 ⊕ κ), x ≠ o 0 → (N5 (pr ![B.b x, B.b b, B.b c, B.b d, B.b e])) (B.e o) * (S g) (B.b x) = 0
    · intro a n; /-> a : Fin 2 ⊕ κ;  n : a ≠ o 0  ⊢ (N5 (pr ![B.b a, B.b b, B.b c, B.b d, B.b e])) (B.e o) * (S g) (B.b a) = 0 -/ simp [ONB.e, N5_pr, Fin.prod_univ_five, B.on a, n]
  --> ⊢ ∑ x, … 0 * (S g) (B.b x) = … 0
  | zero => simp
  --> x y : W;  hx✝ : x ∈ Submodule.span ℝ (Set.range B.e);  hy✝ : y ∈ Submodule.span ℝ (Set.range B.e)
  --> a : ∑ x_1, (N5 (pr ![B.b x_1, B.b b✝, B.b c, B.b d, B.b e])) x * (S g) (B.b x_1) = (N5 (pr ![g, B.b b✝, B.b c, B.b d, B.b e])) x
  --> b : ∑ x, (N5 (pr ![B.b x, B.b b✝, B.b c, B.b d, B.b e])) y * (S g) (B.b x) = (N5 (pr ![g, B.b b✝, B.b c, B.b d, B.b e])) y
  --> ⊢ ∑ x_1, (N5 (pr ![B.b x_1, B.b b✝, B.b c, B.b d, B.b e])) (x + y) * (S g) (B.b x_1) = (N5 (pr ![g, B.b b✝, B.b c, B.b d, B.b e])) (x + y)
  | add x y _ _ a b => simp only [map_add, add_mul, sum_add_distrib, a, b]
  --> c : ℝ;  x : W;  hx✝ : x ∈ Submodule.span ℝ (Set.range B.e)
  --> a : ∑ x_1, (N5 (pr ![B.b x_1, B.b b, B.b c✝, B.b d, B.b e])) x * (S g) (B.b x_1) = (N5 (pr ![g, B.b b, B.b c✝, B.b d, B.b e])) x
  --> ⊢ ∑ x_1, (N5 (pr ![B.b x_1, B.b b, B.b c✝, B.b d, B.b e])) (c • x) * (S g) (B.b x_1) = (N5 (pr ![g, B.b b, B.b c✝, B.b d, B.b e])) (c • x)
  | smul c x _ a => simp only [map_smul, smul_eq_mul, mul_assoc, ← mul_sum, a]
lemma ONB.uP {f} (h : f ∈ B.U) (s) : Ph5 s f ∈ B.U := B.U.sum_mem fun p _ => B.U.smul_mem _ <| by
  --> ⊢ (Pm p) f ∈ B.U
  rw [← B.ex h, map_sum]; refine B.U.sum_mem fun o _ => ?_
  --> o : Fin 5 → Fin 2 ⊕ κ;  x✝ : o ∈ univ  ⊢ (Pm p) ((N5 (B.e o)) f • B.e o) ∈ B.U
  rw [map_smul]; /-> ⊢ (N5 (B.e o)) f • (Pm p) (B.e o) ∈ B.U -/ exact B.U.smul_mem _ (Submodule.subset_span ⟨o ∘ ⇑p⁻¹, by rw [B.e_eq, B.e_eq, Pm_pr']; /-> ⊢ (pr fun i => B.b ((o ∘ ⇑p⁻¹) i)) = pr ((fun i => B.b (o i)) ∘ ⇑p⁻¹) -/ rfl⟩)
def ONB.A (f : W) : AT κ where
  p a b c d e := N5 (pr ![B.b a.2,B.b b.2,B.b c.2,B.b d.2,B.b e.2]) (Ph5 ![a.1,b.1,c.1,d.1,e.1] f)
  s a b c d e := am_sw f 0 1 (by decide) fun k => by fin_cases k <;> exact ⟨rfl, rfl⟩
  t a := ⟨fun b c d e => am_sw f 1 2 (by decide) fun k => by fin_cases k <;> exact ⟨rfl, rfl⟩,
    fun b c d e => am_sw f 2 3 (by decide) fun k => by fin_cases k <;> exact ⟨rfl, rfl⟩,
    fun b c d e => am_sw f 3 4 (by decide) fun k => by fin_cases k <;> exact ⟨rfl, rfl⟩⟩
lemma zip4 {α β} [Fintype α] [Fintype β] (F : α × β → α × β → α × β → α × β → ℝ) : ∑ a, ∑ b, ∑ c, ∑ d, F a b c d = ∑ r : α × α × α × α, ∑ s : β × β × β × β, F (r.1,s.1) (r.2.1,s.2.1) (r.2.2.1,s.2.2.1) (r.2.2.2,s.2.2.2) := by
  simp only [← Fintype.sum_prod_type']
  --> ⊢ ∑ x, F x.1 x.2.1 x.2.2.1 x.2.2.2 = ∑ x, F (x.1.1, x.2.1) (x.1.2.1, x.2.2.1) (x.1.2.2.1, x.2.2.2.1) (x.1.2.2.2, x.2.2.2.2)
  exact Fintype.sum_equiv ⟨fun (a,b,c,d) => ((a.1,b.1,c.1,d.1),a.2,b.2,c.2,d.2), fun (r,s) => ((r.1,s.1),(r.2.1,s.2.1),(r.2.2.1,s.2.2.1),(r.2.2.2,s.2.2.2)), fun _ => rfl, fun _ => rfl⟩ _ _ fun _ => rfl
lemma zip3 {α β} [Fintype α] [Fintype β] (F : α × β → α × β → α × β → ℝ) : ∑ a, ∑ b, ∑ c, F a b c = ∑ r : α × α × α, ∑ s : β × β × β, F (r.1,s.1) (r.2.1,s.2.1) (r.2.2,s.2.2) := by
  simp only [← Fintype.sum_prod_type']
  --> ⊢ ∑ x, F x.1 x.2.1 x.2.2 = ∑ x, F (x.1.1, x.2.1) (x.1.2.1, x.2.2.1) (x.1.2.2, x.2.2.2)
  exact Fintype.sum_equiv ⟨fun (a,b,c) => ((a.1,b.1,c.1),a.2,b.2,c.2), fun (r,s) => ((r.1,s.1),(r.2.1,s.2.1),(r.2.2,s.2.2)), fun _ => rfl, fun _ => rfl⟩ _ _ fun _ => rfl
lemma ONB.aN {f} (h : f ∈ B.U) : (B.A f).N = ∑ s, N5 (Ph5 s f) (Ph5 s f) := by
  rw [sum14, sum_comm, AT.N, Fintype.sum_prod_type]; refine sc fun s => ?_
  --> s : Bool
  --> ⊢ (∑ y, s4 fun b c d e => (B.A f).p (s, y) b c d e ^ 2) = ∑ x, (N5 (Ph5 ![s, x.1, x.2.1, x.2.2.1, x.2.2.2] f)) (Ph5 ![s, x.1, x.2.1, x.2.2.1, x.2.2.2] f)
  unfold s4; rw [sc fun y => zip4 _, sum_comm]; refine sc fun r => ?_
  --> r : Bool × Bool × Bool × Bool
  --> ⊢ ∑ x, ∑ s_1, (B.A f).p (s, x) (r.1, s_1.1) (r.2.1, s_1.2.1) (r.2.2.1, s_1.2.2.1) (r.2.2.2, s_1.2.2.2) ^ 2 = (N5 (Ph5 ![s, r.1, r.2.1, r.2.2.1, r.2.2.2] f)) (Ph5 ![s, r.1, r.2.1, r.2.2.1, r.2.2.2] f)
  rw [B.uN (B.uP h _), sum14, sum_comm]; /-> ⊢ ∑ y, ∑ x, (B.A f).p (s, x) (r.1, y.1) (r.2.1, y.2.1) (r.2.2.1, y.2.2.1) (r.2.2.2, y.2.2.2) ^ 2 = ∑ r_1, ∑ a, (N5 (B.e ![a, r_1.1, r_1.2.1, r_1.2.2.1, r_1.2.2.2])) … ^ 2 -/ rfl
lemma ONB.aO {f k O} (h : f ∈ B.U) (o : OB k O) : (B.A f).one B k = ∑ s, O 0 (Ph5 s f) (Ph5 s f) := by
  rw [sum14, sum_comm, AT.one]; refine sc fun s => ?_
  --> s : Bool
  --> ⊢ (s4 fun b c d e => (k (AT.f B (B.A f) s b c d e)) (AT.f B (B.A f) s b c d e)) = ∑ x, ((O 0) (Ph5 ![s, x.1, x.2.1, x.2.2.1, x.2.2.2] f)) (Ph5 ![s, x.1, x.2.1, x.2.2.1, x.2.2.2] f)
  rw [s4, zip4]; refine sc fun r => ?_
  --> r : Bool × Bool × Bool × Bool
  --> ⊢ ∑ s_1, (k (AT.f B (B.A f) s (r.1, s_1.1) (r.2.1, s_1.2.1) (r.2.2.1, s_1.2.2.1) (r.2.2.2, s_1.2.2.2))) (AT.f B (B.A f) s (r.1, s_1.1) (r.2.1, s_1.2.1) (r.2.2.1, s_1.2.2.1) (r.2.2.2, s_1.2.2.2)) = ((O 0) (Ph5 ![s, r.1, r.2.1, r.2.2.1, r.2.2.2] f)) (Ph5 ![s, r.1, r.2.1, r.2.2.1, r.2.2.2] f)
  rw [B.uO (B.uP h _) o]; /-> ⊢ … = ∑ r_1, (k (B.v fun a => (N5 (B.e ![a, r_1.1, r_1.2.1, r_1.2.2.1, r_1.2.2.2])) …)) (B.v fun a => (N5 (B.e ![a, r_1.1, r_1.2.1, r_1.2.2.1, r_1.2.2.2])) …) -/ rfl
lemma ONB.aC {f} (h : f ∈ B.U) : (B.A f).two B = ∑ s, C5 0 1 (Ph5 s f) (Ph5 s f) := by
  rw [sum23, sum_comm, Fintype.sum_prod_type_right, AT.two]; refine sc fun s => sc fun t => ?_
  --> s t : Bool
  --> ⊢ ∑ c, ∑ d, ∑ e, Coul B ((B.A f).M s t c d e) = ∑ x, ((C5 0 1) (Ph5 ![(t, s).2, (t, s).1, x.1, x.2.1, x.2.2] f)) (Ph5 ![(t, s).2, (t, s).1, x.1, x.2.1, x.2.2] f)
  rw [zip3]; refine sc fun r => ?_
  --> r : Bool × Bool × Bool
  --> ⊢ ∑ s_1, Coul B ((B.A f).M s t (r.1, s_1.1) (r.2.1, s_1.2.1) (r.2.2, s_1.2.2)) = ((C5 0 1) (Ph5 ![(t, s).2, (t, s).1, r.1, r.2.1, r.2.2] f)) (Ph5 ![(t, s).2, (t, s).1, r.1, r.2.1, r.2.2] f)
  rw [B.uC (B.uP h _)]; /-> ⊢ … = ∑ r_1, Coul B fun a b => (N5 (B.e ![a, b, r_1.1, r_1.2.1, r_1.2.2])) … -/ rfl
end
lemma exONB (F : Facts) (s : Finset V) : ∃ (κ : Type) (_ : DecidableEq κ) (_ : Fintype κ) (B : ONB κ), ∀ f ∈ s, f ∈ Submodule.span ℝ (Set.range B.b) := by
  induction s using Finset.cons_induction with
  | empty =>
    --> ⊢ ∃ κ x x_1 B, ∀ f ∈ ∅, f ∈ Submodule.span ℝ (Set.range B.b)
    refine ⟨Empty, inferInstance, inferInstance, ⟨Sum.elim (fun a => cv a) 0, fun _ => rfl, ?_⟩, by simp⟩
    --> ⊢ ∀ (i j : Fin 2 ⊕ Empty), (S (Sum.elim (fun a => cv ↑a) 0 i)) (Sum.elim (fun a => cv ↑a) 0 j) = if i = j then 1 else 0
    have := cv_on F; /-> this : (S (cv 0)) (cv 0) = 1 ∧ (S (cv 0)) (cv 1) = 0 ∧ (S (cv 1)) (cv 1) = 1 -/ simp [Fin.forall_fin_two, this, S_sy (cv 1) (cv 0)]
  | cons f s _ h =>
    --> f : V;  h✝ : f ∉ s;  h : ∃ κ x x_1 B, ∀ f ∈ s, f ∈ Submodule.span ℝ (Set.range B.b)
    --> ⊢ ∃ κ x x_1 B, ∀ f_1 ∈ cons f s h✝, f_1 ∈ Submodule.span ℝ (Set.range B.b)
    obtain ⟨κ, _, _, B, h⟩ := h
    --> κ : Type;  w✝¹ : DecidableEq κ;  w✝ : Fintype κ;  B : ONB κ
    --> h : ∀ f ∈ s, f ∈ Submodule.span ℝ (Set.range B.b)
    let w := B.v fun k => S (B.b k) f
    have hw : w ∈ Submodule.span ℝ (Set.range B.b) := (Submodule.mem_span_range_iff_exists_fun ℝ).2 ⟨_, rfl⟩
    have o (k) : S (B.b k) (f-w) = 0 := by simp [-Fintype.sum_sum_type, w, ONB.v, B.on]
    clear_value w
    obtain ⟨r, rfl⟩ : ∃ r, f = r+w := ⟨f-w, by simp⟩
    --> ⊢ ∃ κ x x_1 B, ∀ f ∈ cons (r + w) s h✝, f ∈ Submodule.span ℝ (Set.range B.b)
    simp only [add_sub_cancel_right] at o
    --> o : ∀ (k : Fin 2 ⊕ κ), (S (B.b k)) r = 0
    by_cases z : r = 0
    --> z : r = 0
    · exact ⟨κ, _, ‹_›, B, by simpa [z, hw] using h⟩
    --> z : ¬r = 0
    have p : 0 < S r r := (S_nn r).lt_of_ne' fun e => z (S_def e)
    have q := sqrt_pos.2 p
    --> q : 0 < √((S r) r)
    let b : Fin 2 ⊕ Option κ → V := Sum.elim (fun a => B.b (.inl a)) fun o => o.elim ((√(S r r))⁻¹ • r) fun k => B.b (.inr k)
    have le : Submodule.span ℝ (Set.range B.b) ≤ Submodule.span ℝ (Set.range b) := Submodule.span_mono <| by
      --> ⊢ Set.range B.b ⊆ Set.range b
      rintro _ ⟨a | k, rfl⟩; /-> a : Fin 2  ⊢ B.b (Sum.inl a) ∈ Set.range b -/ exacts [⟨.inl a, rfl⟩, ⟨.inr (some k), rfl⟩]
    refine ⟨Option κ, inferInstance, inferInstance, ⟨b, B.c, ?_⟩, (forall_mem_cons _ _).2 ⟨Submodule.add_mem _ ?_ (le hw), fun f k => le (h f k)⟩⟩
    --> ⊢ ∀ (i j : Fin 2 ⊕ Option κ), (S (b i)) (b j) = if i = j then 1 else 0
    · rintro (i | _ | i) (j | _ | j) <;> simp [b, B.on, o, S_sy r (B.b _)]
      --> ⊢ (√((S r) r))⁻¹ * ((√((S r) r))⁻¹ * (S r) r) = 1
      field_simp; /-> ⊢ (S r) r = √((S r) r) ^ 2 -/ rw [sq_sqrt p.le]
    --> ⊢ r ∈ Submodule.span ℝ (Set.range { b := b, c := ⋯, on := ⋯ }.b)
    · exact (Submodule.smul_mem_iff _ (inv_pos.2 q).ne').1 (Submodule.subset_span ⟨.inr none, rfl⟩)
lemma exU (F : Facts) {f} (h : f ∈ Submodule.span ℝ (Set.range pr)) : ∃ (κ : Type) (_ : DecidableEq κ) (_ : Fintype κ) (B : ONB κ), f ∈ B.U := by
  obtain ⟨c, rfl⟩ := Finsupp.mem_span_range_iff_exists_finsupp.1 h
  --> c : (Fin 5 → V) →₀ ℝ;  h : (c.sum fun i a => a • pr i) ∈ Submodule.span ℝ (Set.range pr)
  --> ⊢ ∃ κ x x_1 B, (c.sum fun i a => a • pr i) ∈ B.U
  letI := Classical.decEq V
  obtain ⟨κ, _, _, B, h⟩ := exONB F (c.support.biUnion fun a => univ.image a)
  --> κ : Type;  w✝¹ : DecidableEq κ;  w✝ : Fintype κ;  B : ONB κ
  --> h : ∀ f ∈ c.support.biUnion fun a => image a univ, f ∈ Submodule.span ℝ (Set.range B.b)
  refine ⟨κ, _, ‹_›, B, B.U.sum_mem fun a ha => B.U.smul_mem _ ?_⟩
  --> a : Fin 5 → V;  ha : a ∈ c.support  ⊢ pr a ∈ B.U
  choose t ht using fun i => (Submodule.mem_span_range_iff_exists_fun ℝ).1 (h (a i) (mem_biUnion.2 ⟨a, ha, by simp⟩))
  --> t : Fin 5 → Fin 2 ⊕ κ → ℝ;  ht : ∀ (i : Fin 5), ∑ i_1, t i i_1 • B.b i_1 = a i
  refine (Submodule.mem_span_range_iff_exists_fun ℝ).2 ⟨fun o => ∏ i, t i (o i), W.ext fun x => ?_⟩
  --> x : X5  ⊢ ew (∑ i, (fun o => ∏ i, t i (o i)) i • B.e i) x = ew (pr a) x
  simp only [B.e_eq, map_sum, map_smul, Finset.sum_apply, Pi.smul_apply, smul_eq_mul, ew_pr, ← ht, Fintype.prod_sum, prod_mul_distrib]
lemma main5 (F : Facts) {f} (c : f ∈ CS5) (p : Pa5 f) : Ineq (N5 f f) (V5 f f) (H5 f f) fun k => Z5 k f := by
  let t (K : BF W) (f) := ∑ s, K (Ph5 s f) (Ph5 s f)
  have ct {K} (h : CB K) : Continuous (t K) := continuous_finset_sum _ fun s _ => h.ct (Ph5_ct s) (Ph5_ct s)
  have cl := Ineq.cl ((ct N5_cb).div_const 1440) ((ct (v5_ob.cb 0)).div_const 288) (((ct (h5_ob.cb 0)).div_const 288).add ((ct (K := C5 0 1) (w5c 0 1).cb).div_const 144))
    fun k => ((Z5_ct k).comp (Ph5_ct sp0)).div_const 12
  --> cl : IsClosed {y | Ineq (t N5 y / 1440) (t (v5 0) y / 288) (((fun x => t (h5 0) x / 288) + fun x => t (C5 0 1) x / 144) y) fun k => (⇑(Z5 k) ∘ Ph5 sp0) y / 12}
  have := closure_minimal (fun f h => ?_) cl (dense1 c.1 c.2)
  --> this : f ∈ {y | Ineq (t N5 y / 1440) (t (v5 0) y / 288) (((fun x => t (h5 0) x / 288) + fun x => t (C5 0 1) x / 144) y) fun k => (⇑(Z5 k) ∘ Ph5 sp0) y / 12}
  · simpa [-LinearMap.coe_sum, -LinearMap.sum_apply, t, p.sN, p.sC, p.sO v5_ob, p.sO h5_ob, p.ph, V5, H5] using this
  --> c : f✝ ∈ CS5;  p : Pa5 f✝;  h : f ∈ ↑(Submodule.span ℝ (Set.range pr))
  --> ⊢ f ∈ {y | Ineq (t N5 y / 1440) (t (v5 0) y / 288) (((fun x => t (h5 0) x / 288) + fun x => t (C5 0 1) x / 144) y) fun k => (⇑(Z5 k) ∘ Ph5 sp0) y / 12}
  obtain ⟨κ, _, _, B, h⟩ := exU F h
  --> κ : Type;  w✝¹ : DecidableEq κ;  w✝ : Fintype κ;  B : ONB κ;  h : f ∈ B.U
  have m := (B.A f).many B F (by simp [AT.f0, AT.f, ONB.A, Ph5_z, ONB.v])
  --> m : Numerics.rho * (B.A f).N + 120 * qf 15 Numerics.Lz (zz (AT.f0 B (B.A f) true)) ≤ 5 * AT.one B (B.A f) (T - VV - Pv) + 10 * AT.two B (B.A f) ∧ 120 * ∑ k ∈ range 8, zz (AT.f0 B (B.A f) true) k ^ 2 ≤ 5 * AT.one B (B.A f) Pv ∧ 120 * qf 15 (fun i j => Numerics.Nl i j) (zz (AT.f0 B (B.A f) true)) ≤ (B.A f).N
  have z : zz ((B.A f).f0 B true) = fun k => Z5 k (Ph5 sp0 f) := funext fun k =>
    (B.uZ (B.uP h sp0) (FF k) (.inl 0) (.inl 1) (.inl 0) (.inl 1)).trans (by simp only [B.c]; /-> k : ℕ  ⊢ (N5 (pr ![FF k, cv ↑0, cv ↑1, cv ↑0, cv ↑1])) (Ph5 sp0 f) = (Z5 k) (Ph5 sp0 f) -/ rfl)
  rw [z, B.aN h, B.aC h, B.aO h v5_ob, B.aO h (h5_ob.sub v5_ob)] at m
  --> m : (Numerics.rho * ∑ s, (N5 (Ph5 s f)) (Ph5 s f) + 120 * qf 15 Numerics.Lz fun k => (Z5 k) (Ph5 sp0 f)) ≤ 5 * ∑ s, ((h5 0 - v5 0) (Ph5 s f)) (Ph5 s f) + 10 * ∑ s, ((C5 0 1) (Ph5 s f)) (Ph5 s f) ∧ 120 * ∑ k ∈ range 8, (fun k => (Z5 k) (Ph5 sp0 f)) k ^ 2 ≤ 5 * ∑ s, ((v5 0) (Ph5 s f)) (Ph5 s f) ∧ (120 * qf 15 (fun i j => Numerics.Nl i j) fun k => (Z5 k) (Ph5 sp0 f)) ≤ ∑ s, (N5 (Ph5 s f)) (Ph5 s f)
  have e (M) (x : ℕ → ℝ) : qf 15 M (fun k => x k/12) = qf 15 M x/144 := by simp only [qf, sum_div]; /-> ⊢ ∑ x_1 ∈ range 15, ∑ x_2 ∈ range 15, x x_1 / 12 * M x_1 x_2 * (x x_2 / 12) = ∑ x_1 ∈ range 15, ∑ i ∈ range 15, x x_1 * M x_1 i * x i / 144 -/ exact sc fun _ => sc fun _ => by ring
  simp only [LinearMap.sub_apply, sum_sub_distrib] at m
  --> m : … ≤ 5 * (∑ x, ((h5 0) (Ph5 x f)) (Ph5 x f) - ∑ x, ((v5 0) (Ph5 x f)) (Ph5 x f)) + … ∧ 120 * ∑ x ∈ range 8, (Z5 x) (Ph5 sp0 f) ^ 2 ≤ … ∧ …
  simp only [Set.mem_setOf_eq, Ineq, e, t, div_pow, ← sum_div, Function.comp, Pi.add_apply]
  obtain ⟨a, b, c⟩ := m
  --> a : (Numerics.rho * ∑ s, (N5 (Ph5 s f)) (Ph5 s f) + 120 * qf 15 Numerics.Lz fun k => (Z5 k) (Ph5 sp0 f)) ≤ 5 * (∑ x, ((h5 0) (Ph5 x f)) (Ph5 x f) - ∑ x, ((v5 0) (Ph5 x f)) (Ph5 x f)) + 10 * ∑ s, ((C5 0 1) (Ph5 s f)) (Ph5 s f)
  --> b : 120 * ∑ x ∈ range 8, (Z5 x) (Ph5 sp0 f) ^ 2 ≤ 5 * ∑ s, ((v5 0) (Ph5 s f)) (Ph5 s f)
  --> c : (120 * qf 15 (fun i j => Numerics.Nl i j) fun k => (Z5 k) (Ph5 sp0 f)) ≤ ∑ s, (N5 (Ph5 s f)) (Ph5 s f)
  --> ⊢ (long)
  exact ⟨by linarith, by linarith, by linarith⟩

end Q end
-- Fi
set_option maxRecDepth 10000 set_option maxHeartbeats 800000 noncomputable section namespace Q open MeasureTheory Real Finset Filter Topology
abbrev Mo := molecule 5 3 nuclei
abbrev D5 : Submodule ℝ W := CS5 ⊓ PS5
lemma nu_ce : (Nu 0).ce = !₂[0.646, 0.628, 0] ∧ (Nu 1).ce = !₂[-0.341, -1.336, 0] ∧ (Nu 2).ce = !₂[-1.218, 2.828, 0] := by
  refine ⟨?_, ?_, ?_⟩ <;> norm_num [Nu, Ga.ce, Numerics.Nux, Numerics.Nuy, Numerics.Nuz]
lemma V5_hi (f g) : HI (fun x => probe x*(ew f x*ew g x)) (V5 f g) :=
  (HI.sum univ fun i => (w5p i (Nu 2).ce).hi f g).cg (fun x => by rw [probe, sum_mul, nu_ce.2.2]) (by simp only [V5, v5, LinearMap.sum_apply])
lemma H5_hi (f) : HI (fun x => kinetic (fun _ => 1) (ew f) x+coulomb nuclei x*ew f x^2) (H5 f f) := by
  have a := HI.sum univ fun i : Fin 5 => (((HI.sum univ fun k => JB_hi (some (i,k)) f f).mul (1/2)).sub (HI.sum (range 3) fun n => ((w5n i (Nu n).ce).hi f f).mul (Numerics.Zn n))).add (HI.sum (Iio i) fun j => (w5c i j).hi f f)
  --> a : HI (fun x => ∑ i, (1 / 2 * ∑ i_1, jf (some (i, i_1)) (ew f) x * jf (some (i, i_1)) (ew f) x - ∑ i_1 ∈ range 3, Numerics.Zn i_1 * (‖x i - (Nu i_1).ce‖⁻¹ * (ew f x * ew f x)) + ∑ i_1 < i, ‖x i - x i_1‖⁻¹ * (ew f x * ew f x))) (∑ i, (1 / 2 * ∑ i_1, ((JB (some (i, i_1))) f) f - ∑ i_1 ∈ range 3, Numerics.Zn i_1 * (⋯.B f) f + ∑ i_1 < i, (⋯.B f) f))
  refine a.cg (fun x => ?_) ?_
  --> x : X5
  --> ⊢ ∑ i, (1 / 2 * ∑ i_1, jf (some (i, i_1)) (ew f) x * jf (some (i, i_1)) (ew f) x - ∑ i_1 ∈ range 3, Numerics.Zn i_1 * (‖x i - (Nu i_1).ce‖⁻¹ * (ew f x * ew f x)) + ∑ i_1 < i, ‖x i - x i_1‖⁻¹ * (ew f x * ew f x)) = …
  · rw [kinetic, coulomb, sum_mul, ← sum_add_distrib]
    --> ⊢ … = ∑ x_1, (∑ k, (fderiv ℝ (ew f) x) (Pi.single x_1 (EuclideanSpace.single k 1)) ^ 2 / (2 * 1) + (∑ j < x_1, 1 / ‖x x_1 - x j‖ - (List.map (fun n => n.1 / ‖x x_1 - n.2‖) nuclei).sum) * ew f x ^ 2)
    refine sum_congr rfl fun i _ => ?_
    --> i : Fin 5;  x✝ : i ∈ univ
    --> ⊢ … + … = ∑ k, (fderiv ℝ (ew f) x) (Pi.single i (EuclideanSpace.single k 1)) ^ 2 / (2 * 1) + (∑ j < i, 1 / ‖x i - x j‖ - (List.map (fun n => n.1 / ‖x i - n.2‖) nuclei).sum) * ew f x ^ 2
    rw [← sum_mul (Iio i)]
    --> ⊢ … + (∑ i_1 < i, ‖x i - x i_1‖⁻¹) * (ew f x * ew f x) = …
    simp only [sum_range_succ, sum_range_zero, nu_ce.1, nu_ce.2.1, nu_ce.2.2, nuclei, List.map_cons, List.map_nil, List.sum_cons, List.sum_nil, Fin.sum_univ_three, jf, Dv, e5, ek, one_div,
      show Numerics.Zn 0 = 4 by norm_num [Numerics.Zn], show Numerics.Zn 1 = 4 by norm_num [Numerics.Zn], show Numerics.Zn 2 = 1 by norm_num [Numerics.Zn]]
    ring
  --> ⊢ ∑ i, (1 / 2 * ∑ i_1, ((JB (some (i, i_1))) f) f - ∑ i_1 ∈ range 3, Numerics.Zn i_1 * (⋯.B f) f + ∑ i_1 < i, (⋯.B f) f) = (H5 f) f
  · rw [sum_add_distrib, H5, LinearMap.add_apply, LinearMap.add_apply]
    --> ⊢ ∑ x, (1 / 2 * ∑ i, ((JB (some (x, i))) f) f - ∑ i ∈ range 3, Numerics.Zn i * (⋯.B f) f) + ∑ x, ∑ i < x, (⋯.B f) f = ((∑ i, h5 i) f) f + (Ct5 f) f
    refine congrArg₂ (·+·) ?_ ?_
    --> ⊢ ∑ x, (1 / 2 * ∑ i, ((JB (some (x, i))) f) f - ∑ i ∈ range 3, Numerics.Zn i * (⋯.B f) f) = ((∑ i, h5 i) f) f
    · simp only [LinearMap.sum_apply, h5, LinearMap.sub_apply, LinearMap.smul_apply, smul_eq_mul, K5_eq]
    --> ⊢ ∑ x, ∑ i < x, (⋯.B f) f = (Ct5 f) f
    · have e (G : Fin 5 → Fin 5 → ℝ) : ∑ i, ∑ j ∈ Iio i, G i j = G 1 0+G 2 0+G 2 1+G 3 0+G 3 1+G 3 2+G 4 0+G 4 1+G 4 2+G 4 3 := by
        simp only [← filter_gt_eq_Iio, sum_filter, Fin.sum_univ_five]; simp [add_assoc]
      rw [e]; /-> ⊢ (⋯.B f) f + (⋯.B f) f + (⋯.B f) f + (⋯.B f) f + (⋯.B f) f + (⋯.B f) f + (⋯.B f) f + (⋯.B f) f + (⋯.B f) f + (⋯.B f) f = (Ct5 f) f -/ simp only [Ct5, C5, LinearMap.add_apply]
def e00 := Mo.groundEnergy-nuclearRepulsion nuclei
lemma en5 {f} (n : N5 f f = 1) : Mo.energy (ew f) = H5 f f-e00+Mo.groundEnergy :=
  (((H5_hi f).add ((N5_hi f f).mul (nuclearRepulsion nuclei))).cg (fun x => by simp only [Mo, molecule]; ring) (by rw [n, e00]; ring)).2
lemma N5_sq (f) : ∫ x, ew f x^2 = N5 f f := by simp only [sq]; /-> ⊢ ∫ (x : X5), ew f x * ew f x = (N5 f) f -/ exact (N5_hi f f).2
def EE : Type := ↥(ES5 ⊓ PS5)
instance : AddCommGroup EE := inferInstanceAs (AddCommGroup ↥(ES5 ⊓ PS5))
instance : Module ℝ EE := inferInstanceAs (Module ℝ ↥(ES5 ⊓ PS5))
def io5 : EE →ₗ[ℝ] W := (ES5 ⊓ PS5).subtype
def EE.mk (f : W) (h : f ∈ ES5 ⊓ PS5) : EE := (⟨f,h⟩ : ↥(ES5 ⊓ PS5))
lemma io5_mk (f h) : io5 (EE.mk f h) = f := rfl
lemma io5_cl (f) : io5 f ∈ closure (D5 : Set W) := by
  have h : io5 f ∈ ES5 ⊓ PS5 := Subtype.property (show ↥(ES5 ⊓ PS5) from f)
  exact dense3 h.1 h.2
lemma st5 {p} : Mo.IsState p ↔ ∃ f, io5 f ∈ D5 ∧ N5 (io5 f) (io5 f) = 1 ∧ ew (io5 f) = p := by
  constructor
  --> ⊢ Mo.IsState p → ∃ f, io5 f ∈ D5 ∧ (N5 (io5 f)) (io5 f) = 1 ∧ ew (io5 f) = p
  · rintro ⟨a, b, c, d⟩
    --> a : ContDiff ℝ (↑⊤) p;  b : HasCompactSupport p;  c : Mo.Allowed p
    --> d : ∫ (x : Fin 5 → Space), p x ^ 2 = 1
    have h : p ∈ H1 X5 := ⟨a.differentiable (by simp), a.continuous.memLp_of_hasCompactSupport b, fun v => Continuous.memLp_of_hasCompactSupport ((a.continuous_fderiv (by simp)).clm_apply continuous_const) (b.fderiv_apply ℝ v)⟩
    exact ⟨EE.mk (W.mk p h) ⟨a, c⟩, ⟨⟨a, b⟩, c⟩, (N5_sq _).symm.trans d, rfl⟩
  --> ⊢ (∃ f, io5 f ∈ D5 ∧ (N5 (io5 f)) (io5 f) = 1 ∧ ew (io5 f) = p) → Mo.IsState p
  · rintro ⟨f, a, b, rfl⟩
    --> f : EE;  a : io5 f ∈ D5;  b : (N5 (io5 f)) (io5 f) = 1  ⊢ Mo.IsState (ew (io5 f))
    exact ⟨a.1.1, a.1.2, a.2, (N5_sq _).trans b⟩
lemma Z5_le (k) : ∃ C, ∀ f, Z5 k f^2 ≤ C*N5 f f := ⟨_, bcs N5 N5_cb.s (JB_nn none) _⟩
lemma H5_ge (F : Facts) {f} (d : f ∈ D5) : Numerics.rho*N5 f f+12*qf 15 Numerics.Lz (fun k => Z5 k f) ≤ H5 f f := by
  obtain ⟨a, b, -⟩ := main5 F d.1 d.2
  --> a : (Numerics.rho * (N5 f) f + 12 * qf 15 Numerics.Lz fun k => (Z5 k) f) ≤ (H5 f) f - (V5 f) f
  --> b : 12 * ∑ k ∈ range 8, (fun k => (Z5 k) f) k ^ 2 ≤ (V5 f) f
  have : 0 ≤ V5 f f := le_trans (by positivity) b
  linarith
lemma bdd5 (F : Facts) : BddBelow (Mo.energy '' {p | Mo.IsState p}) := by
  choose C h using Z5_le
  --> C : ℕ → ℝ;  h : ∀ (k : ℕ) (f : W), (Z5 k) f ^ 2 ≤ C k * (N5 f) f
  obtain ⟨m, k⟩ := (isCompact_univ_pi fun k => isCompact_Icc (a := -√(C k)) (b := √(C k))).bddBelow_image (f := fun z => qf 15 Numerics.Lz z) (Continuous.continuousOn (by generalize Numerics.Lz = M; unfold qf; /-> M : ℕ → ℕ → ℝ  ⊢ Continuous fun z => ∑ i ∈ range 15, ∑ j ∈ range 15, z i * M i j * z j -/ fun_prop))
  --> m : ℝ
  --> k : m ∈ lowerBounds ((fun z => qf 15 Numerics.Lz z) '' Set.univ.pi fun k => Set.Icc (-√(C k)) √(C k))
  refine ⟨Numerics.rho+12*m-e00+Mo.groundEnergy, ?_⟩
  --> ⊢ Numerics.rho + 12 * m - e00 + Mo.groundEnergy ∈ lowerBounds (Mo.energy '' {p | Mo.IsState p})
  rintro _ ⟨p, s, rfl⟩
  --> p : (Fin 5 → Space) → ℝ;  s : p ∈ {p | Mo.IsState p}
  --> ⊢ Numerics.rho + 12 * m - e00 + Mo.groundEnergy ≤ Mo.energy p
  obtain ⟨f, d, n, rfl⟩ := st5.1 s
  --> f : EE;  d : io5 f ∈ D5;  n : (N5 (io5 f)) (io5 f) = 1;  s : ew (io5 f) ∈ {p | Mo.IsState p}
  --> ⊢ Numerics.rho + 12 * m - e00 + Mo.groundEnergy ≤ Mo.energy (ew (io5 f))
  have a := H5_ge F d
  --> a : (Numerics.rho * (N5 (io5 f)) (io5 f) + 12 * qf 15 Numerics.Lz fun k => (Z5 k) (io5 f)) ≤ (H5 (io5 f)) (io5 f)
  have b : m ≤ qf 15 Numerics.Lz fun k => Z5 k (io5 f) := k (Set.mem_image_of_mem _ fun k _ => abs_le.1 (abs_le_sqrt (by have := h k (io5 f); /-> k : ℕ;  x✝ : k ∈ Set.univ;  this : (Z5 k) (io5 f) ^ 2 ≤ C k * (N5 (io5 f)) (io5 f)  ⊢ (Z5 k) (io5 f) ^ 2 ≤ C k -/ rwa [n, mul_one] at this)))
  rw [n] at a; rw [en5 n]; /-> a : (Numerics.rho * 1 + 12 * qf 15 Numerics.Lz fun k => (Z5 k) (io5 f)) ≤ (H5 (io5 f)) (io5 f)  ⊢ Numerics.rho + 12 * m - e00 + Mo.groundEnergy ≤ (H5 (io5 f)) (io5 f) - e00 + Mo.groundEnergy -/ linarith
lemma ge5 (F : Facts) {f} (d : f ∈ D5) : e00*N5 f f ≤ H5 f f := by
  rcases (show 0 ≤ N5 f f from JB_nn none f).eq_or_lt with h | h
  --> h : 0 = (N5 f) f
  · have a := H5_ge F d
    --> a : (Numerics.rho * (N5 f) f + 12 * qf 15 Numerics.Lz fun k => (Z5 k) f) ≤ (H5 f) f
    have z (k) : Z5 k f = 0 := by
      obtain ⟨C, c⟩ := Z5_le k
      --> C : ℝ;  c : ∀ (f : W), (Z5 k) f ^ 2 ≤ C * (N5 f) f
      have := c f; rw [← h, mul_zero] at this; /-> this : (Z5 k) f ^ 2 ≤ 0 -/ exact (sq_nonpos_iff _).1 this
    simp only [z, ← h, qf, mul_zero, zero_mul, sum_const_zero, add_zero] at a ⊢; /-> a : 0 ≤ (H5 f) f  ⊢ 0 ≤ (H5 f) f -/ exact a
  --> h : 0 < (N5 f) f
  · obtain ⟨c, p, n⟩ := Pre.nrm N5 h
    --> c : ℝ;  p : 0 < c;  n : (N5 (c • f)) (c • f) = 1
    have s := D5.smul_mem c d
    --> s : c • f ∈ D5
    have a : Mo.groundEnergy ≤ Mo.energy (ew (c • f)) := csInf_le (bdd5 F) (Set.mem_image_of_mem _ ⟨s.1.1, s.1.2, s.2, (N5_sq _).trans n⟩)
    rw [en5 n] at a
    --> a : Mo.groundEnergy ≤ (H5 (c • f)) (c • f) - e00 + Mo.groundEnergy
    have b : e00*N5 (c • f) (c • f) ≤ H5 (c • f) (c • f) := by rw [n]; /-> ⊢ e00 * 1 ≤ (H5 (c • f)) (c • f) -/ linarith
    simp only [map_smul, LinearMap.smul_apply, smul_eq_mul] at b
    --> b : e00 * (c * (c * (N5 f) f)) ≤ c * (c * (H5 f) f)
    exact le_of_mul_le_mul_left (by linarith) (mul_pos p p)
lemma V5_le (f) : V5 f f ≤ 5*N5 f f := (V5_hi f f).le ((N5_hi f f).mul 5) fun x => by
  --> ⊢ probe x * (ew f x * ew f x) ≤ 5 * (ew f x * ew f x)
  refine mul_le_mul_of_nonneg_right ((sum_le_sum (g := fun _ => (1:ℝ)) fun i _ => ?_).trans (by simp)) (mul_self_nonneg _)
  --> i : Fin 5;  x✝ : i ∈ univ  ⊢ rexp (-1.2 * ‖x i - !₂[-1.218, 2.828, 0]‖ ^ 2) ≤ 1
  exact exp_le_one_iff.2 (mul_nonpos_of_nonpos_of_nonneg (by norm_num) (sq_nonneg _))
def Pr5 (F : Facts) : Pre EE where
  N := N5.compl₁₂ io5 io5
  V := V5.compl₁₂ io5 io5
  H := H5.compl₁₂ io5 io5
  z k := Z5 k ∘ₗ io5
  t a := EE.mk _ (tr5_m a)
  sN f g := by simp only [LinearMap.compl₁₂_apply]; /-> ⊢ (N5 (io5 f)) (io5 g) = (N5 (io5 g)) (io5 f) -/ exact N5_cb.s _ _
  sV f g := by simp only [LinearMap.compl₁₂_apply]; /-> ⊢ (V5 (io5 f)) (io5 g) = (V5 (io5 g)) (io5 f) -/ exact V5_cb.s _ _
  sH f g := by simp only [LinearMap.compl₁₂_apply]; /-> ⊢ (H5 (io5 f)) (io5 g) = (H5 (io5 g)) (io5 f) -/ exact H5_cb.s _ _
  v5 f := by simp only [LinearMap.compl₁₂_apply]; /-> ⊢ (V5 (io5 f)) (io5 f) ≤ 5 * (N5 (io5 f)) (io5 f) -/ exact V5_le _
  iq f := by
    --> ⊢ Ineq (((LinearMap.compl₁₂ N5 io5 io5) f) f) (((LinearMap.compl₁₂ V5 io5 io5) f) f) (((LinearMap.compl₁₂ H5 io5 io5) f) f) fun k => (Z5 k ∘ₗ io5) f
    simp only [LinearMap.compl₁₂_apply, LinearMap.comp_apply]
    --> ⊢ Ineq ((N5 (io5 f)) (io5 f)) ((V5 (io5 f)) (io5 f)) ((H5 (io5 f)) (io5 f)) fun k => (Z5 k) (io5 f)
    have c := Ineq.cl (N5_cb.ct continuous_id' continuous_id') (V5_cb.ct continuous_id' continuous_id') (H5_cb.ct continuous_id' continuous_id') Z5_ct
    --> c : IsClosed {y | Ineq ((N5 y) y) ((V5 y) y) ((H5 y) y) fun k => (Z5 k) y}
    exact (c.closure_subset_iff (s := (D5 : Set W))).2 (fun g d => main5 F d.1 d.2) (io5_cl f)
  tN a b := by simp only [LinearMap.compl₁₂_apply, io5_mk, tr5_N]
  tV a b := by simp only [LinearMap.compl₁₂_apply, io5_mk, tr5_V]
  tH a b := by simp only [LinearMap.compl₁₂_apply, io5_mk, tr5_H F]
  tz k a := by simp only [LinearMap.comp_apply, io5_mk, tr5_Z]
  e := e00
  ge f := by
    --> ⊢ e00 * ((LinearMap.compl₁₂ N5 io5 io5) f) f ≤ ((LinearMap.compl₁₂ H5 io5 io5) f) f
    simp only [LinearMap.compl₁₂_apply]
    --> ⊢ e00 * (N5 (io5 f)) (io5 f) ≤ (H5 (io5 f)) (io5 f)
    have c : IsClosed {f : W | e00*N5 f f ≤ H5 f f} := isClosed_le (continuous_const.mul (N5_cb.ct continuous_id' continuous_id')) (H5_cb.ct continuous_id' continuous_id')
    exact (c.closure_subset_iff (s := (D5 : Set W))).2 (fun g d => ge5 F d) (io5_cl f)
lemma fin5' (F : Facts) (P : Pre EE) (hN : ∀ f g, P.N f g = N5 (io5 f) (io5 g)) (hV : ∀ f g, P.V f g = V5 (io5 f) (io5 g)) (hH : ∀ f g, P.H f g = H5 (io5 f) (io5 g)) (hz : ∀ k f, P.z k f = Z5 k (io5 f)) (he : P.e = e00) (ne : ∃ f, 0 < P.N f f) : quantity ∈ Set.Icc Numerics.flo Numerics.fhi := by
  obtain ⟨D, hD⟩ : ∃ D : Submodule ℝ EE, ∀ f, f ∈ D ↔ io5 f ∈ D5 := ⟨D5.comap io5, fun _ => Iff.rfl⟩
  have st {p} : Mo.IsState p ↔ ∃ f, f ∈ D ∧ P.N f f = 1 ∧ ew (io5 f) = p := by simp only [hD, hN, st5]
  have en {f} (n : P.N f f = 1) : Mo.energy (ew (io5 f)) = P.K f f+Mo.groundEnergy := by
    rw [en5 ((hN _ _).symm.trans n), P.Ke, n, he, hH, mul_one]
  have gw (g) (L : EE → ℝ) (h : ∀ f, ∫ x, g x*ew (io5 f) x = L f) : Mo.groundWeight g = P.gw D L := by
    unfold Particles.groundWeight Particles.groundValue Pre.gw
    --> ⊢ sSup {a | ∃ ε > 0, ∀ (ψ : (Fin 5 → Space) → ℝ), Mo.IsState ψ → Mo.energy ψ ≤ Mo.groundEnergy + ε → a ≤ (fun ψ => (∫ (x : Fin 5 → Space), g x * ψ x) ^ 2) ψ} = sSup {a | ∃ ε > 0, ∀ f ∈ D, (P.N f) f = 1 → (P.K f) f ≤ ε → a ≤ L f ^ 2}
    refine congrArg sSup (Set.ext fun a => exists_congr fun e => and_congr_right fun _ => ⟨fun k f d n l => ?_, fun k p s l => ?_⟩)
    --> a e : ℝ;  x✝ : e > 0
    --> k : ∀ (ψ : (Fin 5 → Space) → ℝ), Mo.IsState ψ → Mo.energy ψ ≤ Mo.groundEnergy + e → a ≤ (fun ψ => (∫ (x : Fin 5 → Space), g x * ψ x) ^ 2) ψ
    --> f : EE;  d : f ∈ D;  n : (P.N f) f = 1;  l : (P.K f) f ≤ e  ⊢ a ≤ L f ^ 2
    · rw [← h]; /-> ⊢ a ≤ (∫ (x : X5), g x * ew (io5 f) x) ^ 2 -/ exact k _ (st.2 ⟨f, d, n, rfl⟩) (by rw [en n]; /-> ⊢ (P.K f) f + Mo.groundEnergy ≤ Mo.groundEnergy + e -/ linarith)
    --> a e : ℝ;  x✝ : e > 0;  k : ∀ f ∈ D, (P.N f) f = 1 → (P.K f) f ≤ e → a ≤ L f ^ 2
    --> p : (Fin 5 → Space) → ℝ;  s : Mo.IsState p;  l : Mo.energy p ≤ Mo.groundEnergy + e
    --> ⊢ a ≤ (fun ψ => (∫ (x : Fin 5 → Space), g x * ψ x) ^ 2) p
    · obtain ⟨f, d, n, rfl⟩ := st.1 s
      --> f : EE;  d : f ∈ D;  n : (P.N f) f = 1;  s : Mo.IsState (ew (io5 f))
      --> l : Mo.energy (ew (io5 f)) ≤ Mo.groundEnergy + e
      --> ⊢ a ≤ (fun ψ => (∫ (x : Fin 5 → Space), g x * ψ x) ^ 2) (ew (io5 f))
      rw [en n] at l; simp only [h]; /-> l : (P.K f) f + Mo.groundEnergy ≤ Mo.groundEnergy + e  ⊢ a ≤ L f ^ 2 -/ exact k f d n (by linarith)
  have gN (f) := gw (ew (io5 f)) (P.N f) fun g => by rw [hN]; /-> f g : EE  ⊢ ∫ (x : X5), ew (io5 f) x * ew (io5 g) x = (N5 (io5 f)) (io5 g) -/ exact (N5_hi _ _).2
  --> gN : ∀ (f : EE), Mo.groundWeight (ew (io5 f)) = P.gw D ⇑(P.N f)
  have gV (f) := gw (probe*ew (io5 f)) (P.V f) fun g => by simp only [hV, Pi.mul_apply, mul_assoc]; /-> f g : EE  ⊢ ∫ (x : X5), probe x * (ew (io5 f) x * ew (io5 g) x) = (V5 (io5 f)) (io5 g) -/ exact (V5_hi _ _).2
  --> gV : ∀ (f : EE), Mo.groundWeight (probe * ew (io5 f)) = P.gw D ⇑(P.V f)
  have ap (f) (u : W → ℝ) (c : Continuous u) (e) (l : u (io5 f) < e) : ∃ g ∈ D, u (io5 g) < e := by
    obtain ⟨g, a, d⟩ := mem_closure_iff.1 (io5_cl f) {g | u g < e} (isOpen_lt c continuous_const) l
    --> g : W;  a : g ∈ {g | u g < e};  d : g ∈ ↑D5
    exact ⟨EE.mk g ⟨d.1.1, d.2⟩, (hD _).2 d, a⟩
  have r := P.fin F D (fun k => (Z5_le k).imp fun C h f => by rw [hz, hN]; exact h _) (fun e p => ?_) fun f e p => ?_
  --> r : 2 * sSup ((fun f => P.gw D ⇑(P.V f) / (P.K f) f) '' {f | f ∈ D ∧ (P.N f) f = 1 ∧ P.gw D ⇑(P.N f) = 0}) ∈ Set.Icc Numerics.flo Numerics.fhi
  · unfold quantity Particles.sumOverStates
    --> ⊢ 2 * sSup ((fun φ => (molecule 5 3 nuclei).groundWeight (probe * φ) / ((molecule 5 3 nuclei).energy φ - (molecule 5 3 nuclei).groundEnergy + 0)) '' {φ | (molecule 5 3 nuclei).IsState φ ∧ (molecule 5 3 nuclei).groundWeight φ = 0}) ∈ Set.Icc Numerics.flo Numerics.fhi
    refine Set.mem_of_eq_of_mem (congrArg (fun s : Set ℝ => 2*sSup s) (Set.ext fun a => ⟨?_, ?_⟩)) r
    --> a : ℝ
    --> ⊢ a ∈ … '' … → a ∈ (fun f => P.gw D ⇑(P.V f) / (P.K f) f) '' {f | f ∈ D ∧ (P.N f) f = 1 ∧ P.gw D ⇑(P.N f) = 0}
    · rintro ⟨p, ⟨s, w⟩, rfl⟩
      --> p : (Fin 5 → Space) → ℝ;  s : (molecule 5 3 nuclei).IsState p
      --> w : (molecule 5 3 nuclei).groundWeight p = 0
      --> ⊢ (fun φ => (molecule 5 3 nuclei).groundWeight (probe * φ) / ((molecule 5 3 nuclei).energy φ - (molecule 5 3 nuclei).groundEnergy + 0)) p ∈ (fun f => P.gw D ⇑(P.V f) / (P.K f) f) '' {f | f ∈ D ∧ (P.N f) f = 1 ∧ P.gw D ⇑(P.N f) = 0}
      obtain ⟨f, d, n, rfl⟩ := st.1 s
      --> f : EE;  d : f ∈ D;  n : (P.N f) f = 1;  s : (molecule 5 3 nuclei).IsState (ew (io5 f))
      --> w : (molecule 5 3 nuclei).groundWeight (ew (io5 f)) = 0  ⊢ … (ew (io5 f)) ∈ …
      refine ⟨f, ⟨d, n, (gN f).symm.trans w⟩, ?_⟩
      --> ⊢ … f = (fun φ => (molecule 5 3 nuclei).groundWeight (probe * φ) / ((molecule 5 3 nuclei).energy φ - (molecule 5 3 nuclei).groundEnergy + 0)) (ew (io5 f))
      beta_reduce; /-> ⊢ P.gw D ⇑(P.V f) / (P.K f) f = (molecule 5 3 nuclei).groundWeight (probe * ew (io5 f)) / ((molecule 5 3 nuclei).energy (ew (io5 f)) - (molecule 5 3 nuclei).groundEnergy + 0) -/ rw [gV, en n, add_sub_cancel_right, add_zero]
    --> a : ℝ
    --> ⊢ a ∈ (fun f => P.gw D ⇑(P.V f) / (P.K f) f) '' {f | f ∈ D ∧ (P.N f) f = 1 ∧ P.gw D ⇑(P.N f) = 0} → a ∈ … '' …
    · rintro ⟨f, ⟨d, n, w⟩, rfl⟩
      --> f : EE;  d : f ∈ D;  n : (P.N f) f = 1;  w : P.gw D ⇑(P.N f) = 0
      --> ⊢ (fun f => P.gw D ⇑(P.V f) / (P.K f) f) f ∈ (fun φ => (molecule 5 3 nuclei).groundWeight (probe * φ) / ((molecule 5 3 nuclei).energy φ - (molecule 5 3 nuclei).groundEnergy + 0)) '' {φ | (molecule 5 3 nuclei).IsState φ ∧ (molecule 5 3 nuclei).groundWeight φ = 0}
      refine ⟨_, ⟨st.2 ⟨f, d, n, rfl⟩, (gN f).trans w⟩, ?_⟩
      --> ⊢ … (ew (io5 f)) = (fun f => P.gw D ⇑(P.V f) / (P.K f) f) f
      beta_reduce; /-> ⊢ (molecule 5 3 nuclei).groundWeight (probe * ew (io5 f)) / ((molecule 5 3 nuclei).energy (ew (io5 f)) - (molecule 5 3 nuclei).groundEnergy + 0) = P.gw D ⇑(P.V f) / (P.K f) f -/ rw [gV, en n, add_sub_cancel_right, add_zero]
  --> e : ℝ;  p : e > 0  ⊢ ∃ f ∈ D, (P.N f) f = 1 ∧ (P.K f) f < e
  · obtain ⟨t, h⟩ := ne
    --> t : EE;  h : 0 < (P.N t) t
    obtain ⟨g, d, l⟩ := ap t (fun g => -N5 g g) (N5_cb.ct continuous_id' continuous_id').neg 0 (by rw [hN] at h; /-> h : 0 < (N5 (io5 t)) (io5 t)  ⊢ -(N5 (io5 t)) (io5 t) < 0 -/ linarith)
    --> g : EE;  d : g ∈ D;  l : -(N5 (io5 g)) (io5 g) < 0
    obtain ⟨c, -, n⟩ := Pre.nrm P.N (f := g) (by rw [hN]; /-> ⊢ 0 < (N5 (io5 g)) (io5 g) -/ linarith)
    --> c : ℝ;  n : (P.N (c • g)) (c • g) = 1
    obtain ⟨_, ⟨q, s, rfl⟩, l⟩ := Real.lt_sInf_add_pos (s := Mo.energy '' {p | Mo.IsState p}) ⟨_, Set.mem_image_of_mem _ (st.2 ⟨_, D.smul_mem c d, n, rfl⟩)⟩ p
    --> q : (Fin 5 → Space) → ℝ;  s : q ∈ {p | Mo.IsState p}
    --> l : Mo.energy q < sInf (Mo.energy '' {p | Mo.IsState p}) + e
    obtain ⟨f, d, n, rfl⟩ := st.1 s
    --> f : EE;  d : f ∈ D;  n : (P.N f) f = 1;  s : ew (io5 f) ∈ {p | Mo.IsState p}
    --> l : Mo.energy (ew (io5 f)) < sInf (Mo.energy '' {p | Mo.IsState p}) + e
    rw [en n, Particles.groundEnergy] at l
    --> l : (P.K f) f + sInf (Mo.energy '' {ψ | Mo.IsState ψ}) < sInf (Mo.energy '' {p | Mo.IsState p}) + e
    exact ⟨f, d, n, by linarith⟩
  --> f : EE;  e : ℝ;  p : e > 0  ⊢ ∃ g ∈ D, (P.K (g - f)) (g - f) < e
  · have c : Continuous fun g : W => g-io5 f := continuous_sub_right _
    obtain ⟨g, d, l⟩ := ap f (fun g => H5 (g-io5 f) (g-io5 f)-e00*N5 (g-io5 f) (g-io5 f)) ((H5_cb.ct c c).sub (continuous_const.mul (N5_cb.ct c c))) e (by simpa only [sub_self, map_zero, mul_zero] using p)
    --> g : EE;  d : g ∈ D
    --> l : (H5 (io5 g - io5 f)) (io5 g - io5 f) - e00 * (N5 (io5 g - io5 f)) (io5 g - io5 f) < e
    exact ⟨g, d, by rw [P.Ke, hH, hN, he, io5.map_sub]; /-> ⊢ (H5 (io5 g - io5 f)) (io5 g - io5 f) - e00 * (N5 (io5 g - io5 f)) (io5 g - io5 f) < e -/ exact l⟩
lemma fin5 (F : Facts) (h : 0 < Numerics.UM 0 0 0) : quantity ∈ Set.Icc Numerics.flo Numerics.fhi :=
  fin5' F (Pr5 F) (LinearMap.compl₁₂_apply N5 io5 io5) (LinearMap.compl₁₂_apply V5 io5 io5) (LinearMap.compl₁₂_apply H5 io5 io5) (fun k => LinearMap.comp_apply (Z5 k) io5) rfl ⟨(Pr5 F).t 0, by rw [Pre.tN]; /-> ⊢ 0 < 12 * Numerics.UM 0 0 0 -/ linarith⟩

end Q end
theorem main : Facts → Claim (0.02345) ∧ ¬Claim (0.1844) := by
  intro F
  --> F : Facts
  obtain ⟨a, b⟩ := Q.fin5 F (Q.f_fends F).1
  --> a : Numerics.flo ≤ quantity;  b : quantity ≤ Numerics.fhi
  obtain ⟨c, d⟩ := Q.f_fnum F
  --> c : 2345e-5 ≤ Numerics.flo;  d : Numerics.fhi < 0.1844
  unfold Claim
  --> ⊢ 2345e-5 ≤ quantity ∧ ¬0.1844 ≤ quantity
  exact ⟨by linarith, not_le.2 (by linarith)⟩
```
